# When three relativistic bosons collapse: bounds proved in Lean

## Problem

I want a rigorous lower bound on the critical coupling for the collapse of three relativistic bosons with a Newtonian or Coulomb attraction. This is the largest κ for which |p₁| + |p₂| + |p₃| − κ (1/r₁₂ + 1/r₁₃ + 1/r₂₃) is a nonnegative operator in three dimensions, with ħ = c = 1. Above it, the energy has no lower limit even if the particles have mass. For two particles the critical coupling is 4/π. For many it falls as 1/N, which limits the mass of a boson star. The known value for three, from my own variational calculation with explicitly correlated Gaussians, is 0.900398.

## Result

The exact value is 0.900398350418761042166251041013048833057434844764947765596956341821094202330769… The proved lower and upper bounds agree to 252 decimal places. The bounds differ by 5.3e-253 of the upper one. The known value quoted above is only approximate.

## The claim in Lean 4

```lean
import Mathlib

open MeasureTheory

abbrev Space := EuclideanSpace ℝ (Fin 3)

/-- The number of bosons. -/
abbrev bosons : ℕ := 3

/-- The density of the particles' momenta, which has the same integral as `ψ²`. -/
noncomputable def momentumDensity {N : ℕ} (ψ : (Fin N → Space) → ℝ) (p : Fin N → Space) : ℝ :=
  ‖∫ x : Fin N → Space, Complex.exp (-Complex.I * (∑ i, inner ℝ (p i) (x i) : ℝ)) * ψ x‖ ^ 2 /
    (2 * Real.pi) ^ (3 * N)

/-- The sum of a function of distance over all pairs of particles. -/
noncomputable def pairSum {N : ℕ} (v : ℝ → ℝ) (x : Fin N → Space) : ℝ :=
  ∑ i, ∑ j ∈ Finset.Iio i, v ‖x i - x j‖

/-- At the coupling `bound`, the attraction never exceeds the kinetic energy. -/
def Claim (bound : ℝ) : Prop :=
  ∀ ψ : (Fin bosons → Space) → ℝ, ContDiff ℝ (⊤ : ℕ∞) ψ → HasCompactSupport ψ →
    bound * ∫ x, pairSum (fun r => 1 / r) x * ψ x ^ 2 ≤
      ∫ p : Fin bosons → Space, (∑ i, ‖p i‖) * momentumDensity ψ p
```

## Numerical facts

These assertions were checked in ball arithmetic. The proof assumes them, as the proposition `Facts` about exact real numbers, with their definitions in the namespace `Numerics`. A body of `...` stands for an array in the certificate.

```python
# Two integrals over the shapes of the triangle of momenta have opposite signs, at the couplings lower and upper.
# solver/README.md has the argument.
bits = 960
lower = 0.900398350418761042166251041013048833057434844764947765596956341821094202330769345642371317352006275324814401760106447926138097213915838722906553456801675244439844721516067956178911419663678852133926960358377297516382790681087058425131518424619054177601002
upper = 0.900398350418761042166251041013048833057434844764947765596956341821094202330769345642371317352006275324814401760106447926138097213915838722906553456801675244439844721516067956178911419663678852133926960358377297516382790681087058425131518424619054177601481

# ---- Long numbers, each the sum of several floats.
def size(i: Nat) -> Nat: ...
def limb(i: Nat) -> Real: ...
def firstLimb(i: Nat) -> Nat: ...
def firstNumber(i: Nat) -> Nat: ...

def number(array: Nat, i: Nat) -> Real:
    n = firstNumber(array) + i
    return sum(limb(firstLimb(n) + k) / real(2) ** (52 * k) for k in range(firstLimb(n + 1) - firstLimb(n)))

# ---- The trial function.  Its terms are functions of the distance from the points 1/2 +- offset of a side.
nLines = size(0)
nSources = size(1)
nTailLines = size(2)
nSlots = size(3)
nEntries = size(4)
nTails = size(5)
a0 = number(0, 0)
b0 = number(0, 1)
s0 = number(0, 2)
k0 = number(0, 3)
def offset(l: Nat) -> Real: ...

# Point sources, 1 / (distance^2 + height^2), listed line by line.
def line(s: Nat) -> Nat: ...
def firstSource(l: Nat) -> Nat: ...
def sources(l: Nat) -> Nat: ...
def height(s: Nat) -> Real: ...
@table(nSources)
def height2(s: Nat) -> Real:
    return height(s) ** 2
@table(nSources)
def twiceHeight2(s: Nat) -> Real:
    return 2 * height2(s)
@table(3, nSources)
def sourceU(d: Nat, s: Nat) -> Real:
    return number(1, 3 * s + d)
@table(3, nSources)
def sourceu(d: Nat, s: Nat) -> Real:
    return 4 * height(s) * sourceU(d, s)

# Tails, from y^-s / s - y^-(s + 1) / (s + 1), where y = 1 + sqrt(a0 + i distance) / b0.  The powers come from a program,
# in which each slot is a b - c d of four slots in earlier layers.  With z = y^-(1 / split), a slot with power n holds
# 2 Re z^n if its sort is 0, -Im(y^-s0 z^n) / distance if it is 1, |z|^(2 n) if it is 2, and otherwise 0.
def split(l: Nat) -> Nat: ...
def slotLine(i: Nat) -> Nat: ...
def sort(i: Nat) -> Nat: ...
def power(i: Nat) -> Nat: ...
def input(i: Nat, j: Nat) -> Nat: ...
def layer(k: Nat) -> Nat: ...
def entry(m: Nat) -> Nat: ...
def tailEntry(s: Nat, j: Nat) -> Nat: ...
def exponent(s: Nat) -> Real:
    i = entry(tailEntry(s, 0))
    return s0 + 1 / split(slotLine(i)) * power(i)
@table(3, nTails)
def tail(d: Nat, s: Nat) -> Real:
    return number(2, 3 * s + d)
@table(3, nEntries)
def entryU(d: Nat, m: Nat) -> Real:
    return (sum(tail(d, s) / exponent(s) if tailEntry(s, 0) == m else 0 for s in range(nTails))
            - sum(tail(d, s) / (exponent(s) + 1) if tailEntry(s, 1) == m else 0 for s in range(nTails)))
@table(3, nEntries)
def entryu(d: Nat, m: Nat) -> Real:
    return sum(tail(d, s) if tailEntry(s, 2) == m else 0 for s in range(nTails))

assert 1 / 2 <= a0 and a0 <= 1 and 0 < b0 and b0 <= 3 / 2 and 6 <= k0 and 4 * b0 ** 2 + a0 <= 0.9 * k0
assert all(abs(offset(l)) <= 1 / 2 and 1 / 2 <= height(firstSource(l) + i) and 1.2 * height(firstSource(l) + i) <= k0 and line(firstSource(l) + i) == l
           for l in range(nLines) for i in range(sources(l)))
assert (all(abs(offset(slotLine(entry(tailEntry(s, 0))))) <= 1 / 2 and 9 / 8 <= exponent(s) and 0 < split(slotLine(entry(tailEntry(s, 0))))
            and all(tailEntry(s, j) < nEntries and entry(tailEntry(s, j)) < layer(28) and slotLine(entry(tailEntry(s, j))) == slotLine(entry(tailEntry(s, 0)))
                    and power(entry(tailEntry(s, j))) == power(entry(tailEntry(s, 0))) + j * split(slotLine(entry(tailEntry(s, 0)))) and sort(entry(tailEntry(s, j))) == 1 for j in range(3))
            for s in range(nTails))
        and all(i < layer(k) or all(input(i, j) < layer(k) and slotLine(input(i, j)) == slotLine(i) for j in range(4))
                and (sort(i) == 2 and sort(input(i, 0)) == 2 and sort(input(i, 1)) == 2 and sort(input(i, 2)) == 3 and power(i) == power(input(i, 0)) + power(input(i, 1))
                     or sort(i) <= 1 and sort(input(i, 0)) == 0 and sort(input(i, 1)) == sort(i) and sort(input(i, 2)) == 2 and sort(input(i, 3)) == sort(i)
                     and power(input(i, 2)) == power(input(i, 0)) and power(input(i, 1)) == power(input(i, 3)) + power(input(i, 0))
                     and power(i) == power(input(i, 3)) + power(input(i, 0)) + power(input(i, 0)))
                for k in range(28) for i in range(layer(k + 1))))

# A bound on the integrand for complex triangles, apart from factors that depend on the region.
def mass(d: Nat) -> Real:
    return (sum(abs(sourceU(d, firstSource(l) + i)) * 128 for l in range(nLines) for i in range(sources(l)))
            + sum(abs(tail(d, s)) * 80 for s in range(nTails)))
majorant = 732 * (mass(0) + 2 * mass(1) + 2 * mass(2)) ** 2

def excess(kappa: Real, C: Real, T: Real, p0: Real, p1: Real, p2: Real, c0: Real, c1: Real, c2: Real) -> Real:
    y = kappa * (c0 + c1 + c2) / T
    return y * (c0 + c1 + c2) - (p0 * c0 + p1 * c1 + p2 * c2) + C * T * ((y - p0) ** 2 + (y - p1) ** 2 + (y - p2) ** 2)

# By how much the two integrands, times w, exceed what is claimed for them, at the triangle with sides a, b and 1.
def miss(a: Real, b: Real, w: Real, claim0: Real, claim1: Real) -> Real:
    @table(3)
    def side(f: Nat) -> Real:
        return a if f == 0 else b if f == 1 else 1
    @table(3)
    def mean(f: Nat) -> Real:
        return (side((f + 1) % 3) ** 2 + side((f + 2) % 3) ** 2) / side(f) ** 2 / 2 - 1 / 4
    @table(3)
    def tilt(f: Nat) -> Real:
        return (side((f + 2) % 3) ** 2 - side((f + 1) % 3) ** 2) / side(f) ** 2
    # The squared distances are base -+ delta.
    @table(3, nLines)
    def base(f: Nat, l: Nat) -> Real:
        return mean(f) + offset(l) ** 2
    @table(3, nLines)
    def delta(f: Nat, l: Nat) -> Real:
        return offset(l) * tilt(f)
    @table(3, nLines)
    def total(f: Nat, l: Nat) -> Real:
        return 2 * base(f, l)
    @table(3, nLines)
    def product(f: Nat, l: Nat) -> Real:
        return (base(f, l) - delta(f, l)) * (base(f, l) + delta(f, l))

    @table(3, nSources)
    def R(f: Nat, s: Nat) -> Real:
        return 0.5 / (product(f, line(s)) + height2(s) * (total(f, line(s)) + height2(s)))
    @table(3, nSources)
    def P(f: Nat, s: Nat) -> Real:
        return (total(f, line(s)) + twiceHeight2(s)) * R(f, s)
    @table(3, nSources)
    def Q(f: Nat, s: Nat) -> Real:
        return P(f, s) * P(f, s) - R(f, s)

    @table(3, 2, nTailLines)
    def r(f: Nat, e: Nat, l: Nat) -> Real:
        return sqrt(base(f, l) - delta(f, l) if e == 0 else base(f, l) + delta(f, l))
    @table(3, 2, nTailLines)
    def sx(f: Nat, e: Nat, l: Nat) -> Real:
        return sqrt((sqrt(a0 ** 2 + r(f, e, l) ** 2) + a0) / 2)
    @table(3, 2, nTailLines)
    def sy(f: Nat, e: Nat, l: Nat) -> Real:
        return r(f, e, l) / (2 * sx(f, e, l))
    @table(3, 2, nTailLines)
    def wx(f: Nat, e: Nat, l: Nat) -> Real:
        return log((1 + sx(f, e, l) / b0) ** 2 + (sy(f, e, l) / b0) ** 2) / 2
    @table(3, 2, nTailLines)
    def wy(f: Nat, e: Nat, l: Nat) -> Real:
        return arctan(sy(f, e, l) / (b0 + sx(f, e, l)))
    @table(3, 2, nTailLines)
    def front(f: Nat, e: Nat, l: Nat) -> Real:
        return exp(-s0 * wx(f, e, l)) / r(f, e, l)
    @table(3, 2, nTailLines)
    def z(f: Nat, e: Nat, l: Nat) -> Real:
        return exp(-(1 / split(l)) * wx(f, e, l))
    @table(3, 2, layer(0))
    def v0(f: Nat, e: Nat, i: Nat) -> Real:
        return z(f, e, slotLine(i)) ** power(i) * (
            2 * cos(1 / split(slotLine(i)) * power(i) * wy(f, e, slotLine(i))) if sort(i) == 0
            else front(f, e, slotLine(i)) * sin((s0 + 1 / split(slotLine(i)) * power(i)) * wy(f, e, slotLine(i))) if sort(i) == 1
            else z(f, e, slotLine(i)) ** power(i) if sort(i) == 2 else 0)
    @table(3, 2, layer(1) - layer(0))
    def v1(f: Nat, e: Nat, i: Nat) -> Real:
        i0 = input(layer(0) + i, 0)
        i1 = input(layer(0) + i, 1)
        i2 = input(layer(0) + i, 2)
        i3 = input(layer(0) + i, 3)
        return v0(f, e, i0) * v0(f, e, i1) - v0(f, e, i2) * v0(f, e, i3)
    @table(3, 2, layer(2) - layer(1))
    def v2(f: Nat, e: Nat, i: Nat) -> Real:
        i0 = input(layer(1) + i, 0)
        i1 = input(layer(1) + i, 1)
        i2 = input(layer(1) + i, 2)
        i3 = input(layer(1) + i, 3)
        return (v0(f, e, i0) if i0 < layer(0) else v1(f, e, i0 - layer(0))) * (v0(f, e, i1) if i1 < layer(0) else v1(f, e, i1 - layer(0))) - (v0(f, e, i2) if i2 < layer(0) else v1(f, e, i2 - layer(0))) * (v0(f, e, i3) if i3 < layer(0) else v1(f, e, i3 - layer(0)))
    @table(3, 2, layer(3) - layer(2))
    def v3(f: Nat, e: Nat, i: Nat) -> Real:
        i0 = input(layer(2) + i, 0)
        i1 = input(layer(2) + i, 1)
        i2 = input(layer(2) + i, 2)
        i3 = input(layer(2) + i, 3)
        return ((v0(f, e, i0) if i0 < layer(0) else v1(f, e, i0 - layer(0))) if i0 < layer(1) else v2(f, e, i0 - layer(1))) * ((v0(f, e, i1) if i1 < layer(0) else v1(f, e, i1 - layer(0))) if i1 < layer(1) else v2(f, e, i1 - layer(1))) - ((v0(f, e, i2) if i2 < layer(0) else v1(f, e, i2 - layer(0))) if i2 < layer(1) else v2(f, e, i2 - layer(1))) * ((v0(f, e, i3) if i3 < layer(0) else v1(f, e, i3 - layer(0))) if i3 < layer(1) else v2(f, e, i3 - layer(1)))
    @table(3, 2, layer(4) - layer(3))
    def v4(f: Nat, e: Nat, i: Nat) -> Real:
        i0 = input(layer(3) + i, 0)
        i1 = input(layer(3) + i, 1)
        i2 = input(layer(3) + i, 2)
        i3 = input(layer(3) + i, 3)
        return (((v0(f, e, i0) if i0 < layer(0) else v1(f, e, i0 - layer(0))) if i0 < layer(1) else v2(f, e, i0 - layer(1))) if i0 < layer(2) else v3(f, e, i0 - layer(2))) * (((v0(f, e, i1) if i1 < layer(0) else v1(f, e, i1 - layer(0))) if i1 < layer(1) else v2(f, e, i1 - layer(1))) if i1 < layer(2) else v3(f, e, i1 - layer(2))) - (((v0(f, e, i2) if i2 < layer(0) else v1(f, e, i2 - layer(0))) if i2 < layer(1) else v2(f, e, i2 - layer(1))) if i2 < layer(2) else v3(f, e, i2 - layer(2))) * (((v0(f, e, i3) if i3 < layer(0) else v1(f, e, i3 - layer(0))) if i3 < layer(1) else v2(f, e, i3 - layer(1))) if i3 < layer(2) else v3(f, e, i3 - layer(2)))
    @table(3, 2, layer(5) - layer(4))
    def v5(f: Nat, e: Nat, i: Nat) -> Real:
        i0 = input(layer(4) + i, 0)
        i1 = input(layer(4) + i, 1)
        i2 = input(layer(4) + i, 2)
        i3 = input(layer(4) + i, 3)
        return ((((v0(f, e, i0) if i0 < layer(0) else v1(f, e, i0 - layer(0))) if i0 < layer(1) else v2(f, e, i0 - layer(1))) if i0 < layer(2) else v3(f, e, i0 - layer(2))) if i0 < layer(3) else v4(f, e, i0 - layer(3))) * ((((v0(f, e, i1) if i1 < layer(0) else v1(f, e, i1 - layer(0))) if i1 < layer(1) else v2(f, e, i1 - layer(1))) if i1 < layer(2) else v3(f, e, i1 - layer(2))) if i1 < layer(3) else v4(f, e, i1 - layer(3))) - ((((v0(f, e, i2) if i2 < layer(0) else v1(f, e, i2 - layer(0))) if i2 < layer(1) else v2(f, e, i2 - layer(1))) if i2 < layer(2) else v3(f, e, i2 - layer(2))) if i2 < layer(3) else v4(f, e, i2 - layer(3))) * ((((v0(f, e, i3) if i3 < layer(0) else v1(f, e, i3 - layer(0))) if i3 < layer(1) else v2(f, e, i3 - layer(1))) if i3 < layer(2) else v3(f, e, i3 - layer(2))) if i3 < layer(3) else v4(f, e, i3 - layer(3)))
    @table(3, 2, layer(6) - layer(5))
    def v6(f: Nat, e: Nat, i: Nat) -> Real:
        i0 = input(layer(5) + i, 0)
        i1 = input(layer(5) + i, 1)
        i2 = input(layer(5) + i, 2)
        i3 = input(layer(5) + i, 3)
        return (((((v0(f, e, i0) if i0 < layer(0) else v1(f, e, i0 - layer(0))) if i0 < layer(1) else v2(f, e, i0 - layer(1))) if i0 < layer(2) else v3(f, e, i0 - layer(2))) if i0 < layer(3) else v4(f, e, i0 - layer(3))) if i0 < layer(4) else v5(f, e, i0 - layer(4))) * (((((v0(f, e, i1) if i1 < layer(0) else v1(f, e, i1 - layer(0))) if i1 < layer(1) else v2(f, e, i1 - layer(1))) if i1 < layer(2) else v3(f, e, i1 - layer(2))) if i1 < layer(3) else v4(f, e, i1 - layer(3))) if i1 < layer(4) else v5(f, e, i1 - layer(4))) - (((((v0(f, e, i2) if i2 < layer(0) else v1(f, e, i2 - layer(0))) if i2 < layer(1) else v2(f, e, i2 - layer(1))) if i2 < layer(2) else v3(f, e, i2 - layer(2))) if i2 < layer(3) else v4(f, e, i2 - layer(3))) if i2 < layer(4) else v5(f, e, i2 - layer(4))) * (((((v0(f, e, i3) if i3 < layer(0) else v1(f, e, i3 - layer(0))) if i3 < layer(1) else v2(f, e, i3 - layer(1))) if i3 < layer(2) else v3(f, e, i3 - layer(2))) if i3 < layer(3) else v4(f, e, i3 - layer(3))) if i3 < layer(4) else v5(f, e, i3 - layer(4)))
    @table(3, 2, layer(7) - layer(6))
    def v7(f: Nat, e: Nat, i: Nat) -> Real:
        i0 = input(layer(6) + i, 0)
        i1 = input(layer(6) + i, 1)
        i2 = input(layer(6) + i, 2)
        i3 = input(layer(6) + i, 3)
        return ((((((v0(f, e, i0) if i0 < layer(0) else v1(f, e, i0 - layer(0))) if i0 < layer(1) else v2(f, e, i0 - layer(1))) if i0 < layer(2) else v3(f, e, i0 - layer(2))) if i0 < layer(3) else v4(f, e, i0 - layer(3))) if i0 < layer(4) else v5(f, e, i0 - layer(4))) if i0 < layer(5) else v6(f, e, i0 - layer(5))) * ((((((v0(f, e, i1) if i1 < layer(0) else v1(f, e, i1 - layer(0))) if i1 < layer(1) else v2(f, e, i1 - layer(1))) if i1 < layer(2) else v3(f, e, i1 - layer(2))) if i1 < layer(3) else v4(f, e, i1 - layer(3))) if i1 < layer(4) else v5(f, e, i1 - layer(4))) if i1 < layer(5) else v6(f, e, i1 - layer(5))) - ((((((v0(f, e, i2) if i2 < layer(0) else v1(f, e, i2 - layer(0))) if i2 < layer(1) else v2(f, e, i2 - layer(1))) if i2 < layer(2) else v3(f, e, i2 - layer(2))) if i2 < layer(3) else v4(f, e, i2 - layer(3))) if i2 < layer(4) else v5(f, e, i2 - layer(4))) if i2 < layer(5) else v6(f, e, i2 - layer(5))) * ((((((v0(f, e, i3) if i3 < layer(0) else v1(f, e, i3 - layer(0))) if i3 < layer(1) else v2(f, e, i3 - layer(1))) if i3 < layer(2) else v3(f, e, i3 - layer(2))) if i3 < layer(3) else v4(f, e, i3 - layer(3))) if i3 < layer(4) else v5(f, e, i3 - layer(4))) if i3 < layer(5) else v6(f, e, i3 - layer(5)))
    @table(3, 2, layer(8) - layer(7))
    def v8(f: Nat, e: Nat, i: Nat) -> Real:
        i0 = input(layer(7) + i, 0)
        i1 = input(layer(7) + i, 1)
        i2 = input(layer(7) + i, 2)
        i3 = input(layer(7) + i, 3)
        return (((((((v0(f, e, i0) if i0 < layer(0) else v1(f, e, i0 - layer(0))) if i0 < layer(1) else v2(f, e, i0 - layer(1))) if i0 < layer(2) else v3(f, e, i0 - layer(2))) if i0 < layer(3) else v4(f, e, i0 - layer(3))) if i0 < layer(4) else v5(f, e, i0 - layer(4))) if i0 < layer(5) else v6(f, e, i0 - layer(5))) if i0 < layer(6) else v7(f, e, i0 - layer(6))) * (((((((v0(f, e, i1) if i1 < layer(0) else v1(f, e, i1 - layer(0))) if i1 < layer(1) else v2(f, e, i1 - layer(1))) if i1 < layer(2) else v3(f, e, i1 - layer(2))) if i1 < layer(3) else v4(f, e, i1 - layer(3))) if i1 < layer(4) else v5(f, e, i1 - layer(4))) if i1 < layer(5) else v6(f, e, i1 - layer(5))) if i1 < layer(6) else v7(f, e, i1 - layer(6))) - (((((((v0(f, e, i2) if i2 < layer(0) else v1(f, e, i2 - layer(0))) if i2 < layer(1) else v2(f, e, i2 - layer(1))) if i2 < layer(2) else v3(f, e, i2 - layer(2))) if i2 < layer(3) else v4(f, e, i2 - layer(3))) if i2 < layer(4) else v5(f, e, i2 - layer(4))) if i2 < layer(5) else v6(f, e, i2 - layer(5))) if i2 < layer(6) else v7(f, e, i2 - layer(6))) * (((((((v0(f, e, i3) if i3 < layer(0) else v1(f, e, i3 - layer(0))) if i3 < layer(1) else v2(f, e, i3 - layer(1))) if i3 < layer(2) else v3(f, e, i3 - layer(2))) if i3 < layer(3) else v4(f, e, i3 - layer(3))) if i3 < layer(4) else v5(f, e, i3 - layer(4))) if i3 < layer(5) else v6(f, e, i3 - layer(5))) if i3 < layer(6) else v7(f, e, i3 - layer(6)))
    @table(3, 2, layer(9) - layer(8))
    def v9(f: Nat, e: Nat, i: Nat) -> Real:
        i0 = input(layer(8) + i, 0)
        i1 = input(layer(8) + i, 1)
        i2 = input(layer(8) + i, 2)
        i3 = input(layer(8) + i, 3)
        return ((((((((v0(f, e, i0) if i0 < layer(0) else v1(f, e, i0 - layer(0))) if i0 < layer(1) else v2(f, e, i0 - layer(1))) if i0 < layer(2) else v3(f, e, i0 - layer(2))) if i0 < layer(3) else v4(f, e, i0 - layer(3))) if i0 < layer(4) else v5(f, e, i0 - layer(4))) if i0 < layer(5) else v6(f, e, i0 - layer(5))) if i0 < layer(6) else v7(f, e, i0 - layer(6))) if i0 < layer(7) else v8(f, e, i0 - layer(7))) * ((((((((v0(f, e, i1) if i1 < layer(0) else v1(f, e, i1 - layer(0))) if i1 < layer(1) else v2(f, e, i1 - layer(1))) if i1 < layer(2) else v3(f, e, i1 - layer(2))) if i1 < layer(3) else v4(f, e, i1 - layer(3))) if i1 < layer(4) else v5(f, e, i1 - layer(4))) if i1 < layer(5) else v6(f, e, i1 - layer(5))) if i1 < layer(6) else v7(f, e, i1 - layer(6))) if i1 < layer(7) else v8(f, e, i1 - layer(7))) - ((((((((v0(f, e, i2) if i2 < layer(0) else v1(f, e, i2 - layer(0))) if i2 < layer(1) else v2(f, e, i2 - layer(1))) if i2 < layer(2) else v3(f, e, i2 - layer(2))) if i2 < layer(3) else v4(f, e, i2 - layer(3))) if i2 < layer(4) else v5(f, e, i2 - layer(4))) if i2 < layer(5) else v6(f, e, i2 - layer(5))) if i2 < layer(6) else v7(f, e, i2 - layer(6))) if i2 < layer(7) else v8(f, e, i2 - layer(7))) * ((((((((v0(f, e, i3) if i3 < layer(0) else v1(f, e, i3 - layer(0))) if i3 < layer(1) else v2(f, e, i3 - layer(1))) if i3 < layer(2) else v3(f, e, i3 - layer(2))) if i3 < layer(3) else v4(f, e, i3 - layer(3))) if i3 < layer(4) else v5(f, e, i3 - layer(4))) if i3 < layer(5) else v6(f, e, i3 - layer(5))) if i3 < layer(6) else v7(f, e, i3 - layer(6))) if i3 < layer(7) else v8(f, e, i3 - layer(7)))
    @table(3, 2, layer(10) - layer(9))
    def v10(f: Nat, e: Nat, i: Nat) -> Real:
        i0 = input(layer(9) + i, 0)
        i1 = input(layer(9) + i, 1)
        i2 = input(layer(9) + i, 2)
        i3 = input(layer(9) + i, 3)
        return (((((((((v0(f, e, i0) if i0 < layer(0) else v1(f, e, i0 - layer(0))) if i0 < layer(1) else v2(f, e, i0 - layer(1))) if i0 < layer(2) else v3(f, e, i0 - layer(2))) if i0 < layer(3) else v4(f, e, i0 - layer(3))) if i0 < layer(4) else v5(f, e, i0 - layer(4))) if i0 < layer(5) else v6(f, e, i0 - layer(5))) if i0 < layer(6) else v7(f, e, i0 - layer(6))) if i0 < layer(7) else v8(f, e, i0 - layer(7))) if i0 < layer(8) else v9(f, e, i0 - layer(8))) * (((((((((v0(f, e, i1) if i1 < layer(0) else v1(f, e, i1 - layer(0))) if i1 < layer(1) else v2(f, e, i1 - layer(1))) if i1 < layer(2) else v3(f, e, i1 - layer(2))) if i1 < layer(3) else v4(f, e, i1 - layer(3))) if i1 < layer(4) else v5(f, e, i1 - layer(4))) if i1 < layer(5) else v6(f, e, i1 - layer(5))) if i1 < layer(6) else v7(f, e, i1 - layer(6))) if i1 < layer(7) else v8(f, e, i1 - layer(7))) if i1 < layer(8) else v9(f, e, i1 - layer(8))) - (((((((((v0(f, e, i2) if i2 < layer(0) else v1(f, e, i2 - layer(0))) if i2 < layer(1) else v2(f, e, i2 - layer(1))) if i2 < layer(2) else v3(f, e, i2 - layer(2))) if i2 < layer(3) else v4(f, e, i2 - layer(3))) if i2 < layer(4) else v5(f, e, i2 - layer(4))) if i2 < layer(5) else v6(f, e, i2 - layer(5))) if i2 < layer(6) else v7(f, e, i2 - layer(6))) if i2 < layer(7) else v8(f, e, i2 - layer(7))) if i2 < layer(8) else v9(f, e, i2 - layer(8))) * (((((((((v0(f, e, i3) if i3 < layer(0) else v1(f, e, i3 - layer(0))) if i3 < layer(1) else v2(f, e, i3 - layer(1))) if i3 < layer(2) else v3(f, e, i3 - layer(2))) if i3 < layer(3) else v4(f, e, i3 - layer(3))) if i3 < layer(4) else v5(f, e, i3 - layer(4))) if i3 < layer(5) else v6(f, e, i3 - layer(5))) if i3 < layer(6) else v7(f, e, i3 - layer(6))) if i3 < layer(7) else v8(f, e, i3 - layer(7))) if i3 < layer(8) else v9(f, e, i3 - layer(8)))
    @table(3, 2, layer(11) - layer(10))
    def v11(f: Nat, e: Nat, i: Nat) -> Real:
        i0 = input(layer(10) + i, 0)
        i1 = input(layer(10) + i, 1)
        i2 = input(layer(10) + i, 2)
        i3 = input(layer(10) + i, 3)
        return ((((((((((v0(f, e, i0) if i0 < layer(0) else v1(f, e, i0 - layer(0))) if i0 < layer(1) else v2(f, e, i0 - layer(1))) if i0 < layer(2) else v3(f, e, i0 - layer(2))) if i0 < layer(3) else v4(f, e, i0 - layer(3))) if i0 < layer(4) else v5(f, e, i0 - layer(4))) if i0 < layer(5) else v6(f, e, i0 - layer(5))) if i0 < layer(6) else v7(f, e, i0 - layer(6))) if i0 < layer(7) else v8(f, e, i0 - layer(7))) if i0 < layer(8) else v9(f, e, i0 - layer(8))) if i0 < layer(9) else v10(f, e, i0 - layer(9))) * ((((((((((v0(f, e, i1) if i1 < layer(0) else v1(f, e, i1 - layer(0))) if i1 < layer(1) else v2(f, e, i1 - layer(1))) if i1 < layer(2) else v3(f, e, i1 - layer(2))) if i1 < layer(3) else v4(f, e, i1 - layer(3))) if i1 < layer(4) else v5(f, e, i1 - layer(4))) if i1 < layer(5) else v6(f, e, i1 - layer(5))) if i1 < layer(6) else v7(f, e, i1 - layer(6))) if i1 < layer(7) else v8(f, e, i1 - layer(7))) if i1 < layer(8) else v9(f, e, i1 - layer(8))) if i1 < layer(9) else v10(f, e, i1 - layer(9))) - ((((((((((v0(f, e, i2) if i2 < layer(0) else v1(f, e, i2 - layer(0))) if i2 < layer(1) else v2(f, e, i2 - layer(1))) if i2 < layer(2) else v3(f, e, i2 - layer(2))) if i2 < layer(3) else v4(f, e, i2 - layer(3))) if i2 < layer(4) else v5(f, e, i2 - layer(4))) if i2 < layer(5) else v6(f, e, i2 - layer(5))) if i2 < layer(6) else v7(f, e, i2 - layer(6))) if i2 < layer(7) else v8(f, e, i2 - layer(7))) if i2 < layer(8) else v9(f, e, i2 - layer(8))) if i2 < layer(9) else v10(f, e, i2 - layer(9))) * ((((((((((v0(f, e, i3) if i3 < layer(0) else v1(f, e, i3 - layer(0))) if i3 < layer(1) else v2(f, e, i3 - layer(1))) if i3 < layer(2) else v3(f, e, i3 - layer(2))) if i3 < layer(3) else v4(f, e, i3 - layer(3))) if i3 < layer(4) else v5(f, e, i3 - layer(4))) if i3 < layer(5) else v6(f, e, i3 - layer(5))) if i3 < layer(6) else v7(f, e, i3 - layer(6))) if i3 < layer(7) else v8(f, e, i3 - layer(7))) if i3 < layer(8) else v9(f, e, i3 - layer(8))) if i3 < layer(9) else v10(f, e, i3 - layer(9)))
    @table(3, 2, layer(12) - layer(11))
    def v12(f: Nat, e: Nat, i: Nat) -> Real:
        i0 = input(layer(11) + i, 0)
        i1 = input(layer(11) + i, 1)
        i2 = input(layer(11) + i, 2)
        i3 = input(layer(11) + i, 3)
        return (((((((((((v0(f, e, i0) if i0 < layer(0) else v1(f, e, i0 - layer(0))) if i0 < layer(1) else v2(f, e, i0 - layer(1))) if i0 < layer(2) else v3(f, e, i0 - layer(2))) if i0 < layer(3) else v4(f, e, i0 - layer(3))) if i0 < layer(4) else v5(f, e, i0 - layer(4))) if i0 < layer(5) else v6(f, e, i0 - layer(5))) if i0 < layer(6) else v7(f, e, i0 - layer(6))) if i0 < layer(7) else v8(f, e, i0 - layer(7))) if i0 < layer(8) else v9(f, e, i0 - layer(8))) if i0 < layer(9) else v10(f, e, i0 - layer(9))) if i0 < layer(10) else v11(f, e, i0 - layer(10))) * (((((((((((v0(f, e, i1) if i1 < layer(0) else v1(f, e, i1 - layer(0))) if i1 < layer(1) else v2(f, e, i1 - layer(1))) if i1 < layer(2) else v3(f, e, i1 - layer(2))) if i1 < layer(3) else v4(f, e, i1 - layer(3))) if i1 < layer(4) else v5(f, e, i1 - layer(4))) if i1 < layer(5) else v6(f, e, i1 - layer(5))) if i1 < layer(6) else v7(f, e, i1 - layer(6))) if i1 < layer(7) else v8(f, e, i1 - layer(7))) if i1 < layer(8) else v9(f, e, i1 - layer(8))) if i1 < layer(9) else v10(f, e, i1 - layer(9))) if i1 < layer(10) else v11(f, e, i1 - layer(10))) - (((((((((((v0(f, e, i2) if i2 < layer(0) else v1(f, e, i2 - layer(0))) if i2 < layer(1) else v2(f, e, i2 - layer(1))) if i2 < layer(2) else v3(f, e, i2 - layer(2))) if i2 < layer(3) else v4(f, e, i2 - layer(3))) if i2 < layer(4) else v5(f, e, i2 - layer(4))) if i2 < layer(5) else v6(f, e, i2 - layer(5))) if i2 < layer(6) else v7(f, e, i2 - layer(6))) if i2 < layer(7) else v8(f, e, i2 - layer(7))) if i2 < layer(8) else v9(f, e, i2 - layer(8))) if i2 < layer(9) else v10(f, e, i2 - layer(9))) if i2 < layer(10) else v11(f, e, i2 - layer(10))) * (((((((((((v0(f, e, i3) if i3 < layer(0) else v1(f, e, i3 - layer(0))) if i3 < layer(1) else v2(f, e, i3 - layer(1))) if i3 < layer(2) else v3(f, e, i3 - layer(2))) if i3 < layer(3) else v4(f, e, i3 - layer(3))) if i3 < layer(4) else v5(f, e, i3 - layer(4))) if i3 < layer(5) else v6(f, e, i3 - layer(5))) if i3 < layer(6) else v7(f, e, i3 - layer(6))) if i3 < layer(7) else v8(f, e, i3 - layer(7))) if i3 < layer(8) else v9(f, e, i3 - layer(8))) if i3 < layer(9) else v10(f, e, i3 - layer(9))) if i3 < layer(10) else v11(f, e, i3 - layer(10)))
    @table(3, 2, layer(13) - layer(12))
    def v13(f: Nat, e: Nat, i: Nat) -> Real:
        i0 = input(layer(12) + i, 0)
        i1 = input(layer(12) + i, 1)
        i2 = input(layer(12) + i, 2)
        i3 = input(layer(12) + i, 3)
        return ((((((((((((v0(f, e, i0) if i0 < layer(0) else v1(f, e, i0 - layer(0))) if i0 < layer(1) else v2(f, e, i0 - layer(1))) if i0 < layer(2) else v3(f, e, i0 - layer(2))) if i0 < layer(3) else v4(f, e, i0 - layer(3))) if i0 < layer(4) else v5(f, e, i0 - layer(4))) if i0 < layer(5) else v6(f, e, i0 - layer(5))) if i0 < layer(6) else v7(f, e, i0 - layer(6))) if i0 < layer(7) else v8(f, e, i0 - layer(7))) if i0 < layer(8) else v9(f, e, i0 - layer(8))) if i0 < layer(9) else v10(f, e, i0 - layer(9))) if i0 < layer(10) else v11(f, e, i0 - layer(10))) if i0 < layer(11) else v12(f, e, i0 - layer(11))) * ((((((((((((v0(f, e, i1) if i1 < layer(0) else v1(f, e, i1 - layer(0))) if i1 < layer(1) else v2(f, e, i1 - layer(1))) if i1 < layer(2) else v3(f, e, i1 - layer(2))) if i1 < layer(3) else v4(f, e, i1 - layer(3))) if i1 < layer(4) else v5(f, e, i1 - layer(4))) if i1 < layer(5) else v6(f, e, i1 - layer(5))) if i1 < layer(6) else v7(f, e, i1 - layer(6))) if i1 < layer(7) else v8(f, e, i1 - layer(7))) if i1 < layer(8) else v9(f, e, i1 - layer(8))) if i1 < layer(9) else v10(f, e, i1 - layer(9))) if i1 < layer(10) else v11(f, e, i1 - layer(10))) if i1 < layer(11) else v12(f, e, i1 - layer(11))) - ((((((((((((v0(f, e, i2) if i2 < layer(0) else v1(f, e, i2 - layer(0))) if i2 < layer(1) else v2(f, e, i2 - layer(1))) if i2 < layer(2) else v3(f, e, i2 - layer(2))) if i2 < layer(3) else v4(f, e, i2 - layer(3))) if i2 < layer(4) else v5(f, e, i2 - layer(4))) if i2 < layer(5) else v6(f, e, i2 - layer(5))) if i2 < layer(6) else v7(f, e, i2 - layer(6))) if i2 < layer(7) else v8(f, e, i2 - layer(7))) if i2 < layer(8) else v9(f, e, i2 - layer(8))) if i2 < layer(9) else v10(f, e, i2 - layer(9))) if i2 < layer(10) else v11(f, e, i2 - layer(10))) if i2 < layer(11) else v12(f, e, i2 - layer(11))) * ((((((((((((v0(f, e, i3) if i3 < layer(0) else v1(f, e, i3 - layer(0))) if i3 < layer(1) else v2(f, e, i3 - layer(1))) if i3 < layer(2) else v3(f, e, i3 - layer(2))) if i3 < layer(3) else v4(f, e, i3 - layer(3))) if i3 < layer(4) else v5(f, e, i3 - layer(4))) if i3 < layer(5) else v6(f, e, i3 - layer(5))) if i3 < layer(6) else v7(f, e, i3 - layer(6))) if i3 < layer(7) else v8(f, e, i3 - layer(7))) if i3 < layer(8) else v9(f, e, i3 - layer(8))) if i3 < layer(9) else v10(f, e, i3 - layer(9))) if i3 < layer(10) else v11(f, e, i3 - layer(10))) if i3 < layer(11) else v12(f, e, i3 - layer(11)))
    @table(3, 2, layer(14) - layer(13))
    def v14(f: Nat, e: Nat, i: Nat) -> Real:
        i0 = input(layer(13) + i, 0)
        i1 = input(layer(13) + i, 1)
        i2 = input(layer(13) + i, 2)
        i3 = input(layer(13) + i, 3)
        return (((((((((((((v0(f, e, i0) if i0 < layer(0) else v1(f, e, i0 - layer(0))) if i0 < layer(1) else v2(f, e, i0 - layer(1))) if i0 < layer(2) else v3(f, e, i0 - layer(2))) if i0 < layer(3) else v4(f, e, i0 - layer(3))) if i0 < layer(4) else v5(f, e, i0 - layer(4))) if i0 < layer(5) else v6(f, e, i0 - layer(5))) if i0 < layer(6) else v7(f, e, i0 - layer(6))) if i0 < layer(7) else v8(f, e, i0 - layer(7))) if i0 < layer(8) else v9(f, e, i0 - layer(8))) if i0 < layer(9) else v10(f, e, i0 - layer(9))) if i0 < layer(10) else v11(f, e, i0 - layer(10))) if i0 < layer(11) else v12(f, e, i0 - layer(11))) if i0 < layer(12) else v13(f, e, i0 - layer(12))) * (((((((((((((v0(f, e, i1) if i1 < layer(0) else v1(f, e, i1 - layer(0))) if i1 < layer(1) else v2(f, e, i1 - layer(1))) if i1 < layer(2) else v3(f, e, i1 - layer(2))) if i1 < layer(3) else v4(f, e, i1 - layer(3))) if i1 < layer(4) else v5(f, e, i1 - layer(4))) if i1 < layer(5) else v6(f, e, i1 - layer(5))) if i1 < layer(6) else v7(f, e, i1 - layer(6))) if i1 < layer(7) else v8(f, e, i1 - layer(7))) if i1 < layer(8) else v9(f, e, i1 - layer(8))) if i1 < layer(9) else v10(f, e, i1 - layer(9))) if i1 < layer(10) else v11(f, e, i1 - layer(10))) if i1 < layer(11) else v12(f, e, i1 - layer(11))) if i1 < layer(12) else v13(f, e, i1 - layer(12))) - (((((((((((((v0(f, e, i2) if i2 < layer(0) else v1(f, e, i2 - layer(0))) if i2 < layer(1) else v2(f, e, i2 - layer(1))) if i2 < layer(2) else v3(f, e, i2 - layer(2))) if i2 < layer(3) else v4(f, e, i2 - layer(3))) if i2 < layer(4) else v5(f, e, i2 - layer(4))) if i2 < layer(5) else v6(f, e, i2 - layer(5))) if i2 < layer(6) else v7(f, e, i2 - layer(6))) if i2 < layer(7) else v8(f, e, i2 - layer(7))) if i2 < layer(8) else v9(f, e, i2 - layer(8))) if i2 < layer(9) else v10(f, e, i2 - layer(9))) if i2 < layer(10) else v11(f, e, i2 - layer(10))) if i2 < layer(11) else v12(f, e, i2 - layer(11))) if i2 < layer(12) else v13(f, e, i2 - layer(12))) * (((((((((((((v0(f, e, i3) if i3 < layer(0) else v1(f, e, i3 - layer(0))) if i3 < layer(1) else v2(f, e, i3 - layer(1))) if i3 < layer(2) else v3(f, e, i3 - layer(2))) if i3 < layer(3) else v4(f, e, i3 - layer(3))) if i3 < layer(4) else v5(f, e, i3 - layer(4))) if i3 < layer(5) else v6(f, e, i3 - layer(5))) if i3 < layer(6) else v7(f, e, i3 - layer(6))) if i3 < layer(7) else v8(f, e, i3 - layer(7))) if i3 < layer(8) else v9(f, e, i3 - layer(8))) if i3 < layer(9) else v10(f, e, i3 - layer(9))) if i3 < layer(10) else v11(f, e, i3 - layer(10))) if i3 < layer(11) else v12(f, e, i3 - layer(11))) if i3 < layer(12) else v13(f, e, i3 - layer(12)))
    @table(3, 2, layer(15) - layer(14))
    def v15(f: Nat, e: Nat, i: Nat) -> Real:
        i0 = input(layer(14) + i, 0)
        i1 = input(layer(14) + i, 1)
        i2 = input(layer(14) + i, 2)
        i3 = input(layer(14) + i, 3)
        return ((((((((((((((v0(f, e, i0) if i0 < layer(0) else v1(f, e, i0 - layer(0))) if i0 < layer(1) else v2(f, e, i0 - layer(1))) if i0 < layer(2) else v3(f, e, i0 - layer(2))) if i0 < layer(3) else v4(f, e, i0 - layer(3))) if i0 < layer(4) else v5(f, e, i0 - layer(4))) if i0 < layer(5) else v6(f, e, i0 - layer(5))) if i0 < layer(6) else v7(f, e, i0 - layer(6))) if i0 < layer(7) else v8(f, e, i0 - layer(7))) if i0 < layer(8) else v9(f, e, i0 - layer(8))) if i0 < layer(9) else v10(f, e, i0 - layer(9))) if i0 < layer(10) else v11(f, e, i0 - layer(10))) if i0 < layer(11) else v12(f, e, i0 - layer(11))) if i0 < layer(12) else v13(f, e, i0 - layer(12))) if i0 < layer(13) else v14(f, e, i0 - layer(13))) * ((((((((((((((v0(f, e, i1) if i1 < layer(0) else v1(f, e, i1 - layer(0))) if i1 < layer(1) else v2(f, e, i1 - layer(1))) if i1 < layer(2) else v3(f, e, i1 - layer(2))) if i1 < layer(3) else v4(f, e, i1 - layer(3))) if i1 < layer(4) else v5(f, e, i1 - layer(4))) if i1 < layer(5) else v6(f, e, i1 - layer(5))) if i1 < layer(6) else v7(f, e, i1 - layer(6))) if i1 < layer(7) else v8(f, e, i1 - layer(7))) if i1 < layer(8) else v9(f, e, i1 - layer(8))) if i1 < layer(9) else v10(f, e, i1 - layer(9))) if i1 < layer(10) else v11(f, e, i1 - layer(10))) if i1 < layer(11) else v12(f, e, i1 - layer(11))) if i1 < layer(12) else v13(f, e, i1 - layer(12))) if i1 < layer(13) else v14(f, e, i1 - layer(13))) - ((((((((((((((v0(f, e, i2) if i2 < layer(0) else v1(f, e, i2 - layer(0))) if i2 < layer(1) else v2(f, e, i2 - layer(1))) if i2 < layer(2) else v3(f, e, i2 - layer(2))) if i2 < layer(3) else v4(f, e, i2 - layer(3))) if i2 < layer(4) else v5(f, e, i2 - layer(4))) if i2 < layer(5) else v6(f, e, i2 - layer(5))) if i2 < layer(6) else v7(f, e, i2 - layer(6))) if i2 < layer(7) else v8(f, e, i2 - layer(7))) if i2 < layer(8) else v9(f, e, i2 - layer(8))) if i2 < layer(9) else v10(f, e, i2 - layer(9))) if i2 < layer(10) else v11(f, e, i2 - layer(10))) if i2 < layer(11) else v12(f, e, i2 - layer(11))) if i2 < layer(12) else v13(f, e, i2 - layer(12))) if i2 < layer(13) else v14(f, e, i2 - layer(13))) * ((((((((((((((v0(f, e, i3) if i3 < layer(0) else v1(f, e, i3 - layer(0))) if i3 < layer(1) else v2(f, e, i3 - layer(1))) if i3 < layer(2) else v3(f, e, i3 - layer(2))) if i3 < layer(3) else v4(f, e, i3 - layer(3))) if i3 < layer(4) else v5(f, e, i3 - layer(4))) if i3 < layer(5) else v6(f, e, i3 - layer(5))) if i3 < layer(6) else v7(f, e, i3 - layer(6))) if i3 < layer(7) else v8(f, e, i3 - layer(7))) if i3 < layer(8) else v9(f, e, i3 - layer(8))) if i3 < layer(9) else v10(f, e, i3 - layer(9))) if i3 < layer(10) else v11(f, e, i3 - layer(10))) if i3 < layer(11) else v12(f, e, i3 - layer(11))) if i3 < layer(12) else v13(f, e, i3 - layer(12))) if i3 < layer(13) else v14(f, e, i3 - layer(13)))
    @table(3, 2, layer(16) - layer(15))
    def v16(f: Nat, e: Nat, i: Nat) -> Real:
        i0 = input(layer(15) + i, 0)
        i1 = input(layer(15) + i, 1)
        i2 = input(layer(15) + i, 2)
        i3 = input(layer(15) + i, 3)
        return (((((((((((((((v0(f, e, i0) if i0 < layer(0) else v1(f, e, i0 - layer(0))) if i0 < layer(1) else v2(f, e, i0 - layer(1))) if i0 < layer(2) else v3(f, e, i0 - layer(2))) if i0 < layer(3) else v4(f, e, i0 - layer(3))) if i0 < layer(4) else v5(f, e, i0 - layer(4))) if i0 < layer(5) else v6(f, e, i0 - layer(5))) if i0 < layer(6) else v7(f, e, i0 - layer(6))) if i0 < layer(7) else v8(f, e, i0 - layer(7))) if i0 < layer(8) else v9(f, e, i0 - layer(8))) if i0 < layer(9) else v10(f, e, i0 - layer(9))) if i0 < layer(10) else v11(f, e, i0 - layer(10))) if i0 < layer(11) else v12(f, e, i0  … (2417 more characters)
    @table(3, 2, layer(17) - layer(16))
    def v17(f: Nat, e: Nat, i: Nat) -> Real:
        i0 = input(layer(16) + i, 0)
        i1 = input(layer(16) + i, 1)
        i2 = input(layer(16) + i, 2)
        i3 = input(layer(16) + i, 3)
        return ((((((((((((((((v0(f, e, i0) if i0 < layer(0) else v1(f, e, i0 - layer(0))) if i0 < layer(1) else v2(f, e, i0 - layer(1))) if i0 < layer(2) else v3(f, e, i0 - layer(2))) if i0 < layer(3) else v4(f, e, i0 - layer(3))) if i0 < layer(4) else v5(f, e, i0 - layer(4))) if i0 < layer(5) else v6(f, e, i0 - layer(5))) if i0 < layer(6) else v7(f, e, i0 - layer(6))) if i0 < layer(7) else v8(f, e, i0 - layer(7))) if i0 < layer(8) else v9(f, e, i0 - layer(8))) if i0 < layer(9) else v10(f, e, i0 - layer(9))) if i0 < layer(10) else v11(f, e, i0 - layer(10))) if i0 < layer(11) else v12(f, e, i0 … (2621 more characters)
    @table(3, 2, layer(18) - layer(17))
    def v18(f: Nat, e: Nat, i: Nat) -> Real:
        i0 = input(layer(17) + i, 0)
        i1 = input(layer(17) + i, 1)
        i2 = input(layer(17) + i, 2)
        i3 = input(layer(17) + i, 3)
        return (((((((((((((((((v0(f, e, i0) if i0 < layer(0) else v1(f, e, i0 - layer(0))) if i0 < layer(1) else v2(f, e, i0 - layer(1))) if i0 < layer(2) else v3(f, e, i0 - layer(2))) if i0 < layer(3) else v4(f, e, i0 - layer(3))) if i0 < layer(4) else v5(f, e, i0 - layer(4))) if i0 < layer(5) else v6(f, e, i0 - layer(5))) if i0 < layer(6) else v7(f, e, i0 - layer(6))) if i0 < layer(7) else v8(f, e, i0 - layer(7))) if i0 < layer(8) else v9(f, e, i0 - layer(8))) if i0 < layer(9) else v10(f, e, i0 - layer(9))) if i0 < layer(10) else v11(f, e, i0 - layer(10))) if i0 < layer(11) else v12(f, e, i … (2825 more characters)
    @table(3, 2, layer(19) - layer(18))
    def v19(f: Nat, e: Nat, i: Nat) -> Real:
        i0 = input(layer(18) + i, 0)
        i1 = input(layer(18) + i, 1)
        i2 = input(layer(18) + i, 2)
        i3 = input(layer(18) + i, 3)
        return ((((((((((((((((((v0(f, e, i0) if i0 < layer(0) else v1(f, e, i0 - layer(0))) if i0 < layer(1) else v2(f, e, i0 - layer(1))) if i0 < layer(2) else v3(f, e, i0 - layer(2))) if i0 < layer(3) else v4(f, e, i0 - layer(3))) if i0 < layer(4) else v5(f, e, i0 - layer(4))) if i0 < layer(5) else v6(f, e, i0 - layer(5))) if i0 < layer(6) else v7(f, e, i0 - layer(6))) if i0 < layer(7) else v8(f, e, i0 - layer(7))) if i0 < layer(8) else v9(f, e, i0 - layer(8))) if i0 < layer(9) else v10(f, e, i0 - layer(9))) if i0 < layer(10) else v11(f, e, i0 - layer(10))) if i0 < layer(11) else v12(f, e,  … (3029 more characters)
    @table(3, 2, layer(20) - layer(19))
    def v20(f: Nat, e: Nat, i: Nat) -> Real:
        i0 = input(layer(19) + i, 0)
        i1 = input(layer(19) + i, 1)
        i2 = input(layer(19) + i, 2)
        i3 = input(layer(19) + i, 3)
        return (((((((((((((((((((v0(f, e, i0) if i0 < layer(0) else v1(f, e, i0 - layer(0))) if i0 < layer(1) else v2(f, e, i0 - layer(1))) if i0 < layer(2) else v3(f, e, i0 - layer(2))) if i0 < layer(3) else v4(f, e, i0 - layer(3))) if i0 < layer(4) else v5(f, e, i0 - layer(4))) if i0 < layer(5) else v6(f, e, i0 - layer(5))) if i0 < layer(6) else v7(f, e, i0 - layer(6))) if i0 < layer(7) else v8(f, e, i0 - layer(7))) if i0 < layer(8) else v9(f, e, i0 - layer(8))) if i0 < layer(9) else v10(f, e, i0 - layer(9))) if i0 < layer(10) else v11(f, e, i0 - layer(10))) if i0 < layer(11) else v12(f, e, … (3233 more characters)
    @table(3, 2, layer(21) - layer(20))
    def v21(f: Nat, e: Nat, i: Nat) -> Real:
        i0 = input(layer(20) + i, 0)
        i1 = input(layer(20) + i, 1)
        i2 = input(layer(20) + i, 2)
        i3 = input(layer(20) + i, 3)
        return ((((((((((((((((((((v0(f, e, i0) if i0 < layer(0) else v1(f, e, i0 - layer(0))) if i0 < layer(1) else v2(f, e, i0 - layer(1))) if i0 < layer(2) else v3(f, e, i0 - layer(2))) if i0 < layer(3) else v4(f, e, i0 - layer(3))) if i0 < layer(4) else v5(f, e, i0 - layer(4))) if i0 < layer(5) else v6(f, e, i0 - layer(5))) if i0 < layer(6) else v7(f, e, i0 - layer(6))) if i0 < layer(7) else v8(f, e, i0 - layer(7))) if i0 < layer(8) else v9(f, e, i0 - layer(8))) if i0 < layer(9) else v10(f, e, i0 - layer(9))) if i0 < layer(10) else v11(f, e, i0 - layer(10))) if i0 < layer(11) else v12(f, e … (3437 more characters)
    @table(3, 2, layer(22) - layer(21))
    def v22(f: Nat, e: Nat, i: Nat) -> Real:
        i0 = input(layer(21) + i, 0)
        i1 = input(layer(21) + i, 1)
        i2 = input(layer(21) + i, 2)
        i3 = input(layer(21) + i, 3)
        return (((((((((((((((((((((v0(f, e, i0) if i0 < layer(0) else v1(f, e, i0 - layer(0))) if i0 < layer(1) else v2(f, e, i0 - layer(1))) if i0 < layer(2) else v3(f, e, i0 - layer(2))) if i0 < layer(3) else v4(f, e, i0 - layer(3))) if i0 < layer(4) else v5(f, e, i0 - layer(4))) if i0 < layer(5) else v6(f, e, i0 - layer(5))) if i0 < layer(6) else v7(f, e, i0 - layer(6))) if i0 < layer(7) else v8(f, e, i0 - layer(7))) if i0 < layer(8) else v9(f, e, i0 - layer(8))) if i0 < layer(9) else v10(f, e, i0 - layer(9))) if i0 < layer(10) else v11(f, e, i0 - layer(10))) if i0 < layer(11) else v12(f,  … (3641 more characters)
    @table(3, 2, layer(23) - layer(22))
    def v23(f: Nat, e: Nat, i: Nat) -> Real:
        i0 = input(layer(22) + i, 0)
        i1 = input(layer(22) + i, 1)
        i2 = input(layer(22) + i, 2)
        i3 = input(layer(22) + i, 3)
        return ((((((((((((((((((((((v0(f, e, i0) if i0 < layer(0) else v1(f, e, i0 - layer(0))) if i0 < layer(1) else v2(f, e, i0 - layer(1))) if i0 < layer(2) else v3(f, e, i0 - layer(2))) if i0 < layer(3) else v4(f, e, i0 - layer(3))) if i0 < layer(4) else v5(f, e, i0 - layer(4))) if i0 < layer(5) else v6(f, e, i0 - layer(5))) if i0 < layer(6) else v7(f, e, i0 - layer(6))) if i0 < layer(7) else v8(f, e, i0 - layer(7))) if i0 < layer(8) else v9(f, e, i0 - layer(8))) if i0 < layer(9) else v10(f, e, i0 - layer(9))) if i0 < layer(10) else v11(f, e, i0 - layer(10))) if i0 < layer(11) else v12(f, … (3845 more characters)
    @table(3, 2, layer(24) - layer(23))
    def v24(f: Nat, e: Nat, i: Nat) -> Real:
        i0 = input(layer(23) + i, 0)
        i1 = input(layer(23) + i, 1)
        i2 = input(layer(23) + i, 2)
        i3 = input(layer(23) + i, 3)
        return (((((((((((((((((((((((v0(f, e, i0) if i0 < layer(0) else v1(f, e, i0 - layer(0))) if i0 < layer(1) else v2(f, e, i0 - layer(1))) if i0 < layer(2) else v3(f, e, i0 - layer(2))) if i0 < layer(3) else v4(f, e, i0 - layer(3))) if i0 < layer(4) else v5(f, e, i0 - layer(4))) if i0 < layer(5) else v6(f, e, i0 - layer(5))) if i0 < layer(6) else v7(f, e, i0 - layer(6))) if i0 < layer(7) else v8(f, e, i0 - layer(7))) if i0 < layer(8) else v9(f, e, i0 - layer(8))) if i0 < layer(9) else v10(f, e, i0 - layer(9))) if i0 < layer(10) else v11(f, e, i0 - layer(10))) if i0 < layer(11) else v12(f … (4049 more characters)
    @table(3, 2, layer(25) - layer(24))
    def v25(f: Nat, e: Nat, i: Nat) -> Real:
        i0 = input(layer(24) + i, 0)
        i1 = input(layer(24) + i, 1)
        i2 = input(layer(24) + i, 2)
        i3 = input(layer(24) + i, 3)
        return ((((((((((((((((((((((((v0(f, e, i0) if i0 < layer(0) else v1(f, e, i0 - layer(0))) if i0 < layer(1) else v2(f, e, i0 - layer(1))) if i0 < layer(2) else v3(f, e, i0 - layer(2))) if i0 < layer(3) else v4(f, e, i0 - layer(3))) if i0 < layer(4) else v5(f, e, i0 - layer(4))) if i0 < layer(5) else v6(f, e, i0 - layer(5))) if i0 < layer(6) else v7(f, e, i0 - layer(6))) if i0 < layer(7) else v8(f, e, i0 - layer(7))) if i0 < layer(8) else v9(f, e, i0 - layer(8))) if i0 < layer(9) else v10(f, e, i0 - layer(9))) if i0 < layer(10) else v11(f, e, i0 - layer(10))) if i0 < layer(11) else v12( … (4253 more characters)
    @table(3, 2, layer(26) - layer(25))
    def v26(f: Nat, e: Nat, i: Nat) -> Real:
        i0 = input(layer(25) + i, 0)
        i1 = input(layer(25) + i, 1)
        i2 = input(layer(25) + i, 2)
        i3 = input(layer(25) + i, 3)
        return (((((((((((((((((((((((((v0(f, e, i0) if i0 < layer(0) else v1(f, e, i0 - layer(0))) if i0 < layer(1) else v2(f, e, i0 - layer(1))) if i0 < layer(2) else v3(f, e, i0 - layer(2))) if i0 < layer(3) else v4(f, e, i0 - layer(3))) if i0 < layer(4) else v5(f, e, i0 - layer(4))) if i0 < layer(5) else v6(f, e, i0 - layer(5))) if i0 < layer(6) else v7(f, e, i0 - layer(6))) if i0 < layer(7) else v8(f, e, i0 - layer(7))) if i0 < layer(8) else v9(f, e, i0 - layer(8))) if i0 < layer(9) else v10(f, e, i0 - layer(9))) if i0 < layer(10) else v11(f, e, i0 - layer(10))) if i0 < layer(11) else v12 … (4457 more characters)
    @table(3, 2, layer(27) - layer(26))
    def v27(f: Nat, e: Nat, i: Nat) -> Real:
        i0 = input(layer(26) + i, 0)
        i1 = input(layer(26) + i, 1)
        i2 = input(layer(26) + i, 2)
        i3 = input(layer(26) + i, 3)
        return ((((((((((((((((((((((((((v0(f, e, i0) if i0 < layer(0) else v1(f, e, i0 - layer(0))) if i0 < layer(1) else v2(f, e, i0 - layer(1))) if i0 < layer(2) else v3(f, e, i0 - layer(2))) if i0 < layer(3) else v4(f, e, i0 - layer(3))) if i0 < layer(4) else v5(f, e, i0 - layer(4))) if i0 < layer(5) else v6(f, e, i0 - layer(5))) if i0 < layer(6) else v7(f, e, i0 - layer(6))) if i0 < layer(7) else v8(f, e, i0 - layer(7))) if i0 < layer(8) else v9(f, e, i0 - layer(8))) if i0 < layer(9) else v10(f, e, i0 - layer(9))) if i0 < layer(10) else v11(f, e, i0 - layer(10))) if i0 < layer(11) else v1 … (4661 more characters)
    @table(3, 2, layer(28) - layer(27))
    def v28(f: Nat, e: Nat, i: Nat) -> Real:
        i0 = input(layer(27) + i, 0)
        i1 = input(layer(27) + i, 1)
        i2 = input(layer(27) + i, 2)
        i3 = input(layer(27) + i, 3)
        return (((((((((((((((((((((((((((v0(f, e, i0) if i0 < layer(0) else v1(f, e, i0 - layer(0))) if i0 < layer(1) else v2(f, e, i0 - layer(1))) if i0 < layer(2) else v3(f, e, i0 - layer(2))) if i0 < layer(3) else v4(f, e, i0 - layer(3))) if i0 < layer(4) else v5(f, e, i0 - layer(4))) if i0 < layer(5) else v6(f, e, i0 - layer(5))) if i0 < layer(6) else v7(f, e, i0 - layer(6))) if i0 < layer(7) else v8(f, e, i0 - layer(7))) if i0 < layer(8) else v9(f, e, i0 - layer(8))) if i0 < layer(9) else v10(f, e, i0 - layer(9))) if i0 < layer(10) else v11(f, e, i0 - layer(10))) if i0 < layer(11) else v … (4865 more characters)
    @table(3, nEntries)
    def even(f: Nat, m: Nat) -> Real:
        i = entry(m)
        return ((((((((((((((((((((((((((((v0(f, 0, i) if i < layer(0) else v1(f, 0, i - layer(0))) if i < layer(1) else v2(f, 0, i - layer(1))) if i < layer(2) else v3(f, 0, i - layer(2))) if i < layer(3) else v4(f, 0, i - layer(3))) if i < layer(4) else v5(f, 0, i - layer(4))) if i < layer(5) else v6(f, 0, i - layer(5))) if i < layer(6) else v7(f, 0, i - layer(6))) if i < layer(7) else v8(f, 0, i - layer(7))) if i < layer(8) else v9(f, 0, i - layer(8))) if i < layer(9) else v10(f, 0, i - layer(9))) if i < layer(10) else v11(f, 0, i - layer(10))) if i < layer(11) else v12(f, 0, i - layer(11))) if i < layer(12) else v13(f, 0, i - layer(12))) if i < layer(13) else v14(f, 0, i - layer(13))) if i < layer(14) else v15(f, 0, i - layer(14))) if i < layer(15) else v16(f, 0, i - layer(15))) if i < layer(16) else v17(f, 0, i - layer(16))) if i < layer(17) else v18(f, 0, i - layer(17))) if i < layer(18) else v19(f, 0, i - layer(18))) if i < layer(19) else v20(f, 0, i - layer(19))) if i < layer(20) else v21(f, 0, i - layer(20))) if i < layer(21) else v22(f, 0, i - layer(21))) if i < layer(22) else v23(f, 0, i - layer(22))) if i < layer(23) else v24(f, 0, i - layer(23))) if i < layer(24) else v25(f, 0, i - layer(24))) if i < layer(25) else v26(f, 0, i - layer(25))) if i < layer(26) else v27(f, 0, i - layer(26))) if i < layer(27) else v28(f, 0, i - layer(27))) + ((((((((((((((((((((((((((((v0(f, 1, i) if i < layer(0) else v1(f, 1, i - layer(0))) if i < layer(1) else v2(f, 1, i - layer(1))) if i < layer(2) else v3(f, 1, i - layer(2))) if i < layer(3) else v4(f, 1, i - layer(3))) if i < layer(4) else v5(f, 1, i - layer(4))) if i < layer(5) else v6(f, 1, i - layer(5))) if i < layer(6) else v7(f, 1, i - layer(6))) if i < layer(7) else v8(f, 1, i - layer(7))) if i < layer(8) else v9(f, 1, i - layer(8))) if i < layer(9) else v10(f, 1, i - layer(9))) if i < layer(10) else v11(f, 1, i - layer(10))) if i < layer(11) else v12(f, 1, i - layer(11))) if i < layer(12) else v13(f, 1, i - layer(12))) if i < layer(13) else v14(f, 1, i - layer(13))) if i < layer(14) else v15(f, 1, i - layer(14))) if i < layer(15) else v16(f, 1, i - layer(15))) if i < layer(16) else v17(f, 1, i - layer(16))) if i < layer(17) else v18(f, 1, i - layer(17))) if i < layer(18) else v19(f, 1, i - layer(18))) if i < layer(19) else v20(f, 1, i - layer(19))) if i < layer(20) else v21(f, 1, i - layer(20))) if i < layer(21) else v22(f, 1, i - layer(21))) if i < layer(22) else v23(f, 1, i - layer(22))) if i < layer(23) else v24(f, 1, i - layer(23))) if i < layer(24) else v25(f, 1, i - layer(24))) if i < layer(25) else v26(f, 1, i - layer(25))) if i < layer(26) else v27(f, 1, i - layer(26))) if i < layer(27) else v28(f, 1, i - layer(27)))
    @table(3, nEntries)
    def odd(f: Nat, m: Nat) -> Real:
        i = entry(m)
        return ((((((((((((((((((((((((((((v0(f, 0, i) if i < layer(0) else v1(f, 0, i - layer(0))) if i < layer(1) else v2(f, 0, i - layer(1))) if i < layer(2) else v3(f, 0, i - layer(2))) if i < layer(3) else v4(f, 0, i - layer(3))) if i < layer(4) else v5(f, 0, i - layer(4))) if i < layer(5) else v6(f, 0, i - layer(5))) if i < layer(6) else v7(f, 0, i - layer(6))) if i < layer(7) else v8(f, 0, i - layer(7))) if i < layer(8) else v9(f, 0, i - layer(8))) if i < layer(9) else v10(f, 0, i - layer(9))) if i < layer(10) else v11(f, 0, i - layer(10))) if i < layer(11) else v12(f, 0, i - layer(11))) if i < layer(12) else v13(f, 0, i - layer(12))) if i < layer(13) else v14(f, 0, i - layer(13))) if i < layer(14) else v15(f, 0, i - layer(14))) if i < layer(15) else v16(f, 0, i - layer(15))) if i < layer(16) else v17(f, 0, i - layer(16))) if i < layer(17) else v18(f, 0, i - layer(17))) if i < layer(18) else v19(f, 0, i - layer(18))) if i < layer(19) else v20(f, 0, i - layer(19))) if i < layer(20) else v21(f, 0, i - layer(20))) if i < layer(21) else v22(f, 0, i - layer(21))) if i < layer(22) else v23(f, 0, i - layer(22))) if i < layer(23) else v24(f, 0, i - layer(23))) if i < layer(24) else v25(f, 0, i - layer(24))) if i < layer(25) else v26(f, 0, i - layer(25))) if i < layer(26) else v27(f, 0, i - layer(26))) if i < layer(27) else v28(f, 0, i - layer(27))) - ((((((((((((((((((((((((((((v0(f, 1, i) if i < layer(0) else v1(f, 1, i - layer(0))) if i < layer(1) else v2(f, 1, i - layer(1))) if i < layer(2) else v3(f, 1, i - layer(2))) if i < layer(3) else v4(f, 1, i - layer(3))) if i < layer(4) else v5(f, 1, i - layer(4))) if i < layer(5) else v6(f, 1, i - layer(5))) if i < layer(6) else v7(f, 1, i - layer(6))) if i < layer(7) else v8(f, 1, i - layer(7))) if i < layer(8) else v9(f, 1, i - layer(8))) if i < layer(9) else v10(f, 1, i - layer(9))) if i < layer(10) else v11(f, 1, i - layer(10))) if i < layer(11) else v12(f, 1, i - layer(11))) if i < layer(12) else v13(f, 1, i - layer(12))) if i < layer(13) else v14(f, 1, i - layer(13))) if i < layer(14) else v15(f, 1, i - layer(14))) if i < layer(15) else v16(f, 1, i - layer(15))) if i < layer(16) else v17(f, 1, i - layer(16))) if i < layer(17) else v18(f, 1, i - layer(17))) if i < layer(18) else v19(f, 1, i - layer(18))) if i < layer(19) else v20(f, 1, i - layer(19))) if i < layer(20) else v21(f, 1, i - layer(20))) if i < layer(21) else v22(f, 1, i - layer(21))) if i < layer(22) else v23(f, 1, i - layer(22))) if i < layer(23) else v24(f, 1, i - layer(23))) if i < layer(24) else v25(f, 1, i - layer(24))) if i < layer(25) else v26(f, 1, i - layer(25))) if i < layer(26) else v27(f, 1, i - layer(26))) if i < layer(27) else v28(f, 1, i - layer(27)))

    @table(3, 3)
    def U(f: Nat, d: Nat) -> Real:
        return (sum(2 * delta(f, l) * sum(sourceU(d, firstSource(l) + i) * R(f, firstSource(l) + i) for i in range(sources(l))) for l in range(nLines))
                + sum(entryU(d, m) * odd(f, m) for m in range(nEntries)) if d == 2
                else sum(sourceU(d, firstSource(l) + i) * P(f, firstSource(l) + i) for l in range(nLines) for i in range(sources(l)))
                + sum(entryU(d, m) * even(f, m) for m in range(nEntries))) / side(f) ** 2
    @table(3, 3)
    def u(f: Nat, d: Nat) -> Real:
        return (sum(2 * delta(f, l) * sum(sourceu(d, firstSource(l) + i) * P(f, firstSource(l) + i) * R(f, firstSource(l) + i) for i in range(sources(l))) for l in range(nLines))
                + sum(entryu(d, m) * odd(f, m) for m in range(nEntries)) / (2 * b0 ** 2) if d == 2
                else sum(sourceu(d, firstSource(l) + i) * Q(f, firstSource(l) + i) for l in range(nLines) for i in range(sources(l)))
                + sum(entryu(d, m) * even(f, m) for m in range(nEntries)) / (2 * b0 ** 2)) / (side(f) ** 2) ** 2
    def phi(f: Nat) -> Real:
        return sqrt(side(f)) * (u(f, 0) + u((f + 1) % 3, 1) + u((f + 2) % 3, 1) + u((f + 1) % 3, 2) - u((f + 2) % 3, 2))
    def chi(f: Nat) -> Real:
        return (U(f, 0) + U((f + 1) % 3, 1) + U((f + 2) % 3, 1) + U((f + 1) % 3, 2) - U((f + 2) % 3, 2)) / sqrt(side(f))
    return max(w * excess(lower, 15, a + b + 1, phi(0), phi(1), phi(2), chi(0), chi(1), chi(2)) - claim0,
               -w * excess(upper, -1, a + b + 1, phi(0), phi(1), phi(2), chi(0), chi(1), chi(2)) - claim1)

# ---- Symmetric rules on [-1, 1], and their errors for functions that are at most 1 on a disc of radius 1 / q.
nRules = size(6)
def pairs(j: Nat) -> Nat: ...
def order(j: Nat) -> Nat: ...
def firstPair(j: Nat) -> Nat: ...
# The squared node (p = 0) and the weight (p = 1) of a pair of nodes each have a short piece and a small one.
@table(size(7), 4)
def piece(i: Nat, k: Nat) -> Real:
    return number(4, 4 * i + k)
@table(size(7), 2)
def pair(i: Nat, p: Nat) -> Real:
    return piece(i, 2 * p) + piece(i, 2 * p + 1)
def node(j: Nat, i: Nat) -> Real:
    return sqrt(pair(firstPair(j) + i // 2, 0)) if i % 2 == 0 else -sqrt(pair(firstPair(j) + i // 2, 0))
def weight(j: Nat, i: Nat) -> Real:
    return pair(firstPair(j) + i // 2, 1)

# A rule's errors on low powers are needed beyond the working precision.  So weight * node^(2 m) is split into a hint,
# which is short enough for exact sums and products, and a small rest.
def firstHint(i: Nat) -> Nat: ...
def hint(i: Nat, m: Nat) -> Real:
    return number(3, firstHint(i) + m) if firstHint(i) + m < firstHint(i + 1) else 0
@table(size(7), size(11) + 1)
def rest(i: Nat, m: Nat) -> Real:
    return (piece(i, 2) - hint(i, 0) + piece(i, 3) if m == 0
            else piece(i, 0) * hint(i, m - 1) - hint(i, m) + piece(i, 1) * hint(i, m - 1) + pair(i, 0) * rest(i, m - 1))
def moment(j: Nat, m: Nat) -> Real:
    return ((1 - (2 * m + 1) * sum(hint(firstPair(j) + i, m) for i in range(pairs(j)))) / (2 * m + 1) - sum(rest(firstPair(j) + i, m) for i in range(pairs(j)))
            if m <= size(11) else 1 / (2 * m + 1) - sum(pair(firstPair(j) + i, 1) * pair(firstPair(j) + i, 0) ** m for i in range(pairs(j))))
@table(nRules, size(8))
def defect(j: Nat, k: Nat) -> Real:
    return abs(2 * moment(j, k // 2)) if k < order(j) and k % 2 == 0 else 0
def error(j: Nat, q: Real) -> Real:
    return sum(defect(j, k) * q ** k for k in range(order(j))) + (2 + sum(weight(j, i) for i in range(2 * pairs(j)))) * (q ** order(j) / (1 - q))

assert all(abs(node(j, i)) < 1 and 0 < weight(j, i) and 0 < pair(firstPair(j) + i // 2, 0) for j in range(nRules) for i in range(2 * pairs(j)))

# ---- The sides are k + half(k) x, k - half(k) x and 1.  The integral over k is split into panels.
nPanels = size(9)
def kind(p: Nat) -> Nat: ...
def panelRule(p: Nat) -> Nat: ...
def reach(p: Nat) -> Real: ...
def logEdge(p: Nat) -> Real: ...
def edge(p: Nat) -> Real:
    return 1 if p == 0 else 3 / 2 if p == 1 else exp(logEdge(p))
def end(p: Nat, e: Nat) -> Real:
    return edge(e) - 1 / 2 if kind(p) == 0 else log(edge(e) / k0)
@table(nPanels)
def mid(p: Nat) -> Real:
    return sqrt(end(p, p)) * sqrt(end(p, p + 1))
@table(nPanels)
def skew(p: Nat) -> Real:
    return (sqrt(end(p, p + 1)) - sqrt(end(p, p))) / (sqrt(end(p, p + 1)) + sqrt(end(p, p)))
def panelError(p: Nat) -> Real:
    d = min(mid(p), 1 / mid(p)) * ((1 - reach(p)) / (1 + reach(p)))
    bound = (3 / d if end(p, p + 1) <= 1 else 1) * 48 / d ** 12 if kind(p) == 0 else 64 * k0 ** 5
    return bound * (2 * mid(p) / (1 - reach(p)) ** 2 * error(panelRule(p), skew(p) / reach(p)))

assert k0 <= edge(nPanels)
assert all(1 <= edge(p) and panelRule(p) < nRules and 0 < end(p, p) and end(p, p) < end(p, p + 1) and skew(p) < reach(p) and reach(p) < 1
           and (kind(p) != 0 or 1 / 2 <= end(p, p) and (end(p, p + 1) <= 1 or 1 <= end(p, p))) for p in range(nPanels))

# Row i of panel p has its own rule for x.
def rowRule(p: Nat, i: Nat) -> Nat: ...
def rowReach(p: Nat, i: Nat) -> Real: ...
def rowStart(p: Nat, i: Nat) -> Nat: ...
def rowZ(p: Nat, i: Nat) -> Real:
    return mid(p) * ((1 + skew(p) * node(panelRule(p), i)) / (1 - skew(p) * node(panelRule(p), i)))
def rowK(p: Nat, i: Nat) -> Real:
    return rowZ(p, i) + 1 / 2 if kind(p) == 0 else k0 * exp(rowZ(p, i))
def rowWeight(p: Nat, i: Nat) -> Real:
    return weight(panelRule(p), i) * (2 * mid(p) * skew(p) / (1 - skew(p) * node(panelRule(p), i)) ** 2) * (1 if kind(p) == 0 else k0 * exp(rowZ(p, i)))
def half(k: Real) -> Real:
    return min(1 / 2, k - 1)
def rowError(p: Nat, i: Nat) -> Real:
    k = rowK(p, i)
    bound = 64 * k0 ** 5 / k if k0 <= k and rowReach(p, i) <= 1 / 12 else 768 * k ** 4 / (1 - rowReach(p, i)) ** 8
    return bound / 2 * error(rowRule(p, i), half(k) / k / rowReach(p, i))

# The points are also listed in one run, so that all cores share them.
nPoints = size(10)
def pointPanel(n: Nat) -> Nat: ...
def pointRow(n: Nat) -> Nat: ...
def slack(e: Nat, n: Nat) -> Real: ...
def claim(e: Nat, n: Nat) -> Real:
    return slack(e, n) + (number(5, n) if e == 0 else -number(5, n))
def point(p: Nat, i: Nat, n: Nat) -> Real:
    k = rowK(p, i)
    t = half(k) * node(rowRule(p, i), 2 * (n - rowStart(p, i)))
    w = rowWeight(p, i) * weight(rowRule(p, i), 2 * (n - rowStart(p, i))) * (2 * half(k) * ((k + t) * (k - t)))
    return miss(k + t, k - t, w, claim(0, n), claim(1, n))

assert all(1 < rowK(p, i) and 0 < rowWeight(p, i) and rowRule(p, i) < nRules and half(rowK(p, i)) / rowK(p, i) < rowReach(p, i) and rowReach(p, i) < 1
           and all(rowStart(p, i) + j < nPoints and pointPanel(rowStart(p, i) + j) == p and pointRow(rowStart(p, i) + j) == i for j in range(pairs(rowRule(p, i))))
           for p in range(nPanels) for i in range(2 * pairs(panelRule(p))))

totalError = majorant * (sum(panelError(p) for p in range(nPanels)) + 512 * k0 ** 5 * exp(log(k0 / edge(nPanels)) / 8)
                         + sum(rowWeight(p, i) * rowError(p, i) for p in range(nPanels) for i in range(2 * pairs(panelRule(p)))))
assert all(show(sum(claim(e, rowStart(p, i) + j) for p in range(nPanels) for i in range(2 * pairs(panelRule(p))) for j in range(pairs(rowRule(p, i)))))
           + show(totalError) < 0 for e in range(2))
assert all(point(pointPanel(n), pointRow(n), n) <= 0 for n in range(nPoints))
```

The certificate's arrays, by value or by size: limb: 1196645; offset: 90; height: 3014; reach = [0.9518059117060018, 0.9829608166771053, 0.9957402041692763, 0.9957402041692763]; logEdge = [0.0, 0.4054651081081644, 3.2615104687442193, 161.52083753391824, 5644.121460566974]; rowReach: 4 × 464; slack: 2 × 44174; line: 3014; sources: 90; firstSource: 91; slotLine: 6255; sort: 6255; power: 6255; split: 56; input: 6255 × 4; layer: 53; entry: 5463; tailEntry: 4611 × 3; pairs: 109; order: 109; firstPair: 110; kind = [0, 0, 1, 1]; panelRule = [79, 107, 108, 106]; rowRule: 4 × 464; rowStart: 4 × 464; pointPanel: 44174; pointRow: 44174; firstHint: 6249; firstLimb: 284190; firstNumber = [0, 4, 9046, 22879, 215023, 240015, 284189]; size = [90, 3014, 56, 6255, 5463, 4611, 109, 6248, 4256, 4, 44174, 205].

The calls to `show` printed:

```text
[5.035369276686242274204166e-255 +/- 5.77e-261]
[-4.698735015797292577663807e-254 +/- 2.91e-279]
[5.035369276686242274204166e-255 +/- 5.77e-261]
[-3.817717881182412168897089e-254 +/- 2.54e-279]
```

## Proof

Comments that start with `-->` or `/->` are Lean's own output: what is new in the first goal and its hypotheses before the next tactic, apart from very long entries. In them, … is a subterm that hasn't changed since that goal or hypothesis was last shown.

```lean
/-! ## Definitions, and changes of variables -/
noncomputable section
namespace Collapse
open Set Filter Topology Real
open scoped ENNReal
open ENNReal (ofReal)

def e0 : Space := EuclideanSpace.single 0 1
@[simp] lemma norm_e0 : ‖e0‖ = 1 := by simp [e0]

/-- The Coulomb kernel in momentum space. -/
def ker (k : Space) : ℝ := 1 / (2 * π ^ 2 * ‖k‖ ^ 2)
lemma ker_nonneg (k : Space) : 0 ≤ ker k := by unfold ker; /-> ⊢ 0 ≤ 1 / (2 * π ^ 2 * ‖k‖ ^ 2) -/ positivity
@[fun_prop] lemma measurable_ker : Measurable ker := by unfold ker; /-> ⊢ Measurable fun k => 1 / (2 * π ^ 2 * ‖k‖ ^ 2) -/ fun_prop
lemma ker_comm (k l : Space) : ker (k - l) = ker (l - k) := by simp [ker, norm_sub_rev]

def coul (f : Space → ℝ≥0∞) : ℝ≥0∞ := ∫⁻ k, ∫⁻ l, ofReal (ker (l - k)) * (f k * f l)

lemma coul_congr {f g : Space → ℝ≥0∞} (h : f =ᵐ[volume] g) : coul f = coul g :=
  lintegral_congr_ae (h.mono fun k hk => lintegral_congr_ae (h.mono fun l hl => by simp only [hk, hl]))

/-- Functions of the three sides of the triangle of momenta. -/
abbrev Tri (α : Type) := ℝ → ℝ → ℝ → α
def fib {α} (g : Tri α) (k : Space) : α := g ‖k‖ ‖k - e0‖ 1
def Meas3 {α} [MeasurableSpace α] (g : Tri α) : Prop :=
  Measurable fun p : ℝ × ℝ × ℝ => g p.1 p.2.1 p.2.2
lemma Meas3.app {α X} [MeasurableSpace α] [MeasurableSpace X] {g : Tri α} (h : Meas3 g) {a b c : X → ℝ}
    (ha : Measurable a := by fun_prop) (hb : Measurable b := by fun_prop) (hc : Measurable c := by fun_prop) :
    Measurable fun x => g (a x) (b x) (c x) := Measurable.comp h (ha.prodMk (hb.prodMk hc))
lemma Meas3.fib {α} [MeasurableSpace α] {g : Tri α} (h : Meas3 g) : Measurable (fib g) := h.app

def per (k : Space) : ℝ := ‖k‖ + ‖k - e0‖ + 1
lemma per_pos (k : Space) : 0 < per k := by unfold per; /-> ⊢ 0 < ‖k‖ + ‖k - e0‖ + 1 -/ positivity
@[fun_prop] lemma measurable_per : Measurable per := by unfold per; /-> ⊢ Measurable fun k => ‖k‖ + ‖k - e0‖ + 1 -/ fun_prop

/-- Symmetric, and homogeneous of degree -7/2. -/
structure Shape (g : Tri ℝ≥0∞) : Prop where
  meas : Meas3 g
  s12 : ∀ a b c, g a b c = g b a c
  s23 : ∀ a b c, g a b c = g a c b
  hom : ∀ s > 0, ∀ a b c, ofReal (s ^ 7) * g (s ^ 2 * a) (s ^ 2 * b) (s ^ 2 * c) = g a b c

/-- The inequality for the shape of the triangle alone. -/
def ShapeIneq (κ : ℝ) : Prop :=
  ∀ g, Shape g → ofReal κ * (3 * coul (fib g)) ≤ ∫⁻ k, ofReal (per k) * fib g k ^ 2

def kin6 (Φ : Space × Space → ℝ≥0∞) : ℝ≥0∞ := ∫⁻ p, ofReal (‖p.2‖ + ‖p.2 - p.1‖ + ‖p.1‖) * Φ p ^ 2
def pot6 (a b : ℝ) (Φ : Space × Space → ℝ≥0∞) : ℝ≥0∞ :=
  ∫⁻ l, ofReal (ker l) * ∫⁻ p, Φ p * Φ (p + (a • l, b • l))
/-- The inequality in momentum space, at zero total momentum. -/
def MomIneq (κ : ℝ) (Φ : Space × Space → ℝ≥0∞) : Prop :=
  ofReal κ * (pot6 0 1 Φ + pot6 1 0 Φ + pot6 1 1 Φ) ≤ kin6 Φ

lemma subst1 {s t : Set ℝ} (hs : MeasurableSet s) (f f' g : ℝ → ℝ) {F G : ℝ → ℝ≥0∞}
    (hd : ∀ x ∈ s, HasDerivAt f (f' x) x) (h1 : ∀ x ∈ s, f x ∈ t ∧ g (f x) = x)
    (h2 : ∀ y ∈ t, g y ∈ s ∧ f (g y) = y) (h : ∀ x ∈ s, ofReal |f' x| * F (f x) = G x) :
    ∫⁻ y in t, F y = ∫⁻ x in s, G x := by
  have : t = f '' s := Subset.antisymm (fun y hy => ⟨g y, h2 y hy⟩) (by rintro _ ⟨x, hx, rfl⟩; /-> x : ℝ;  hx : x ∈ s  ⊢ f x ∈ t -/ exact (h1 x hx).1)
  rw [this, lintegral_image_eq_lintegral_abs_deriv_mul hs (fun x hx => (hd x hx).hasDerivWithinAt)]
  --> ⊢ ∫⁻ (x : ℝ) in s, ofReal |f' x| * F (f x) = ∫⁻ (x : ℝ) in s, G x
  · exact setLIntegral_congr_fun hs h
  --> ⊢ InjOn f s
  · intro x hx y hy e; /-> x : ℝ;  hx : x ∈ s;  y : ℝ;  hy : y ∈ s;  e : f x = f y  ⊢ x = y -/ rw [← (h1 x hx).2, e, (h1 y hy).2]

lemma scale_Ioi {s : ℝ} (hs : 0 < s) (F : ℝ → ℝ≥0∞) :
    ∫⁻ x in Ioi 0, F x = ∫⁻ x in Ioi 0, ofReal s * F (x * s) := by
  refine subst1 measurableSet_Ioi (· * s) (fun _ => s) (· / s) (fun x _ => hasDerivAt_mul_const s)
    (fun x hx => ⟨mul_pos hx hs, by field_simp⟩) (fun x hx => ⟨div_pos hx hs, by field_simp⟩) ?_
  --> ⊢ ∀ x ∈ Ioi 0, ofReal |s| * F (x * s) = ofReal s * F (x * s)
  simp [abs_of_pos hs]

lemma pull {X} [MeasurableSpace X] {μ : Measure X} (r : ℝ) (f : X → ℝ≥0∞) :
    ∫⁻ x, ofReal r * f x ∂μ = ofReal r * ∫⁻ x, f x ∂μ := lintegral_const_mul' _ _ ENNReal.ofReal_ne_top

lemma scale_haar {E} [NormedAddCommGroup E] [NormedSpace ℝ E] [FiniteDimensional ℝ E] [MeasurableSpace E]
    [BorelSpace E] (μ : Measure E) [μ.IsAddHaarMeasure] {s : ℝ} (hs : 0 < s) (F : E → ℝ≥0∞) :
    ∫⁻ x, F x ∂μ = ofReal (s ^ Module.finrank ℝ E) * ∫⁻ x, F (s • x) ∂μ := by
  have := (MeasurableEquiv.smul₀ s hs.ne' : E ≃ᵐ E).measurableEmbedding.lintegral_map (μ := μ) F
  --> this : ∫⁻ (a : E), F a ∂Measure.map (⇑(MeasurableEquiv.smul₀ s ⋯)) μ = ∫⁻ (a : E), F ((MeasurableEquiv.smul₀ s ⋯) a) ∂μ
  simp only [MeasurableEquiv.coe_smul₀] at this
  --> this : ∫⁻ (a : E), F a ∂Measure.map (fun x => s • x) μ = ∫⁻ (a : E), F (s • a) ∂μ
  rw [← this, Measure.map_addHaar_smul μ hs.ne', lintegral_smul_measure, smul_eq_mul, ← mul_assoc,
    ← ENNReal.ofReal_mul (by positivity), abs_of_pos (by positivity), mul_inv_cancel₀ (by positivity)]
  --> ⊢ ∫⁻ (x : E), F x ∂μ = ofReal 1 * ∫⁻ (a : E), F a ∂μ
  simp

lemma scale3 {s : ℝ} (hs : 0 < s) (F : Space → ℝ≥0∞) : ∫⁻ x, F x = ofReal (s ^ 3) * ∫⁻ x, F (s • x) := by
  simpa using scale_haar volume hs F

lemma rot3 (R : Space ≃ₗᵢ[ℝ] Space) (F : Space → ℝ≥0∞) : ∫⁻ x, F x = ∫⁻ x, F (R x) :=
  (R.measurePreserving.lintegral_comp_emb R.toHomeomorph.measurableEmbedding F).symm

lemma exists_rot (v : Space) : ∃ R : Space ≃ₗᵢ[ℝ] Space, R (‖v‖ • e0) = v :=
  ⟨_, Submodule.reflection_sub (by simp [norm_smul])⟩

lemma ae_ne3 (c : Space) : ∀ᵐ k : Space, k ≠ c := Measure.ae_ne volume c

lemma ftc_Ioi {g g' : ℝ → ℝ} {a l : ℝ} (hd : ∀ x ∈ Ici a, HasDerivAt g (g' x) x)
    (hp : ∀ x ∈ Ioi a, 0 ≤ g' x) (hg : Tendsto g atTop (𝓝 l)) :
    ∫⁻ x in Ioi a, ofReal (g' x) = ofReal (l - g a) := by
  rw [← integral_Ioi_of_hasDerivAt_of_nonneg' hd hp hg, ofReal_integral_eq_lintegral_ofReal
    (integrableOn_Ioi_deriv_of_nonneg' hd hp hg) (ae_restrict_of_forall_mem measurableSet_Ioi hp)]

lemma ftc_Ioo {g g' : ℝ → ℝ} {a b : ℝ} (hab : a ≤ b) (hd : ∀ x, HasDerivAt g (g' x) x)
    (hp : ∀ x ∈ Ioo a b, 0 ≤ g' x) : ∫⁻ x in Ioo a b, ofReal (g' x) = ofReal (g b - g a) := by
  have hi := intervalIntegral.integrableOn_deriv_of_nonneg (fun x _ => (hd x).continuousAt.continuousWithinAt)
    (fun x _ => hd x) hp
  --> hi : IntegrableOn g' (Ioc a b) volume
  rw [← intervalIntegral.integral_eq_sub_of_hasDerivAt (fun x _ => hd x)
    ((intervalIntegrable_iff_integrableOn_Ioc_of_le hab).2 hi), intervalIntegral.integral_of_le hab,
    integral_Ioc_eq_integral_Ioo, ofReal_integral_eq_lintegral_ofReal (hi.mono_set Ioo_subset_Ioc_self)
    (ae_restrict_of_forall_mem measurableSet_Ioo hp)]

lemma norm3 (k : Space) : ‖k‖ = √(k 0 ^ 2 + (k 1 ^ 2 + k 2 ^ 2)) := by
  simp [EuclideanSpace.norm_eq, Fin.sum_univ_three, add_assoc]

lemma plane (z : ℝ) {G : ℝ → ℝ≥0∞} (hG : Measurable G) :
    ∫⁻ p : ℝ × ℝ, G √(z ^ 2 + (p.1 ^ 2 + p.2 ^ 2)) = ∫⁻ a in Ioi |z|, ofReal (2 * π * a) * G a := …  -- left out, as it's proved elsewhere

lemma cylinder {G : ℝ → ℝ → ℝ≥0∞} (hG : Measurable fun p : ℝ × ℝ => G p.1 p.2) :
    ∫⁻ k : Space, G (k 0) ‖k‖ = ∫⁻ a in Ioi 0, ∫⁻ z in Ioo (-a) a, ofReal (2 * π * a) * G z a := by
  have hm : MeasurePreserving (fun k : Space => (k 0, k 1, k 2)) volume (volume.prod volume) :=
    (((MeasurePreserving.id volume).prod (volume_preserving_finTwoArrow ℝ)).comp
      (volume_preserving_piFinSuccAbove (fun _ : Fin 3 => ℝ) 0)).comp (PiLp.volume_preserving_ofLp (Fin 3))
  have hF : Measurable fun p : ℝ × ℝ × ℝ => G p.1 √(p.1 ^ 2 + (p.2.1 ^ 2 + p.2.2 ^ 2)) :=
    hG.comp (f := fun p : ℝ × ℝ × ℝ => (p.1, _)) (by fun_prop)
  simp only [norm3]
  --> ⊢ ∫⁻ (k : Space), G (k.ofLp 0) √(k.ofLp 0 ^ 2 + (k.ofLp 1 ^ 2 + k.ofLp 2 ^ 2)) = …
  refine (hm.lintegral_comp hF).trans ?_
  --> ⊢ ∫⁻ (b : (fun x => ℝ) 0 × (fun x => ℝ) 1 × (fun x => ℝ) 2), G b.1 √(b.1 ^ 2 + (b.2.1 ^ 2 + b.2.2 ^ 2)) ∂volume.prod volume = …
  rw [lintegral_prod _ hF.aemeasurable]
  --> ⊢ ∫⁻ (x : ℝ), ∫⁻ (y : ℝ × ℝ), G (x, y).1 √((x, y).1 ^ 2 + ((x, y).2.1 ^ 2 + (x, y).2.2 ^ 2)) ∂volume ∂volume = …
  calc _ = ∫⁻ z, ∫⁻ a in Ioi 0, if |z| < a then ofReal (2 * π * a) * G z a else 0 := by
        refine lintegral_congr fun z => (plane z (hG.comp measurable_prodMk_left)).trans ?_
        --> z : ℝ  ⊢ ∫⁻ (a : ℝ) in Ioi |z|, ofReal (2 * π * a) * ((fun p => G p.1 p.2) ∘ Prod.mk z) a = …
        rw [← inter_eq_left.2 (Ioi_subset_Ioi (abs_nonneg z)), ← setLIntegral_indicator measurableSet_Ioi]
        --> ⊢ ∫⁻ (a : ℝ) in Ioi 0, (Ioi |z|).indicator (fun a => …) a = …
        rfl
    _ = _ := by
        rw [lintegral_lintegral_swap]
        --> ⊢ (∫⁻ (y : ℝ) in Ioi 0, ∫⁻ (x : ℝ), if |x| < y then ofReal (2 * π * y) * G x y else 0) = …
        · simp only [← lintegral_indicator measurableSet_Ioo, indicator_apply, abs_lt, mem_Ioo]
        --> ⊢ AEMeasurable (Function.uncurry fun z a => …) (volume.prod (volume.restrict (Ioi 0)))
        · exact (Measurable.ite (measurableSet_lt (by fun_prop) (by fun_prop))
            (Measurable.mul (by fun_prop) hG) measurable_const).aemeasurable

lemma radial {G : ℝ → ℝ≥0∞} (hG : Measurable G) :
    ∫⁻ k : Space, G ‖k‖ = ofReal (4 * π) * ∫⁻ a in Ioi 0, ofReal (a ^ 2) * G a := by
  rw [cylinder (G := fun _ a => G a) (by fun_prop), ← pull]
  refine setLIntegral_congr_fun measurableSet_Ioi fun a (ha : 0 < a) => ?_
  simp only [setLIntegral_const, volume_Ioo]
  rw [mul_right_comm, ← mul_assoc, ← ENNReal.ofReal_mul (by positivity), ← ENNReal.ofReal_mul (by positivity)]
  congr 2; ring

lemma bipolar {F : ℝ → ℝ → ℝ≥0∞} (hF : Measurable fun p : ℝ × ℝ => F p.1 p.2) {v : Space} {d : ℝ}
    (hv : ‖v‖ = d) (hd : 0 < d) :
    ∫⁻ k, F ‖k‖ ‖k - v‖ = ∫⁻ a in Ioi 0, ∫⁻ b in Ioo |a - d| (a + d), ofReal (2 * π * a * b / d) * F a b := by
  obtain ⟨R, hR⟩ := exists_rot v
  --> R : Space ≃ₗᵢ[ℝ] Space;  hR : R (‖v‖ • e0) = v
  have e : ∀ k : Space, ‖R k - v‖ = √(‖k‖ ^ 2 + d ^ 2 - 2 * d * k 0) := fun k => by
    --> k : Space  ⊢ ‖R k - v‖ = √(‖k‖ ^ 2 + d ^ 2 - 2 * d * k.ofLp 0)
    rw [← hR, ← map_sub, R.norm_map, hv, ← sqrt_sq (norm_nonneg _), norm_sub_sq_real]
    --> ⊢ √(‖k‖ ^ 2 - 2 * inner ℝ k (d • e0) + ‖d • e0‖ ^ 2) = √(‖k‖ ^ 2 + d ^ 2 - 2 * d * k.ofLp 0)
    congr 1
    --> ⊢ ‖k‖ ^ 2 - 2 * inner ℝ k (d • e0) + ‖d • e0‖ ^ 2 = ‖k‖ ^ 2 + d ^ 2 - 2 * d * k.ofLp 0
    simp [norm_smul, inner_smul_right, e0, EuclideanSpace.inner_single_right]; /-> ⊢ ‖k‖ ^ 2 - 2 * (d * k.ofLp 0) + d ^ 2 = ‖k‖ ^ 2 + d ^ 2 - 2 * d * k.ofLp 0 -/ ring
  rw [rot3 R]
  --> ⊢ ∫⁻ (x : Space), F ‖R x‖ ‖R x - v‖ = …
  simp only [e, R.norm_map]
  --> ⊢ ∫⁻ (x : Space), F ‖x‖ √(‖x‖ ^ 2 + d ^ 2 - 2 * d * x.ofLp 0) = …
  rw [cylinder (G := fun z a => F a √(a ^ 2 + d ^ 2 - 2 * d * z))
    (hF.comp (f := fun p : ℝ × ℝ => (p.2, _)) (by fun_prop))]
  --> ⊢ ∫⁻ (a : ℝ) in Ioi 0, ∫⁻ (z : ℝ) in Ioo (-a) a, ofReal (2 * π * a) * F a √(a ^ 2 + d ^ 2 - 2 * d * z) = …
  refine setLIntegral_congr_fun measurableSet_Ioi fun a (ha : 0 < a) => ?_
  --> a : ℝ;  ha : 0 < a
  --> ⊢ ∫⁻ (z : ℝ) in Ioo (-a) a, ofReal (2 * π * a) * F a √(a ^ 2 + d ^ 2 - 2 * d * z) = ∫⁻ (b : ℝ) in Ioo |a - d| (a + d), ofReal (2 * π * a * b / d) * F a b
  have inv : ∀ b, 0 < b → √(a ^ 2 + d ^ 2 - 2 * d * ((a ^ 2 + d ^ 2 - b ^ 2) / (2 * d))) = b := fun b hb => by
    --> b : ℝ;  hb : 0 < b  ⊢ √(a ^ 2 + d ^ 2 - 2 * d * ((a ^ 2 + d ^ 2 - b ^ 2) / (2 * d))) = b
    rw [mul_div_cancel₀ _ (by positivity)]; /-> ⊢ √(a ^ 2 + d ^ 2 - (a ^ 2 + d ^ 2 - b ^ 2)) = b -/ simp [hb.le]
  refine subst1 measurableSet_Ioo (fun b => (a ^ 2 + d ^ 2 - b ^ 2) / (2 * d)) (fun b => -(b / d))
    (fun z => √(a ^ 2 + d ^ 2 - 2 * d * z)) (fun b _ => ?_) (fun b ⟨h1, h2⟩ => ?_) (fun z ⟨h1, h2⟩ => ?_)
    (fun b ⟨h1, h2⟩ => ?_)
  --> b : ℝ;  x✝ : b ∈ Ioo |a - d| (a + d)
  --> ⊢ HasDerivAt (fun b => (a ^ 2 + d ^ 2 - b ^ 2) / (2 * d)) (-(b / d)) b
  · exact (((hasDerivAt_pow 2 b).const_sub _).div_const _).congr_deriv (by simp; /-> ⊢ -(2 * b) / (2 * d) = -(b / d) -/ field_simp)
  --> b : ℝ;  x✝ : b ∈ Ioo |a - d| (a + d);  h1 : |a - d| < b;  h2 : b < a + d
  --> ⊢ (a ^ 2 + d ^ 2 - b ^ 2) / (2 * d) ∈ Ioo (-a) a ∧ √(a ^ 2 + d ^ 2 - 2 * d * ((a ^ 2 + d ^ 2 - b ^ 2) / (2 * d))) = b
  · have hb := (abs_nonneg _).trans_lt h1
    --> hb : 0 < b
    refine ⟨⟨?_, ?_⟩, inv b hb⟩
    --> ⊢ -a < (a ^ 2 + d ^ 2 - b ^ 2) / (2 * d)
    · rw [lt_div_iff₀ (by positivity)]; /-> ⊢ -a * (2 * d) < a ^ 2 + d ^ 2 - b ^ 2 -/ nlinarith
    --> ⊢ (a ^ 2 + d ^ 2 - b ^ 2) / (2 * d) < a
    · rw [div_lt_iff₀ (by positivity)]; /-> ⊢ a ^ 2 + d ^ 2 - b ^ 2 < a * (2 * d) -/ nlinarith [sq_abs (a - d), abs_nonneg (a - d)]
  --> z : ℝ;  x✝ : z ∈ Ioo (-a) a;  h1 : -a < z;  h2 : z < a
  --> ⊢ √(a ^ 2 + d ^ 2 - 2 * d * z) ∈ Ioo |a - d| (a + d) ∧ (a ^ 2 + d ^ 2 - √(a ^ 2 + d ^ 2 - 2 * d * z) ^ 2) / (2 * d) = z
  · refine ⟨⟨lt_sqrt_of_sq_lt (by rw [sq_abs]; nlinarith), (sqrt_lt' (by positivity)).2 (by nlinarith)⟩, ?_⟩
    --> ⊢ (a ^ 2 + d ^ 2 - √(a ^ 2 + d ^ 2 - 2 * d * z) ^ 2) / (2 * d) = z
    rw [sq_sqrt (by nlinarith [sq_nonneg (a - d)])]; field_simp; /-> ⊢ a ^ 2 + d ^ 2 - (a ^ 2 + d ^ 2 - d * 2 * z) = d * 2 * z -/ ring
  --> b : ℝ;  x✝ : b ∈ Ioo |a - d| (a + d);  h1 : |a - d| < b;  h2 : b < a + d
  --> ⊢ ofReal |(-(b / d))| * (ofReal (2 * π * a) * F a √(a ^ 2 + d ^ 2 - 2 * d * ((a ^ 2 + d ^ 2 - b ^ 2) / (2 * d)))) = ofReal (2 * π * a * b / d) * F a b
  · have hb := (abs_nonneg _).trans_lt h1
    --> hb : 0 < b
    rw [inv b hb, ← mul_assoc, ← ENNReal.ofReal_mul (abs_nonneg _), abs_neg, abs_of_pos (by positivity)]
    --> ⊢ ofReal (b / d * (2 * π * a)) * F a b = ofReal (2 * π * a * b / d) * F a b
    congr 2; /-> ⊢ b / d * (2 * π * a) = 2 * π * a * b / d -/ ring

/-- The square root in `ℝ≥0∞`. -/
def rt (x : ℝ≥0∞) : ℝ≥0∞ := x ^ (2⁻¹ : ℝ)
@[simp] lemma rt_sq (x : ℝ≥0∞) : rt x ^ 2 = x := by simpa [rt] using ENNReal.rpow_inv_natCast_pow two_ne_zero x
@[simp] lemma sq_rt (x : ℝ≥0∞) : rt (x ^ 2) = x := by simpa [rt] using ENNReal.pow_rpow_inv_natCast two_ne_zero x
lemma rt_mul (x y : ℝ≥0∞) : rt (x * y) = rt x * rt y := ENNReal.mul_rpow_of_nonneg _ _ (by norm_num)
@[fun_prop] lemma measurable_rt : Measurable rt := by unfold rt; /-> ⊢ Measurable fun x => x ^ 2⁻¹ -/ fun_prop

lemma cauchy {X} [MeasurableSpace X] {μ : Measure X} {f g : X → ℝ≥0∞} (hf : Measurable f) (hg : Measurable g) :
    ∫⁻ x, f x * g x ∂μ ≤ rt (∫⁻ x, f x ^ 2 ∂μ) * rt (∫⁻ x, g x ^ 2 ∂μ) := by
  simpa [rt] using ENNReal.lintegral_mul_le_Lp_mul_Lq μ Real.HolderConjugate.two_two hf.aemeasurable hg.aemeasurable

end Collapse
end

/-! ## Integrals over shapes, as integrals over ordered triangles -/
noncomputable section
namespace Collapse
open Set Filter Topology Real
open scoped ENNReal
open ENNReal (ofReal)

def sym {α} [Add α] (F : Tri α) : Tri α := fun a b c => F a b c + F b a c + F a c b + F c a b + F b c a + F c b a

structure Dens (F : Tri ℝ≥0∞) : Prop where
  meas : Meas3 F
  hom : ∀ s > 0, ∀ a b c, ofReal (s ^ 6) * F (s * a) (s * b) (s * c) = F a b c

def chart (F : Tri ℝ≥0∞) : ℝ≥0∞ := ∫⁻ b in Ioi 0, ∫⁻ a in Ioi 0, ofReal (2 * π * a * b) * F a b 1

lemma Dens.m {F} (h : Dens F) : Measurable fun p : ℝ × ℝ => ofReal (2 * π * p.2 * p.1) * F p.2 p.1 1 :=
  Measurable.mul (by fun_prop) h.meas.app

lemma Dens.s12 {F} (h : Dens F) : Dens (fun a b c => F b a c) ∧ chart (fun a b c => F b a c) = chart F := by
  refine ⟨⟨h.meas.app, fun s hs a b c => h.hom s hs _ _ _⟩, ?_⟩
  --> ⊢ (chart fun a b c => F b a c) = chart F
  unfold chart
  --> ⊢ ∫⁻ (b : ℝ) (a : ℝ) in Ioi 0, ofReal (2 * π * a * b) * (fun a b c => F b a c) a b 1 = ∫⁻ (b : ℝ) (a : ℝ) in Ioi 0, ofReal (2 * π * a * b) * F a b 1
  rw [lintegral_lintegral_swap (f := fun b a => ofReal (2 * π * a * b) * F a b 1) h.m.aemeasurable]
  --> ⊢ … = ∫⁻ (y : ℝ) in Ioi 0, ∫⁻ (x : ℝ) in Ioi 0, ofReal (2 * π * y * x) * F y x 1 ∂volume ∂volume
  simp only [mul_right_comm (2 * π)]

lemma Dens.s23 {F} (h : Dens F) : Dens (fun a b c => F a c b) ∧ chart (fun a b c => F a c b) = chart F := by
  refine ⟨⟨h.meas.app, fun s hs a b c => h.hom s hs _ _ _⟩, ?_⟩
  --> ⊢ (chart fun a b c => F a c b) = chart F
  refine subst1 measurableSet_Ioi (·⁻¹) (fun b => -(b ^ 2)⁻¹) (·⁻¹) (fun b hb => hasDerivAt_inv (ne_of_gt hb))
    (by simp) (by simp) fun b (hb : 0 < b) => ?_
  --> b : ℝ;  hb : 0 < b
  --> ⊢ ofReal |(-(b ^ 2)⁻¹)| * ∫⁻ (a : ℝ) in Ioi 0, ofReal (2 * π * a * b⁻¹) * (fun a b c => F a c b) a b⁻¹ 1 = ∫⁻ (a : ℝ) in Ioi 0, ofReal (2 * π * a * b) * F a b 1
  rw [scale_Ioi (inv_pos.2 hb), ← pull]
  --> ⊢ ∫⁻ (x : ℝ) in Ioi 0, ofReal |(-(b ^ 2)⁻¹)| * (ofReal b⁻¹ * (ofReal (2 * π * (x * b⁻¹) * b⁻¹) * (fun a b c => F a c b) (x * b⁻¹) b⁻¹ 1)) = …
  refine setLIntegral_congr_fun measurableSet_Ioi fun a (ha : 0 < a) => ?_
  --> a : ℝ;  ha : 0 < a
  --> ⊢ ofReal |(-(b ^ 2)⁻¹)| * (ofReal b⁻¹ * (ofReal (2 * π * (a * b⁻¹) * b⁻¹) * (fun a b c => F a c b) (a * b⁻¹) b⁻¹ 1)) = ofReal (2 * π * a * b) * F a b 1
  beta_reduce
  --> ⊢ ofReal |(-(b ^ 2)⁻¹)| * (ofReal b⁻¹ * (ofReal (2 * π * (a * b⁻¹) * b⁻¹) * F (a * b⁻¹) 1 b⁻¹)) = ofReal (2 * π * a * b) * F a b 1
  rw [← h.hom b hb, show b * (a * b⁻¹) = a by field_simp, mul_inv_cancel₀ hb.ne', mul_one, abs_neg,
    abs_of_pos (by positivity)]
  --> ⊢ ofReal (b ^ 2)⁻¹ * (ofReal b⁻¹ * (ofReal (2 * π * (a * b⁻¹) * b⁻¹) * (ofReal (b ^ 6) * F a b 1))) = ofReal (2 * π * a * b) * F a b 1
  simp (disch := positivity) only [← mul_assoc, ← ENNReal.ofReal_mul]
  --> ⊢ ofReal ((b ^ 2)⁻¹ * b⁻¹ * 2 * π * a * b⁻¹ * b⁻¹ * b ^ 6) * F a b 1 = ofReal (2 * π * a * b) * F a b 1
  congr 2; /-> ⊢ (b ^ 2)⁻¹ * b⁻¹ * 2 * π * a * b⁻¹ * b⁻¹ * b ^ 6 = 2 * π * a * b -/ field_simp

lemma Dens.add {F G x y} (h : Dens F ∧ chart F = x) (g : Dens G ∧ chart G = y) :
    Dens (fun a b c => F a b c + G a b c) ∧ chart (fun a b c => F a b c + G a b c) = x + y := by
  obtain ⟨h, rfl⟩ := h
  --> h : Dens F
  --> ⊢ (Dens fun a b c => F a b c + G a b c) ∧ (chart fun a b c => F a b c + G a b c) = chart F + y
  obtain ⟨g, rfl⟩ := g
  --> g : Dens G
  --> ⊢ (Dens fun a b c => F a b c + G a b c) ∧ (chart fun a b c => F a b c + G a b c) = chart F + chart G
  refine ⟨⟨Measurable.add h.meas g.meas, fun s hs a b c => by rw [mul_add, h.hom s hs, g.hom s hs]⟩, ?_⟩
  --> ⊢ (chart fun a b c => F a b c + G a b c) = chart F + chart G
  unfold chart
  --> ⊢ ∫⁻ (b : ℝ) (a : ℝ) in Ioi 0, ofReal (2 * π * a * b) * (fun a b c => F a b c + G a b c) a b 1 = (∫⁻ (b : ℝ) (a : ℝ) in Ioi 0, ofReal (2 * π * a * b) * F a b 1) + ∫⁻ (b : ℝ) (a : ℝ) in Ioi 0, ofReal (2 * π * a * b) * G a b 1
  rw [← lintegral_add_left h.m.lintegral_prod_right']
  --> ⊢ … = ∫⁻ (a : ℝ) in Ioi 0, ∫⁻ (y : ℝ) in Ioi 0, ofReal (2 * π * (a, y).2 * (a, y).1) * F (a, y).2 (a, y).1 1 ∂volume + ∫⁻ (a_1 : ℝ) in Ioi 0, ofReal (2 * π * a_1 * a) * G a_1 a 1 ∂volume
  refine lintegral_congr fun b => ?_
  --> b : ℝ
  --> ⊢ ∫⁻ (a : ℝ) in Ioi 0, … = ∫⁻ (y : ℝ) in Ioi 0, ofReal (2 * π * (b, y).2 * (b, y).1) * F (b, y).2 (b, y).1 1 ∂volume + ∫⁻ (a : ℝ) in Ioi 0, ofReal (2 * π * a * b) * G a b 1
  simp only [mul_add]
  --> ⊢ ∫⁻ (a : ℝ) in Ioi 0, ofReal (2 * π * a * b) * F a b 1 + ofReal (2 * π * a * b) * G a b 1 = ∫⁻ (y : ℝ) in Ioi 0, ofReal (2 * π * y * b) * F y b 1 ∂volume + …
  exact lintegral_add_left (h.m.comp measurable_prodMk_left) _

lemma Dens.sym {F} (h : Dens F) : Dens (sym F) ∧ chart (sym F) = 6 * chart F := by
  have a {G} (g : Dens G ∧ chart G = chart F) := And.intro g.1.s12.1 (g.1.s12.2.trans g.2)
  --> a : ∀ {G : Tri ℝ≥0∞}, Dens G ∧ chart G = chart F → (Dens fun a b c => G b a c) ∧ (chart fun a b c => G b a c) = chart F
  have b {G} (g : Dens G ∧ chart G = chart F) := And.intro g.1.s23.1 (g.1.s23.2.trans g.2)
  --> b : ∀ {G : Tri ℝ≥0∞}, Dens G ∧ chart G = chart F → (Dens fun a b c => G a c b) ∧ (chart fun a b c => G a c b) = chart F
  have i : Dens F ∧ chart F = chart F := ⟨h, rfl⟩
  have := Dens.add (Dens.add (Dens.add (Dens.add (Dens.add i (a i)) (b i)) (b (a i))) (a (b i))) (a (b (a i)))
  --> this : (Dens fun a b c => F a b c + F b a c + F a c b + F c a b + F b c a + F c b a) ∧ (chart fun a b c => F a b c + F b a c + F a c b + F c a b + F b c a + F c b a) = chart F + chart F + chart F + chart F + chart F + chart F
  exact ⟨this.1, this.2.trans (by ring)⟩

def ord : Tri ℝ≥0∞ := fun a b c => if c < b ∧ b < a ∧ a < b + c then 1 else 0
lemma ord_meas : Meas3 ord := Measurable.ite (by measurability) measurable_const measurable_const

/-- The sides are `k + h x`, `k - h x` and `1`, where `k > 1`, `0 < x < 1` and `h = half k`. -/
def square : Measure (ℝ × ℝ) := (volume.restrict (Ioi 1)).prod (volume.restrict (Ioo 0 1))
def half (k : ℝ) : ℝ := min (1 / 2) (k - 1)
def sa (p : ℝ × ℝ) : ℝ := p.1 + half p.1 * p.2
def sb (p : ℝ × ℝ) : ℝ := p.1 - half p.1 * p.2
def jac (p : ℝ × ℝ) : ℝ := 2 * half p.1 * (sa p * sb p)
@[fun_prop] lemma measurable_sa : Measurable sa := by unfold sa half; /-> ⊢ Measurable fun p => p.1 + min (1 / 2) (p.1 - 1) * p.2 -/ fun_prop
@[fun_prop] lemma measurable_sb : Measurable sb := by unfold sb half; /-> ⊢ Measurable fun p => p.1 - min (1 / 2) (p.1 - 1) * p.2 -/ fun_prop
@[fun_prop] lemma measurable_jac : Measurable jac := by unfold jac half; /-> ⊢ Measurable fun p => 2 * min (1 / 2) (p.1 - 1) * (sa p * sb p) -/ fun_prop
lemma half_spec {k : ℝ} (h : 1 < k) : 0 < half k ∧ half k ≤ 1 / 2 ∧ half k ≤ k - 1 :=
  ⟨lt_min (by norm_num) (by linarith), min_le_left _ _, min_le_right _ _⟩

lemma mem_square : ∀ᵐ p ∂square, 1 < p.1 ∧ 0 < p.2 ∧ p.2 < 1 := by
  rw [square, Measure.prod_restrict]
  --> ⊢ ∀ᵐ (p : ℝ × ℝ) ∂(volume.prod volume).restrict (Ioi 1 ×ˢ Ioo 0 1), 1 < p.1 ∧ 0 < p.2 ∧ p.2 < 1
  exact ae_restrict_mem (measurableSet_Ioi.prod measurableSet_Ioo)

lemma ae_square : ∀ᵐ p ∂square, 0 < jac p ∧ 1 < sb p ∧ sb p < sa p ∧ sa p < sb p + 1 := by
  filter_upwards [mem_square] with p ⟨h, h0, h1⟩
  --> p : ℝ × ℝ;  h : 1 < p.1;  h0 : 0 < p.2;  h1 : p.2 < 1
  obtain ⟨a, b, c⟩ := half_spec h
  --> a : 0 < half p.1;  b : half p.1 ≤ 1 / 2;  c : half p.1 ≤ p.1 - 1
  have := mul_pos a h0; have := mul_lt_of_lt_one_right a h1
  --> this✝ : 0 < half p.1 * p.2;  this : half p.1 * p.2 < half p.1
  unfold jac sa sb
  --> ⊢ 0 < 2 * half p.1 * ((p.1 + half p.1 * p.2) * (p.1 - half p.1 * p.2)) ∧ 1 < p.1 - half p.1 * p.2 ∧ p.1 - half p.1 * p.2 < p.1 + half p.1 * p.2 ∧ p.1 + half p.1 * p.2 < p.1 - half p.1 * p.2 + 1
  exact ⟨mul_pos (by linarith) (mul_pos (by linarith) (by linarith)), by linarith, by linarith, by linarith⟩

lemma to_square {G : ℝ × ℝ → ℝ≥0∞} (hG : Measurable G) : ∫⁻ b in Ioi 0, ∫⁻ a in Ioi 0, G (a, b) * ord a b 1 =
    ∫⁻ p, ofReal (2 * half p.1) * G (sa p, sb p) ∂square := by
  have full {f : ℝ → ℝ≥0∞} {s : Set ℝ} (h : ∀ x ∉ s, f x = 0) : ∫⁻ x in s, f x = ∫⁻ x, f x :=
    setLIntegral_eq_of_support_subset fun x hx => by_contra fun n => hx (h x n)
  have z {a b : ℝ} (h : 1 < b → b < a → a < b + 1 → False) : G (a, b) * ord a b 1 = 0 := by
    rw [ord, if_neg fun e => h e.1 e.2.1 e.2.2, mul_zero]
  calc _ = ∫⁻ b, ∫⁻ d, G (d + b, b) * ord (d + b) b 1 := by
        rw [full fun b hb => (lintegral_congr fun a => z fun _ _ _ => hb (mem_Ioi.2 (by linarith))).trans lintegral_zero]
        --> ⊢ ∫⁻ (x : ℝ), ∫⁻ (a : ℝ) in Ioi 0, G (a, x) * ord a x 1 ∂volume = …
        refine lintegral_congr fun b => ?_
        --> b : ℝ
        --> ⊢ ∫⁻ (a : ℝ) in Ioi 0, G (a, b) * ord a b 1 ∂volume = ∫⁻ (d : ℝ), G (d + b, b) * ord (d + b) b 1
        rw [full fun a ha => z fun _ _ _ => ha (mem_Ioi.2 (by linarith)), ← lintegral_add_right_eq_self _ b]
    _ = ∫⁻ d, ∫⁻ b, G (d + b, b) * ord (d + b) b 1 :=
        lintegral_lintegral_swap (Measurable.aemeasurable (by exact Measurable.mul (by fun_prop) ord_meas.app))
    _ = ∫⁻ d, ∫⁻ k, G (d + (k - d / 2), k - d / 2) * ord (d + (k - d / 2)) (k - d / 2) 1 :=
        lintegral_congr fun d => (lintegral_sub_right_eq_self _ (d / 2)).symm
    _ = ∫⁻ k, ∫⁻ d, G (d + (k - d / 2), k - d / 2) * ord (d + (k - d / 2)) (k - d / 2) 1 :=
        lintegral_lintegral_swap (Measurable.aemeasurable (by exact Measurable.mul (by fun_prop) ord_meas.app))
    _ = _ := by
        rw [square, lintegral_prod _ (by unfold half; fun_prop), ← full (s := Ioi 1) fun k hk =>
          (lintegral_congr fun a => z fun _ _ _ => hk (mem_Ioi.2 (by linarith))).trans lintegral_zero]
        --> ⊢ ∫⁻ (x : ℝ) in Ioi 1, ∫⁻ (a : ℝ), G (a + (x - a / 2), x - a / 2) * ord (a + (x - a / 2)) (x - a / 2) 1 ∂volume = ∫⁻ (x : ℝ) in Ioi 1, ∫⁻ (y : ℝ) in Ioo 0 1, ofReal (2 * half (x, y).1) * G (sa (x, y), sb (x, y)) ∂volume
        refine setLIntegral_congr_fun measurableSet_Ioi fun k hk => ?_
        --> k : ℝ;  hk : k ∈ Ioi 1
        --> ⊢ ∫⁻ (a : ℝ), G (a + (k - a / 2), k - a / 2) * ord (a + (k - a / 2)) (k - a / 2) 1 ∂volume = ∫⁻ (y : ℝ) in Ioo 0 1, ofReal (2 * half (k, y).1) * G (sa (k, y), sb (k, y)) ∂volume
        obtain ⟨h0, h1, h2⟩ := half_spec hk
        --> h0 : 0 < half k;  h1 : half k ≤ 1 / 2;  h2 : half k ≤ k - 1
        rw [← full (s := Ioo 0 (2 * half k)) fun d hd => z fun _ _ _ => hd ⟨by linarith, by
          --> d : ℝ;  hd : d ∉ Ioo 0 (2 * half k);  x✝² : 1 < k - d / 2;  x✝¹ : k - d / 2 < d + (k - d / 2)
          --> x✝ : d + (k - d / 2) < k - d / 2 + 1  ⊢ d < 2 * half k
          linarith [show d / 2 < half k from lt_min (by linarith) (by linarith)]⟩]
        --> ⊢ ∫⁻ (x : ℝ) in Ioo 0 (2 * half k), G (x + (k - x / 2), k - x / 2) * ord (x + (k - x / 2)) (k - x / 2) 1 = …
        refine subst1 measurableSet_Ioo (· * (2 * half k)) (fun _ => 2 * half k) (· / (2 * half k))
          (fun t _ => hasDerivAt_mul_const _) (fun t ⟨_, _⟩ => ⟨⟨by positivity, by nlinarith⟩, by field_simp⟩)
          (fun a ⟨_, h⟩ => ⟨⟨by positivity, (div_lt_one (by positivity)).2 h⟩, by field_simp⟩) fun t ⟨_, _⟩ => ?_
        --> t : ℝ;  x✝ : t ∈ Ioo 0 1;  left✝ : 0 < t;  right✝ : t < 1
        --> ⊢ ofReal |2 * half k| * (G (t * (2 * half k) + (k - t * (2 * half k) / 2), k - t * (2 * half k) / 2) * ord (t * (2 * half k) + (k - t * (2 * half k) / 2)) (k - t * (2 * half k) / 2) 1) = ofReal (2 * half (k, t).1) * G (sa (k, t), sb (k, t))
        rw [abs_of_pos (by positivity), ord, if_pos ⟨by nlinarith, by nlinarith, by nlinarith⟩, mul_one, sa, sb]
        --> ⊢ ofReal (2 * half k) * … = ofReal (2 * half (k, t).1) * G ((k, t).1 + half (k, t).1 * (k, t).2, (k, t).1 - half (k, t).1 * (k, t).2)
        congr 3 <;> ring

lemma sym_ord {a b : ℝ} (ha : 0 < a) (hb : 0 < b) (h1 : a ≠ 1) (h2 : b ≠ 1) (h3 : b ≠ a) :
    sym ord a b 1 = if b ∈ Ioo |a - 1| (a + 1) then 1 else 0 := by
  simp only [sym, ord, mem_Ioo, abs_lt]
  --> ⊢ ((((((if 1 < b ∧ b < a ∧ a < b + 1 then 1 else 0) + if 1 < a ∧ a < b ∧ b < a + 1 then 1 else 0) + if b < 1 ∧ 1 < a ∧ a < 1 + b then 1 else 0) + if b < a ∧ a < 1 ∧ 1 < a + b then 1 else 0) + if a < 1 ∧ 1 < b ∧ b < 1 + a then 1 else 0) + if a < b ∧ b < 1 ∧ 1 < b + a then 1 else 0) = if (-b < a - 1 ∧ a - 1 < b) ∧ b < a + 1 then 1 else 0
  rcases h1.lt_or_gt with h1 | h1 <;> rcases h2.lt_or_gt with h2 | h2 <;> rcases h3.lt_or_gt with h3 | h3 <;>
    first
    | (exfalso; linarith)
    | (simp only [h1, h2, h3, h1.not_gt, h2.not_gt, h3.not_gt, true_and, false_and, and_false, if_false, add_zero, zero_add]
       exact if_congr ⟨fun h => ⟨⟨by linarith, by linarith⟩, by linarith⟩, fun ⟨⟨_, _⟩, _⟩ => by linarith⟩ rfl rfl)

lemma Dens.lintegral {F} (h : Dens F) : ∫⁻ k, fib F k =
    ∫⁻ p, ofReal (2 * π * jac p) * Collapse.sym F (sa p) (sb p) 1 ∂square := by
  have ho : ∀ s > 0, ∀ a b c, ord (s * a) (s * b) (s * c) = ord a b c := fun s hs a b c => by
    --> s : ℝ;  hs : s > 0;  a b c : ℝ  ⊢ ord (s * a) (s * b) (s * c) = ord a b c
    simp only [ord, ← mul_add, mul_lt_mul_iff_right₀ hs]
  have d1 : Dens fun a b c => F a b c * Collapse.sym ord a b c :=
    ⟨Measurable.mul h.meas (((((Measurable.add ord_meas ord_meas.app).add ord_meas.app).add ord_meas.app).add
      ord_meas.app).add ord_meas.app), fun s hs a b c => by simp only [Collapse.sym, ho s hs, ← mul_assoc, h.hom s hs]⟩
  have d2 : Dens fun a b c => Collapse.sym F a b c * ord a b c :=
    ⟨Measurable.mul h.sym.1.meas ord_meas, fun s hs a b c => by simp only [ho s hs, ← mul_assoc, h.sym.1.hom s hs]⟩
  calc _ = chart fun a b c => F a b c * Collapse.sym ord a b c := by
        unfold fib chart
        --> ⊢ ∫⁻ (k : Space), F ‖k‖ ‖k - e0‖ 1 = ∫⁻ (b : ℝ) (a : ℝ) in Ioi 0, ofReal (2 * π * a * b) * (fun a b c => F a b c * Collapse.sym ord a b c) a b 1
        rw [bipolar (F := fun a b => F a b 1) h.meas.app norm_e0 one_pos, lintegral_lintegral_swap d1.m.aemeasurable]
        --> ⊢ ∫⁻ (a : ℝ) in Ioi 0, ∫⁻ (b : ℝ) in Ioo |a - 1| (a + 1), ofReal (2 * π * a * b / 1) * F a b 1 = ∫⁻ (y : ℝ) (x : ℝ) in Ioi 0, ofReal (2 * π * y * x) * … y x 1
        refine setLIntegral_congr_fun_ae measurableSet_Ioi ?_
        --> ⊢ ∀ᵐ (x : ℝ), x ∈ Ioi 0 → ∫⁻ (b : ℝ) in Ioo |x - 1| (x + 1), ofReal (2 * π * x * b / 1) * F x b 1 = ∫⁻ (x_1 : ℝ) in Ioi 0, ofReal (2 * π * x * x_1) * … x x_1 1
        filter_upwards [Measure.ae_ne volume 1] with a h1 ha
        --> a : ℝ;  h1 : a ≠ 1;  ha : a ∈ Ioi 0
        --> ⊢ ∫⁻ (b : ℝ) in Ioo |a - 1| (a + 1), ofReal (2 * π * a * b / 1) * F a b 1 = ∫⁻ (x : ℝ) in Ioi 0, ofReal (2 * π * a * x) * (F a x 1 * Collapse.sym ord a x 1)
        rw [← inter_eq_left.2 (show Ioo |a - 1| (a + 1) ⊆ Ioi 0 from fun b hb => (abs_nonneg _).trans_lt hb.1),
          ← setLIntegral_indicator measurableSet_Ioo]
        --> ⊢ ∫⁻ (a_1 : ℝ) in Ioi 0, (Ioo |a - 1| (a + 1)).indicator (fun b => …) a_1 = …
        refine setLIntegral_congr_fun_ae measurableSet_Ioi ?_
        --> ⊢ ∀ᵐ (x : ℝ), x ∈ Ioi 0 → (Ioo |a - 1| (a + 1)).indicator … x = …
        filter_upwards [Measure.ae_ne volume 1, Measure.ae_ne volume a] with b h2 h3 hb
        --> b : ℝ;  h2 : b ≠ 1;  h3 : b ≠ a;  hb : b ∈ Ioi 0
        --> ⊢ (Ioo |a - 1| (a + 1)).indicator … b = ofReal (2 * π * a * b) * (F a b 1 * Collapse.sym ord a b 1)
        rw [sym_ord ha hb h1 h2 h3, indicator_apply]
        --> ⊢ (if b ∈ Ioo |a - 1| (a + 1) then … else 0) = ofReal (2 * π * a * b) * (F a b 1 * if b ∈ Ioo |a - 1| (a + 1) then 1 else 0)
        split_ifs <;> simp
    _ = chart fun a b c => Collapse.sym F a b c * ord a b c := by
        rw [← ENNReal.mul_right_inj (a := 6) (by simp) (by simp), ← d1.sym.2, ← d2.sym.2]
        --> ⊢ chart (Collapse.sym …) = chart (Collapse.sym …)
        congr 1; ext a b c; simp only [Collapse.sym]; /-> a b c : ℝ  ⊢ (long) -/ ring
    _ = _ := by
        simp only [chart, ← mul_assoc]
        --> ⊢ ∫⁻ (b : ℝ) (a : ℝ) in Ioi 0, ofReal (2 * π * a * b) * Collapse.sym F a b 1 * ord a b 1 = …
        rw [to_square (G := fun p => ofReal (2 * π * p.1 * p.2) * Collapse.sym F p.1 p.2 1) (Measurable.mul (by fun_prop) h.sym.1.meas.app)]
        --> ⊢ ∫⁻ (p : ℝ × ℝ), ofReal (2 * half p.1) * (ofReal (2 * π * (sa p, sb p).1 * (sa p, sb p).2) * Collapse.sym F (sa p, sb p).1 (sa p, sb p).2 1) ∂square = …
        refine lintegral_congr_ae (mem_square.mono fun p hp => ?_)
        --> p : ℝ × ℝ;  hp : 1 < p.1 ∧ 0 < p.2 ∧ p.2 < 1  ⊢ (fun p => …) p = (fun p => …) p
        have := (half_spec hp.1).1
        --> this : 0 < half p.1
        dsimp only
        --> ⊢ ofReal (2 * half p.1) * (ofReal (2 * π * sa p * sb p) * Collapse.sym F (sa p) (sb p) 1) = …
        rw [← mul_assoc, ← ENNReal.ofReal_mul (by positivity), jac]
        --> ⊢ ofReal (2 * half p.1 * (2 * π * sa p * sb p)) * Collapse.sym F (sa p) (sb p) 1 = ofReal (2 * π * (2 * half p.1 * (sa p * sb p))) * Collapse.sym F (sa p) (sb p) 1
        congr 2; /-> ⊢ 2 * half p.1 * (2 * π * sa p * sb p) = 2 * π * (2 * half p.1 * (sa p * sb p)) -/ ring

/-- Homogeneous of degree -n/2. -/
def Hom (n : ℕ) (F : Tri ℝ) : Prop := ∀ s > 0, ∀ a b c, F (s ^ 2 * a) (s ^ 2 * b) (s ^ 2 * c) = F a b c / s ^ n

def onSq (F : Tri ℝ) (p : ℝ × ℝ) : ℝ := jac p * F (sa p) (sb p) 1

lemma Meas3.sym {F : Tri ℝ} (h : Meas3 F) : Meas3 (sym F) :=
  ((((Measurable.add h h.app).add h.app).add h.app).add h.app).add h.app
lemma Meas3.onSq {F : Tri ℝ} (h : Meas3 F) : Measurable (onSq F) :=
  measurable_jac.mul h.app

lemma onSq_nonneg {F : Tri ℝ} (h0 : ∀ a b c, 0 ≤ F a b c) : 0 ≤ᵐ[square] onSq (sym F) := by
  filter_upwards [ae_square] with p ⟨_, _⟩
  --> p : ℝ × ℝ;  left✝ : 0 < jac p;  right✝ : 1 < sb p ∧ sb p < sa p ∧ sa p < sb p + 1
  --> ⊢ 0 p ≤ onSq (sym F) p
  have : 0 ≤ sym F (sa p) (sb p) 1 := by unfold sym; /-> ⊢ 0 ≤ F (sa p) (sb p) 1 + F (sb p) (sa p) 1 + F (sa p) 1 (sb p) + F 1 (sa p) (sb p) + F (sb p) 1 (sa p) + F 1 (sb p) (sa p) -/ repeat' first | apply add_nonneg | apply h0
  simp only [onSq, Pi.zero_apply]; /-> ⊢ 0 ≤ jac p * sym F (sa p) (sb p) 1 -/ positivity

lemma lintegral_fib {F : Tri ℝ} (hm : Meas3 F) (hh : Hom 12 F) (h0 : ∀ a b c, 0 ≤ F a b c) :
    ∫⁻ k, ofReal (fib F k) = ofReal (2 * π) * ∫⁻ p, ofReal (onSq (sym F) p) ∂square := by
  have : Dens fun a b c => ofReal (F a b c) := ⟨Measurable.ennreal_ofReal hm, fun s hs a b c => by
    --> s : ℝ;  hs : s > 0;  a b c : ℝ
    --> ⊢ ofReal (s ^ 6) * ofReal (F (s * a) (s * b) (s * c)) = ofReal (F a b c)
    obtain ⟨t, ht, rfl⟩ : ∃ t > 0, t ^ 2 = s := ⟨√s, sqrt_pos.2 hs, sq_sqrt hs.le⟩
    --> ⊢ ofReal ((t ^ 2) ^ 6) * ofReal (F (t ^ 2 * a) (t ^ 2 * b) (t ^ 2 * c)) = ofReal (F a b c)
    rw [hh t ht, ← ENNReal.ofReal_mul (by positivity)]; congr 1; /-> ⊢ (t ^ 2) ^ 6 * (F a b c / t ^ 12) = F a b c -/ field_simp⟩
  refine this.lintegral.trans ?_
  --> ⊢ ∫⁻ (p : ℝ × ℝ), ofReal (2 * π * jac p) * sym (fun a b c => ofReal (F a b c)) (sa p) (sb p) 1 ∂square = …
  rw [← pull]
  --> ⊢ … = ∫⁻ (x : ℝ × ℝ), ofReal (2 * π) * ofReal (onSq (sym F) x) ∂square
  refine lintegral_congr_ae ?_
  --> ⊢ (fun p => …) =ᵐ[square] fun x => …
  filter_upwards [ae_square] with p ⟨_, _⟩
  --> p : ℝ × ℝ;  left✝ : 0 < jac p;  right✝ : 1 < sb p ∧ sb p < sa p ∧ sa p < sb p + 1
  --> ⊢ … = ofReal (2 * π) * ofReal (onSq (sym F) p)
  simp (disch := repeat' first | apply add_nonneg | apply h0) only [sym, ← ENNReal.ofReal_add, onSq]
  --> ⊢ ofReal (2 * π * jac p) * ofReal (F (sa p) (sb p) 1 + F (sb p) (sa p) 1 + F (sa p) 1 (sb p) + F 1 (sa p) (sb p) + F (sb p) 1 (sa p) + F 1 (sb p) (sa p)) = ofReal (2 * π) * ofReal (jac p * (F (sa p) (sb p) 1 + F (sb p) (sa p) 1 + F (sa p) 1 (sb p) + F 1 (sa p) (sb p) + F (sb p) 1 (sa p) + F 1 (sb p) (sa p)))
  rw [← ENNReal.ofReal_mul (by positivity), ← ENNReal.ofReal_mul (by positivity)]
  --> ⊢ ofReal (2 * π * jac p * …) = ofReal (2 * π * …)
  congr 1; /-> ⊢ 2 * π * jac p * … = 2 * π * … -/ ring

lemma integrable_fib {F : Tri ℝ} (hm : Meas3 F) (hh : Hom 12 F) (h0 : ∀ a b c, 0 ≤ F a b c) :
    Integrable (fib F) ↔ Integrable (onSq (sym F)) square := by
  rw [← lintegral_ofReal_ne_top_iff_integrable hm.fib.aestronglyMeasurable (ae_of_all _ fun k => h0 _ _ _),
    ← lintegral_ofReal_ne_top_iff_integrable hm.sym.onSq.aestronglyMeasurable (onSq_nonneg h0),
    lintegral_fib hm hh h0]
  --> ⊢ ofReal (2 * π) * ∫⁻ (p : ℝ × ℝ), ofReal (onSq (sym F) p) ∂square ≠ ∞ ↔ ∫⁻ (a : ℝ × ℝ), ofReal (onSq (sym F) a) ∂square ≠ ∞
  simp [ENNReal.mul_eq_top, pi_pos]

lemma integral_fib {F : Tri ℝ} (hm : Meas3 F) (hh : Hom 12 F) (hi : Integrable (fib F)) :
    Integrable (onSq (sym F)) square ∧ ∫ k, fib F k = 2 * π * ∫ p, onSq (sym F) p ∂square := by
  have pos {F : Tri ℝ} (hm : Meas3 F) (hh : Hom 12 F) (h0 : ∀ a b c, 0 ≤ F a b c) (hi : Integrable (fib F)) :
      Integrable (onSq (sym F)) square ∧ ∫ k, fib F k = 2 * π * ∫ p, onSq (sym F) p ∂square := by
    refine ⟨(integrable_fib hm hh h0).1 hi, ?_⟩
    --> ⊢ ∫ (k : Space), fib F k = 2 * π * ∫ (p : ℝ × ℝ), onSq (sym F) p ∂square
    rw [integral_eq_lintegral_of_nonneg_ae (f := fib F) (ae_of_all _ fun k => h0 _ _ _) hm.fib.aestronglyMeasurable,
      integral_eq_lintegral_of_nonneg_ae (onSq_nonneg h0) hm.sym.onSq.aestronglyMeasurable,
      lintegral_fib hm hh h0, ENNReal.toReal_mul, ENNReal.toReal_ofReal (by positivity)]
  have ha : Hom 12 fun a b c => |F a b c| := fun s hs a b c => by
    --> s : ℝ;  hs : s > 0;  a b c : ℝ
    --> ⊢ (fun a b c => |F a b c|) (s ^ 2 * a) (s ^ 2 * b) (s ^ 2 * c) = (fun a b c => |F a b c|) a b c / s ^ 12
    simp only [hh s hs, abs_div, abs_of_pos (pow_pos hs 12)]
  have i2 : Integrable (fib fun a b c => |F a b c| - F a b c) := hi.abs.sub hi
  have i1 : Integrable (fib fun a b c => |F a b c|) := hi.abs
  have A := pos (F := fun a b c => |F a b c|) (Measurable.abs hm) ha (fun _ _ _ => abs_nonneg _) i1
  --> A : Integrable (onSq (sym fun a b c => |F a b c|)) square ∧ ∫ (k : Space), fib (fun a b c => |F a b c|) k = 2 * π * ∫ (p : ℝ × ℝ), onSq (sym fun a b c => |F a b c|) p ∂square
  have B := pos (F := fun a b c => |F a b c| - F a b c) ((Measurable.abs hm).sub hm) (fun s hs a b c => by rw [sub_div, ← hh s hs, ← ha s hs])
    (fun _ _ _ => sub_nonneg.2 (le_abs_self _)) i2
  --> B : Integrable (onSq (sym fun a b c => |F a b c| - F a b c)) square ∧ ∫ (k : Space), fib (fun a b c => |F a b c| - F a b c) k = 2 * π * ∫ (p : ℝ × ℝ), onSq (sym fun a b c => |F a b c| - F a b c) p ∂square
  have e : onSq (sym F) = onSq (sym fun a b c => |F a b c|) - onSq (sym fun a b c => |F a b c| - F a b c) := by
    ext p; simp only [onSq, sym, Pi.sub_apply]; /-> p : ℝ × ℝ  ⊢ (long) -/ ring
  rw [e, integral_sub' A.1 B.1, mul_sub, ← A.2, ← B.2, ← integral_sub i1 i2]
  --> ⊢ Integrable (onSq (sym fun a b c => |F a b c|) - onSq (sym fun a b c => |F a b c| - F a b c)) square ∧ ∫ (k : Space), fib F k = ∫ (a : Space), fib (fun a b c => |F a b c|) a - fib (fun a b c => |F a b c| - F a b c) a
  exact ⟨A.1.sub B.1, by simp [fib]⟩

end Collapse
end

/-! ## The Coulomb operator on point sources, and Schur's test -/
noncomputable section
namespace Collapse
open Set Filter Topology Real
open scoped ENNReal
open ENNReal (ofReal)

lemma source_radial {a d : ℝ} (ha : 0 < a) (hd : 0 < d) :
    ∫⁻ r in Ioi 0, ofReal (4 * a / (π * (((r - d) ^ 2 + a ^ 2) * ((r + d) ^ 2 + a ^ 2)))) =
      ofReal (1 / (d ^ 2 + a ^ 2)) := by
  have D1 (e r : ℝ) : HasDerivAt (fun r => log ((r + e) ^ 2 + a ^ 2)) (2 * (r + e) / ((r + e) ^ 2 + a ^ 2)) r :=
    (((((hasDerivAt_id' r).add_const e).fun_pow 2).add_const (a ^ 2)).log (by positivity)).congr_deriv (by simp)
  have D2 (e r : ℝ) : HasDerivAt (fun r => arctan ((r + e) / a)) (a / ((r + e) ^ 2 + a ^ 2)) r :=
    (((hasDerivAt_id' r).add_const e).div_const a).arctan.congr_deriv (by field_simp; /-> e r : ℝ  ⊢ (r + e) ^ 2 + a ^ 2 = a ^ 2 + (r + e) ^ 2 -/ ring)
  have T2 (e : ℝ) : Tendsto (fun r => arctan ((r + e) / a)) atTop (𝓝 (π / 2)) :=
    (tendsto_nhds_of_tendsto_nhdsWithin tendsto_arctan_atTop).comp
      ((tendsto_atTop_add_const_right _ e tendsto_id).atTop_div_const ha)
  have T1 (e : ℝ) : Tendsto (fun r => log ((r + e) ^ 2 + a ^ 2) - log (r ^ 2)) atTop (𝓝 0) := by
    have : ContinuousAt (fun x : ℝ => log ((1 + e * x) ^ 2 + (a * x) ^ 2)) 0 :=
      ContinuousAt.log (by fun_prop) (by simp)
    have := this.tendsto.comp tendsto_inv_atTop_zero
    --> this : Tendsto (… ∘ fun r => r⁻¹) atTop (𝓝 (log ((1 + e * 0) ^ 2 + (a * 0) ^ 2)))
    simp only [mul_zero, add_zero, one_pow, zero_pow two_ne_zero, log_one] at this
    --> this : Tendsto ((fun x => log ((1 + e * x) ^ 2 + (a * x) ^ 2)) ∘ fun r => r⁻¹) atTop (𝓝 0)
    refine this.congr' ?_
    --> ⊢ ((fun x => log ((1 + e * x) ^ 2 + (a * x) ^ 2)) ∘ fun r => r⁻¹) =ᶠ[atTop] fun r => …
    filter_upwards [eventually_gt_atTop 0] with r hr
    --> r : ℝ;  hr : 0 < r
    --> ⊢ ((fun x => log ((1 + e * x) ^ 2 + (a * x) ^ 2)) ∘ fun r => r⁻¹) r = log ((r + e) ^ 2 + a ^ 2) - log (r ^ 2)
    rw [← log_div (by positivity) (by positivity), Function.comp_apply]; congr 1; /-> ⊢ (1 + e * r⁻¹) ^ 2 + (a * r⁻¹) ^ 2 = ((r + e) ^ 2 + a ^ 2) / r ^ 2 -/ field_simp
  rw [ftc_Ioi (g := fun r => 1 / (π * (d ^ 2 + a ^ 2)) * (a / (2 * d) * (log ((r + d) ^ 2 + a ^ 2) -
    log ((r + -d) ^ 2 + a ^ 2)) + (arctan ((r + d) / a) + arctan ((r + -d) / a))))
    (l := 1 / (π * (d ^ 2 + a ^ 2)) * (a / (2 * d) * 0 + (π / 2 + π / 2)))]
  --> ⊢ ofReal (1 / (π * (d ^ 2 + a ^ 2)) * (a / (2 * d) * 0 + (π / 2 + π / 2)) - 1 / (π * (d ^ 2 + a ^ 2)) * (a / (2 * d) * (log ((0 + d) ^ 2 + a ^ 2) - log ((0 + -d) ^ 2 + a ^ 2)) + (arctan ((0 + d) / a) + arctan ((0 + -d) / a)))) = ofReal (1 / (d ^ 2 + a ^ 2))
  · congr 1; /-> ⊢ … - … = 1 / (d ^ 2 + a ^ 2) -/ simp [neg_div]
  --> ⊢ ∀ x ∈ Ici 0, HasDerivAt (fun r => 1 / (π * (d ^ 2 + a ^ 2)) * (a / (2 * d) * (log ((r + d) ^ 2 + a ^ 2) - log ((r + -d) ^ 2 + a ^ 2)) + (arctan ((r + d) / a) + arctan ((r + -d) / a)))) (4 * a / (π * (((x - d) ^ 2 + a ^ 2) * ((x + d) ^ 2 + a ^ 2)))) x
  · intro r _
    --> r : ℝ;  a✝ : r ∈ Ici 0
    --> ⊢ HasDerivAt … (4 * a / (π * (((r - d) ^ 2 + a ^ 2) * ((r + d) ^ 2 + a ^ 2)))) r
    refine (((((D1 d r).sub (D1 (-d) r)).const_mul _).add ((D2 d r).add (D2 (-d) r))).const_mul _).congr_deriv ?_
    --> ⊢ 1 / (π * (d ^ 2 + a ^ 2)) * (a / (2 * d) * (2 * (r + d) / ((r + d) ^ 2 + a ^ 2) - 2 * (r + -d) / ((r + -d) ^ 2 + a ^ 2)) + (a / ((r + d) ^ 2 + a ^ 2) + a / ((r + -d) ^ 2 + a ^ 2))) = 4 * a / …
    simp only [← sub_eq_add_neg]; field_simp; /-> ⊢ (r + d) * ((r - d) ^ 2 + a ^ 2) - ((r + d) ^ 2 + a ^ 2) * (r - d) + d * ((r - d) ^ 2 + a ^ 2 + ((r + d) ^ 2 + a ^ 2)) = d * (d ^ 2 + a ^ 2) * 4 -/ ring
  --> ⊢ ∀ x ∈ Ioi 0, 0 ≤ 4 * a / (π * (((x - d) ^ 2 + a ^ 2) * ((x + d) ^ 2 + a ^ 2)))
  · intro r _; /-> r : ℝ;  a✝ : r ∈ Ioi 0  ⊢ 0 ≤ 4 * a / (π * (((r - d) ^ 2 + a ^ 2) * ((r + d) ^ 2 + a ^ 2))) -/ positivity
  --> ⊢ Tendsto (fun r => 1 / (π * (d ^ 2 + a ^ 2)) * (a / (2 * d) * (log ((r + d) ^ 2 + a ^ 2) - log ((r + -d) ^ 2 + a ^ 2)) + (arctan ((r + d) / a) + arctan ((r + -d) / a)))) atTop (𝓝 (1 / (π * (d ^ 2 + a ^ 2)) * (a / (2 * d) * 0 + (π / 2 + π / 2))))
  · exact ((Tendsto.const_mul _ (by simpa using (T1 d).sub (T1 (-d)))).add ((T2 d).add (T2 (-d)))).const_mul _

lemma deriv_inv_sq {n x : ℝ} (h : 0 < n + x ^ 2) :
    HasDerivAt (fun x => -(n + x ^ 2)⁻¹) (2 * x / (n + x ^ 2) ^ 2) x :=
  (((hasDerivAt_pow 2 x).const_add n).fun_inv h.ne').fun_neg.congr_deriv (by simp [neg_div])

lemma source {a : ℝ} (ha : 0 < a) {c k : Space} (hk : k ≠ c) :
    ∫⁻ l, ofReal (ker (l - k)) * ofReal (2 * a / (‖l - c‖ ^ 2 + a ^ 2) ^ 2) = ofReal (1 / (‖k - c‖ ^ 2 + a ^ 2)) := by
  have hd : 0 < ‖k - c‖ := norm_sub_pos_iff.2 hk
  rw [← lintegral_add_right_eq_self _ k, ← source_radial ha hd]
  --> ⊢ ∫⁻ (x : Space), ofReal (ker (x + k - k)) * ofReal (2 * a / (‖x + k - c‖ ^ 2 + a ^ 2) ^ 2) ∂volume = ∫⁻ (r : ℝ) in Ioi 0, ofReal (4 * a / (π * (((r - ‖k - c‖) ^ 2 + a ^ 2) * ((r + ‖k - c‖) ^ 2 + a ^ 2))))
  simp only [add_sub_cancel_right, ← sub_sub_eq_add_sub _ c k, ker]
  --> ⊢ ∫⁻ (x : Space), ofReal (1 / (2 * π ^ 2 * ‖x‖ ^ 2)) * ofReal (2 * a / (‖x - (c - k)‖ ^ 2 + a ^ 2) ^ 2) ∂volume = …
  rw [bipolar (F := fun r b => ofReal (1 / (2 * π ^ 2 * r ^ 2)) * ofReal (2 * a / (b ^ 2 + a ^ 2) ^ 2))
    (by fun_prop) (norm_sub_rev c k) hd]
  --> ⊢ ∫⁻ (a_1 : ℝ) in Ioi 0, ∫⁻ (b : ℝ) in Ioo |a_1 - ‖k - c‖| (a_1 + ‖k - c‖), ofReal (2 * π * a_1 * b / ‖k - c‖) * (ofReal (1 / (2 * π ^ 2 * a_1 ^ 2)) * ofReal (2 * a / (b ^ 2 + a ^ 2) ^ 2)) = …
  generalize ‖k - c‖ = d at hd
  --> d : ℝ;  hd : 0 < d
  --> ⊢ ∫⁻ (a_1 : ℝ) in Ioi 0, ∫⁻ (b : ℝ) in Ioo |a_1 - d| (a_1 + d), ofReal (2 * π * a_1 * b / d) * … = ∫⁻ (r : ℝ) in Ioi 0, ofReal (4 * a / (π * (((r - d) ^ 2 + a ^ 2) * ((r + d) ^ 2 + a ^ 2))))
  refine setLIntegral_congr_fun measurableSet_Ioi fun r (hr : 0 < r) => ?_
  --> r : ℝ;  hr : 0 < r
  --> ⊢ ∫⁻ (b : ℝ) in Ioo |r - d| (r + d), ofReal (2 * π * r * b / d) * (ofReal (1 / (2 * π ^ 2 * r ^ 2)) * …) = …
  trans ∫⁻ b in Ioo |r - d| (r + d), ofReal (a / (π * r * d)) * ofReal (2 * b / (a ^ 2 + b ^ 2) ^ 2)
  --> ⊢ … = ∫⁻ (b : ℝ) in Ioo |r - d| (r + d), ofReal (a / (π * r * d)) * ofReal (2 * b / (a ^ 2 + b ^ 2) ^ 2)
  · refine setLIntegral_congr_fun measurableSet_Ioo fun b hb => ?_
    --> b : ℝ;  hb : b ∈ Ioo |r - d| (r + d)
    --> ⊢ ofReal (2 * π * r * b / d) * (ofReal (1 / (2 * π ^ 2 * r ^ 2)) * ofReal (2 * a / (b ^ 2 + a ^ 2) ^ 2)) = ofReal (a / (π * r * d)) * ofReal (2 * b / (a ^ 2 + b ^ 2) ^ 2)
    have := (abs_nonneg _).trans_lt hb.1
    --> this : 0 < b
    simp (disch := positivity) only [← ENNReal.ofReal_mul]
    --> ⊢ ofReal (2 * π * r * b / d * (1 / (2 * π ^ 2 * r ^ 2) * (2 * a / (b ^ 2 + a ^ 2) ^ 2))) = ofReal (a / (π * r * d) * (2 * b / (a ^ 2 + b ^ 2) ^ 2))
    congr 1; field_simp; /-> ⊢ (a ^ 2 + b ^ 2) ^ 2 = (b ^ 2 + a ^ 2) ^ 2 -/ ring
  --> ⊢ ∫⁻ (b : ℝ) in Ioo |r - d| (r + d), ofReal (a / (π * r * d)) * ofReal (2 * b / (a ^ 2 + b ^ 2) ^ 2) = …
  rw [pull, ftc_Ioo (abs_le.2 ⟨by linarith, by linarith⟩) (fun x => deriv_inv_sq (by positivity))
    (fun b hb => by have := (abs_nonneg _).trans_lt hb.1; positivity), ← ENNReal.ofReal_mul (by positivity), sq_abs]
  --> ⊢ ofReal (a / (π * r * d) * (-(a ^ 2 + (r + d) ^ 2)⁻¹ - -(a ^ 2 + (r - d) ^ 2)⁻¹)) = …
  congr 1; field_simp; /-> ⊢ (-(a ^ 2 + (r - d) ^ 2) - -(a ^ 2 + (r + d) ^ 2)) * ((r - d) ^ 2 + a ^ 2) * ((r + d) ^ 2 + a ^ 2) = r * d * (a ^ 2 + (r + d) ^ 2) * (a ^ 2 + (r - d) ^ 2) * 4 -/ ring

lemma source_tail {b : ℝ} (hb : 0 ≤ b) {c k : Space} (hk : k ≠ c) :
    ∫⁻ l, ofReal (ker (l - k)) * ofReal (1 / (‖l - c‖ ^ 2 + b ^ 2)) =
      ofReal ((π / 2 - arctan (b / ‖k - c‖)) / ‖k - c‖) := by
  have hd : 0 < ‖k - c‖ := norm_sub_pos_iff.2 hk
  trans ∫⁻ l, ∫⁻ a in Ioi b, ofReal (ker (l - k)) * ofReal (2 * a / (‖l - c‖ ^ 2 + a ^ 2) ^ 2)
  --> ⊢ … = ∫⁻ (l : Space), ∫⁻ (a : ℝ) in Ioi b, ofReal (ker (l - k)) * ofReal (2 * a / (‖l - c‖ ^ 2 + a ^ 2) ^ 2)
  · refine lintegral_congr_ae ((ae_ne3 c).mono fun l hl => ?_)
    --> l : Space;  hl : l ≠ c  ⊢ (fun l => …) l = (fun l => …) l
    have : 0 < ‖l - c‖ := norm_sub_pos_iff.2 hl
    beta_reduce
    --> ⊢ ofReal (ker (l - k)) * ofReal (1 / (‖l - c‖ ^ 2 + b ^ 2)) = ∫⁻ (a : ℝ) in Ioi b, ofReal (ker (l - k)) * ofReal (2 * a / (‖l - c‖ ^ 2 + a ^ 2) ^ 2)
    rw [pull, ftc_Ioi (l := -0) (fun x _ => deriv_inv_sq (by positivity))
      (fun x hx => by have := hb.trans_lt hx; /-> x : ℝ;  hx : x ∈ Ioi b;  this : 0 < x  ⊢ 0 ≤ 2 * x / (‖l - c‖ ^ 2 + x ^ 2) ^ 2 -/ positivity)
      (tendsto_atTop_add_const_left _ _ (tendsto_pow_atTop two_ne_zero)).inv_tendsto_atTop.neg]
    --> ⊢ … = ofReal (ker (l - k)) * ofReal (-0 - -(‖l - c‖ ^ 2 + b ^ 2)⁻¹)
    simp
  --> ⊢ ∫⁻ (l : Space), ∫⁻ (a : ℝ) in Ioi b, ofReal (ker (l - k)) * ofReal (2 * a / (‖l - c‖ ^ 2 + a ^ 2) ^ 2) = …
  rw [lintegral_lintegral_swap (by fun_prop),
    setLIntegral_congr_fun measurableSet_Ioi fun a ha => source (hb.trans_lt ha) hk, sub_div]
  --> ⊢ ∫⁻ (x : ℝ) in Ioi b, ofReal (1 / (‖k - c‖ ^ 2 + x ^ 2)) = ofReal (π / 2 / ‖k - c‖ - arctan (b / ‖k - c‖) / ‖k - c‖)
  generalize ‖k - c‖ = d at hd
  --> d : ℝ;  hd : 0 < d
  --> ⊢ ∫⁻ (x : ℝ) in Ioi b, ofReal (1 / (d ^ 2 + x ^ 2)) = ofReal (π / 2 / d - arctan (b / d) / d)
  refine ftc_Ioi (g := fun a => arctan (a / d) / d) (fun x _ => ?_) (fun x _ => by positivity)
    (((tendsto_nhds_of_tendsto_nhdsWithin tendsto_arctan_atTop).comp (tendsto_id.atTop_div_const hd)).div_const d)
  --> x : ℝ;  x✝ : x ∈ Ici b  ⊢ HasDerivAt (fun a => arctan (a / d) / d) (1 / (d ^ 2 + x ^ 2)) x
  exact (((hasDerivAt_id' x).div_const d).arctan.div_const d).congr_deriv (by field_simp)

/-- The Coulomb operator takes `u` to a function whose value at `k` is `x`. -/
def PotAt (u : Space → ℝ) (k : Space) (x : ℝ) : Prop :=
  Integrable (fun l => ker (l - k) * u l) ∧ ∫ l, ker (l - k) * u l = x

lemma PotAt.of {u k x} (h : ∫⁻ l, ofReal (ker (l - k)) * ofReal (u l) = ofReal x) (hm : Measurable u)
    (h0 : ∀ l, 0 ≤ u l) (hx : 0 ≤ x) : PotAt u k x := by
  simp only [← ENNReal.ofReal_mul (ker_nonneg _)] at h
  --> h : ∫⁻ (l : Space), ofReal (ker (l - k) * u l) = ofReal x
  have n : 0 ≤ᵐ[volume] fun l => ker (l - k) * u l := ae_of_all _ fun l => mul_nonneg (ker_nonneg _) (h0 l)
  have m : Measurable fun l => ker (l - k) * u l := by fun_prop
  refine ⟨(lintegral_ofReal_ne_top_iff_integrable m.aestronglyMeasurable n).1 (by simp [h]), ?_⟩
  --> ⊢ ∫ (l : Space), ker (l - k) * u l = x
  rw [integral_eq_lintegral_of_nonneg_ae n m.aestronglyMeasurable, h, ENNReal.toReal_ofReal hx]

lemma PotAt.add {u v k x y} (h : PotAt u k x) (g : PotAt v k y) : PotAt (fun l => u l + v l) k (x + y) := by
  simp only [PotAt, mul_add]
  --> ⊢ Integrable (fun l => ker (l - k) * u l + ker (l - k) * v l) volume ∧ ∫ (l : Space), ker (l - k) * u l + ker (l - k) * v l = x + y
  exact ⟨h.1.add g.1, by rw [integral_add h.1 g.1, h.2, g.2]⟩

lemma PotAt.mul {u k x} (h : PotAt u k x) (c : ℝ) : PotAt (fun l => c * u l) k (c * x) := by
  simp only [PotAt, mul_left_comm _ c]
  --> ⊢ Integrable (fun l => c * (ker (l - k) * u l)) volume ∧ ∫ (l : Space), c * (ker (l - k) * u l) = c * x
  exact ⟨h.1.const_mul c, by rw [integral_const_mul, h.2]⟩

lemma PotAt.sum {u : ℕ → Space → ℝ} {k} {x : ℕ → ℝ} {n : ℕ} (h : ∀ i < n, PotAt (u i) k (x i)) :
    PotAt (fun l => ∑ i ∈ Finset.range n, u i l) k (∑ i ∈ Finset.range n, x i) := by
  induction n with
  --> h : ∀ i < 0, PotAt (u i) k (x i)
  --> ⊢ PotAt (fun l => ∑ i ∈ Finset.range 0, u i l) k (∑ i ∈ Finset.range 0, x i)
  | zero => simp [PotAt]
  --> ih : (∀ i < n, PotAt (u i) k (x i)) → PotAt (fun l => ∑ i ∈ Finset.range n, u i l) k (∑ i ∈ Finset.range n, x i)
  --> h : ∀ i < n + 1, PotAt (u i) k (x i)
  --> ⊢ PotAt (fun l => ∑ i ∈ Finset.range (n + 1), u i l) k (∑ i ∈ Finset.range (n + 1), x i)
  | succ n ih => simpa only [Finset.sum_range_succ] using (ih fun i hi => h i (by omega)).add (h n (by omega))

lemma potAt_tail {b : ℝ} (hb : 0 ≤ b) {c k : Space} (hk : k ≠ c) :
    PotAt (fun l => 1 / (‖l - c‖ ^ 2 + b ^ 2)) k ((π / 2 - arctan (b / ‖k - c‖)) / ‖k - c‖) :=
  .of (source_tail hb hk) (by fun_prop) (fun l => by positivity)
    (div_nonneg (sub_nonneg.2 (arctan_lt_pi_div_two _).le) (norm_nonneg _))

abbrev vol2 : Measure (Space × Space) := volume.prod volume

lemma schur {J : Space → Space → ℝ} {h W f : Space → ℝ} (hJ : Measurable fun p : Space × Space => J p.1 p.2)
    (hs : ∀ k l, J k l = J l k) (h0 : ∀ k l, l ≠ k → 0 ≤ J k l) (hm : Measurable h) (hp : ∀ k, 0 < h k)
    (hW : ∀ᵐ k, Integrable (fun l => J k l * h l) ∧ ∫ l, J k l * h l ≤ W k * h k)
    (hf : Measurable f) (hi : Integrable fun k => W k * f k ^ 2) :
    Integrable (fun p => J p.1 p.2 * (f p.1 * f p.2)) vol2 ∧
      |∫ p, J p.1 p.2 * (f p.1 * f p.2) ∂vol2| ≤ ∫ k, W k * f k ^ 2 := by
  let A (p : Space × Space) := J p.1 p.2 * h p.2 * (f p.1 ^ 2 / h p.1)
  have mA : Measurable A := (hJ.mul (by fun_prop)).mul (by fun_prop)
  have nA (k) : ∫ l, ‖A (k, l)‖ = ∫ l, A (k, l) := integral_congr_ae ((ae_ne3 k).mono fun l hl => by
    --> k l : Space;  hl : l ≠ k  ⊢ (fun l => ‖A (k, l)‖) l = (fun l => A (k, l)) l
    have := h0 k l hl; have := hp k; have := hp l
    --> this✝¹ : 0 ≤ J k l;  this✝ : 0 < h k;  this : 0 < h l
    exact norm_of_nonneg (by simp only [A]; /-> ⊢ 0 ≤ J k l * h l * (f k ^ 2 / h k) -/ positivity))
  have bA : ∀ᵐ k, ∫ l, A (k, l) ≤ W k * f k ^ 2 := hW.mono fun k hk => by
    --> k : Space;  hk : Integrable (fun l => J k l * h l) volume ∧ ∫ (l : Space), J k l * h l ≤ W k * h k
    --> ⊢ ∫ (l : Space), A (k, l) ≤ W k * f k ^ 2
    have := hp k
    --> this : 0 < h k
    simp only [A]; rw [integral_mul_const]
    --> ⊢ (∫ (a : Space), J k a * h a) * (f k ^ 2 / h k) ≤ W k * f k ^ 2
    exact (mul_le_mul_of_nonneg_right hk.2 (by positivity)).trans_eq (by field_simp)
  have iA : Integrable A vol2 := (integrable_prod_iff mA.aestronglyMeasurable).2
    ⟨hW.mono fun k hk => hk.1.mul_const (f k ^ 2 / h k), hi.mono' mA.aestronglyMeasurable.norm.integral_prod_right'
      (bA.mono fun k hk => by rwa [norm_of_nonneg (by positivity), nA])⟩
  have iB : Integrable (fun p => (A p + A p.swap) / 2) vol2 := (iA.add iA.swap).div_const 2
  have b : ∀ᵐ p ∂vol2, ‖J p.1 p.2 * (f p.1 * f p.2)‖ ≤ (A p + A p.swap) / 2 := by
    have : ∀ᵐ p ∂vol2, 0 ≤ J p.1 p.2 := (Measure.ae_prod_iff_ae_ae (measurableSet_le measurable_const hJ)).2
      (ae_of_all _ fun k => (ae_ne3 k).mono (h0 k))
    filter_upwards [this] with ⟨k, l⟩ (j : 0 ≤ J k l)
    --> k l : Space;  j : 0 ≤ J k l
    --> ⊢ ‖J (k, l).1 (k, l).2 * (f (k, l).1 * f (k, l).2)‖ ≤ (A (k, l) + A (k, l).swap) / 2
    have := hp k; have := hp l
    --> this✝ : 0 < h k;  this : 0 < h l
    simp only [A, Prod.swap, hs l k, norm_mul, norm_eq_abs, abs_of_nonneg j]
    --> ⊢ J k l * (|f k| * |f l|) ≤ (J k l * h l * (f k ^ 2 / h k) + J k l * h k * (f l ^ 2 / h l)) / 2
    rw [← sq_abs (f k), ← sq_abs (f l), ← sub_nonneg]
    --> ⊢ 0 ≤ (J k l * h l * (|f k| ^ 2 / h k) + J k l * h k * (|f l| ^ 2 / h l)) / 2 - J k l * (|f k| * |f l|)
    exact le_of_le_of_eq (b := J k l * (h l * |f k| - h k * |f l|) ^ 2 / (2 * h k * h l)) (by positivity)
      (by field_simp; /-> ⊢ J k l * (h l * |f k| - h k * |f l|) ^ 2 = J k l * (h l ^ 2 * |f k| ^ 2 + h k ^ 2 * |f l| ^ 2 - h l * |f k| * h k * |f l| * 2) -/ ring)
  refine ⟨iB.mono' (hJ.mul (by fun_prop)).aestronglyMeasurable b, (norm_integral_le_of_norm_le iB b).trans ?_⟩
  --> ⊢ ∫ (x : Space × Space), (A x + A x.swap) / 2 ∂vol2 ≤ ∫ (k : Space), W k * f k ^ 2
  rw [integral_div, integral_add iA (by exact iA.swap), integral_prod_swap, add_self_div_two, integral_prod _ iA]
  --> ⊢ ∫ (x : Space), ∫ (y : Space), A (x, y) ∂volume ≤ ∫ (k : Space), W k * f k ^ 2
  exact integral_mono_ae iA.integral_prod_left hi bA

def test (k : Space) : ℝ := 1 / ‖k‖ ^ 2 + 1 / ‖k - e0‖ ^ 2
def bump (k : Space) : ℝ := 1 / (‖k - (2⁻¹ : ℝ) • e0‖ ^ 2 + 1 ^ 2)
@[fun_prop] lemma measurable_test : Measurable test := by unfold test; /-> ⊢ Measurable fun k => 1 / ‖k‖ ^ 2 + 1 / ‖k - e0‖ ^ 2 -/ fun_prop
@[fun_prop] lemma measurable_bump : Measurable bump := by unfold bump; /-> ⊢ Measurable fun k => 1 / (‖k - 2⁻¹ • e0‖ ^ 2 + 1 ^ 2) -/ fun_prop

lemma test_pos (k : Space) : 0 < test k := by
  by_cases h : k = 0
  --> h : k = 0
  · simp [test, h]
  --> h : ¬k = 0
  · have := norm_pos_iff.2 h; unfold test; /-> this : 0 < ‖k‖  ⊢ 0 < 1 / ‖k‖ ^ 2 + 1 / ‖k - e0‖ ^ 2 -/ positivity

lemma stewart (k : Space) (c : ℝ) : ‖k - c • e0‖ ^ 2 = (1 - c) * ‖k‖ ^ 2 + c * ‖k - e0‖ ^ 2 - c * (1 - c) := by
  simp [norm_sub_sq_real, norm_smul, inner_smul_right]; /-> ⊢ ‖k‖ ^ 2 - 2 * (c * inner ℝ k e0) + c ^ 2 = (1 - c) * ‖k‖ ^ 2 + c * (‖k‖ ^ 2 - 2 * inner ℝ k e0 + 1) - c * (1 - c) -/ ring

lemma bump_eq (k : Space) : bump k = 4 / (2 * ‖k‖ ^ 2 + 2 * ‖k - e0‖ ^ 2 + 3) := by
  rw [bump, div_eq_div_iff (by positivity) (by positivity), stewart]; /-> ⊢ 1 * … = 4 * ((1 - 2⁻¹) * ‖k‖ ^ 2 + 2⁻¹ * ‖k - e0‖ ^ 2 - 2⁻¹ * (1 - 2⁻¹) + 1 ^ 2) -/ ring

lemma pot_test {k : Space} (h0 : k ≠ 0) (h1 : k ≠ e0) : PotAt test k (π / 2 / ‖k‖ + π / 2 / ‖k - e0‖) := by
  unfold test
  --> ⊢ PotAt (fun k => 1 / ‖k‖ ^ 2 + 1 / ‖k - e0‖ ^ 2) k (π / 2 / ‖k‖ + π / 2 / ‖k - e0‖)
  simpa using (potAt_tail le_rfl h0).add (potAt_tail le_rfl h1)

lemma bump_test : Integrable (fun l => bump l / (2 * π ^ 2) * test l) ∧ 1.85 ≤ ∫ l, bump l / (2 * π ^ 2) * test l := by
  have n0 : ‖0 - (2⁻¹ : ℝ) • e0‖ = 2⁻¹ := by simp [norm_smul]
  have n1 : ‖e0 - (2⁻¹ : ℝ) • e0‖ = 2⁻¹ := by
    rw [show e0 - (2⁻¹ : ℝ) • e0 = (2⁻¹ : ℝ) • e0 by module]; /-> ⊢ ‖2⁻¹ • e0‖ = 2⁻¹ -/ simp [norm_smul]
  have A : PotAt bump 0 _ := potAt_tail zero_le_one (norm_sub_pos_iff.1 (by rw [n0]; /-> ⊢ 0 < 2⁻¹ -/ norm_num))
  --> A : PotAt bump 0 ((π / 2 - arctan (1 / ‖0 - 2⁻¹ • e0‖)) / ‖0 - 2⁻¹ • e0‖)
  have B : PotAt bump e0 _ := potAt_tail zero_le_one (norm_sub_pos_iff.1 (by rw [n1]; norm_num))
  --> B : PotAt bump e0 ((π / 2 - arctan (1 / ‖e0 - 2⁻¹ • e0‖)) / ‖e0 - 2⁻¹ • e0‖)
  have e (l) : bump l / (2 * π ^ 2) * test l = ker (l - 0) * bump l + ker (l - e0) * bump l := by
    simp only [ker, test, sub_zero]; /-> ⊢ bump l / (2 * π ^ 2) * (1 / ‖l‖ ^ 2 + 1 / ‖l - e0‖ ^ 2) = 1 / (2 * π ^ 2 * ‖l‖ ^ 2) * bump l + 1 / (2 * π ^ 2 * ‖l - e0‖ ^ 2) * bump l -/ ring
  simp only [e]
  --> ⊢ Integrable (fun l => ker (l - 0) * bump l + ker (l - e0) * bump l) volume ∧ 1.85 ≤ ∫ (l : Space), ker (l - 0) * bump l + ker (l - e0) * bump l
  refine ⟨A.1.add B.1, ?_⟩
  --> ⊢ 1.85 ≤ ∫ (l : Space), ker (l - 0) * bump l + ker (l - e0) * bump l
  rw [integral_add A.1 B.1, A.2, B.2, n0, n1, one_div, arctan_inv_of_pos (by norm_num)]
  --> ⊢ 1.85 ≤ (π / 2 - (π / 2 - arctan 2⁻¹)) / 2⁻¹ + (π / 2 - (π / 2 - arctan 2⁻¹)) / 2⁻¹
  have h7 : 0.14 ≤ arctan 7⁻¹ := by
    refine le_trans ?_ (sin_le (by positivity))
    --> ⊢ 0.14 ≤ sin (arctan 7⁻¹)
    have : √(1 + 7⁻¹ ^ 2) ≤ 1.02 := sqrt_le_iff.2 (by norm_num)
    rw [sin_arctan, le_div_iff₀ (by positivity)]; /-> ⊢ 0.14 * √(1 + 7⁻¹ ^ 2) ≤ 7⁻¹ -/ linarith
  have := two_mul_arctan_inv_2_sub_arctan_inv_7
  --> this : 2 * arctan 2⁻¹ - arctan 7⁻¹ = π / 4
  have := pi_gt_d4
  --> this : 3.1415 < π
  simp only [div_inv_eq_mul]; /-> ⊢ 1.85 ≤ (π / 2 - (π / 2 - arctan 2⁻¹)) * 2 + (π / 2 - (π / 2 - arctan 2⁻¹)) * 2 -/ linarith

def gapW : Tri ℝ := fun a b c =>
  (1571 * (a + b) * (2 * a ^ 2 + 2 * b ^ 2 + 3 * c ^ 2) - 7400 * c * a * b) * a * b /
    (1000 * ((a ^ 2 + b ^ 2) * (2 * a ^ 2 + 2 * b ^ 2 + 3 * c ^ 2)))

lemma gapW_bound {a b c : ℝ} (ha : 0 < a) (hb : 0 < b) (hc : 0 < c) :
    0 ≤ gapW a b c ∧ gapW a b c ≤ 15 / 19 * (a + b + c) := by
  unfold gapW; constructor
  --> ⊢ 0 ≤ (1571 * (a + b) * (2 * a ^ 2 + 2 * b ^ 2 + 3 * c ^ 2) - 7400 * c * a * b) * a * b / (1000 * ((a ^ 2 + b ^ 2) * (2 * a ^ 2 + 2 * b ^ 2 + 3 * c ^ 2)))
  · have : 0 ≤ 1571 * (a + b) * (2 * a ^ 2 + 2 * b ^ 2 + 3 * c ^ 2) - 7400 * c * a * b := by
      have : 0 ≤ a * (b - c) ^ 2 + b * (a - c) ^ 2 := by positivity
      have : 0 ≤ (a + b) * c ^ 2 + 2 * (a ^ 3 + b ^ 3) := by positivity
      have : 0 ≤ c * a * b := by positivity
      linarith
    positivity
  --> ⊢ (1571 * (a + b) * (2 * a ^ 2 + 2 * b ^ 2 + 3 * c ^ 2) - 7400 * c * a * b) * a * b / (1000 * ((a ^ 2 + b ^ 2) * (2 * a ^ 2 + 2 * b ^ 2 + 3 * c ^ 2))) ≤ 15 / 19 * (a + b + c)
  · rw [div_le_iff₀ (by positivity)]
    --> ⊢ … ≤ 15 / 19 * (a + b + c) * …
    have : 0 ≤ (a + b) * (2 * a ^ 2 + 2 * b ^ 2 + 3 * c ^ 2) * (a - b) ^ 2 := by positivity
    have : 0 ≤ (a + b) * (2 * a ^ 2 + 2 * b ^ 2 + 3 * c ^ 2) * (a * b) := by positivity
    have : 0 ≤ c * (2 * a ^ 2 + 2 * b ^ 2 + 3 * c ^ 2) * (a ^ 2 + b ^ 2) := by positivity
    have : 0 ≤ c * (a * b) ^ 2 := by positivity
    linarith

lemma gapW_sum {x y z : ℝ} (hx : 0 < x) (hy : 0 ≤ y) (hz : 0 ≤ z) {a b c : ℝ}
    (ha : a = 2 * x + y + z) (hb : b = x + y + z) (hc : c = x + y) :
    gapW b c a + gapW c a b + gapW a b c ≤ 21 / 20 * (a + b + c) := by
  have : 0 < a := by linarith
  have : 0 < b := by linarith
  unfold gapW
  rw [div_add_div _ _ (by positivity) (by positivity), div_add_div _ _ (by positivity) (by positivity),
    div_le_iff₀ (by positivity), ← sub_nonneg, ha, hb, hc]
  ring_nf
  positivity

/-- Of finite kinetic energy. -/
def Adm (f : Space → ℝ) : Prop := Measurable f ∧ Integrable fun k => per k * f k ^ 2

lemma Adm.of_le {f g h} (hf : Adm f) (hg : Adm g) (hh : Measurable h) (C : ℝ)
    (hb : ∀ k, h k ^ 2 ≤ C * (f k ^ 2 + g k ^ 2)) : Adm h :=
  ⟨hh, ((hf.2.add hg.2).const_mul C).mono' (Measurable.aestronglyMeasurable (by fun_prop)) (ae_of_all _ fun k => by
    --> ⊢ ‖per k * h k ^ 2‖ ≤ C * ((fun k => per k * f k ^ 2) + fun k => per k * g k ^ 2) k
    have := per_pos k
    --> this : 0 < per k
    rw [norm_of_nonneg (by positivity), Pi.add_apply]; /-> ⊢ per k * h k ^ 2 ≤ C * (per k * f k ^ 2 + per k * g k ^ 2) -/ nlinarith [hb k])⟩

lemma Adm.mul {f} (hf : Adm f) (t : ℝ) : Adm fun k => t * f k :=
  hf.of_le hf (hf.1.const_mul t) (t ^ 2 / 2) fun k => by linarith
lemma Adm.sub {f g} (hf : Adm f) (hg : Adm g) : Adm fun k => f k - g k :=
  hf.of_le hg (hf.1.sub hg.1) 2 fun k => by linarith [sq_nonneg (f k + g k)]
lemma Adm.add {f g} (hf : Adm f) (hg : Adm g) : Adm fun k => f k + g k := by simpa using hf.sub (hg.mul (-1))
lemma Adm.abs {f} (hf : Adm f) : Adm fun k => |f k| := ⟨hf.1.abs, by simpa using hf.2⟩
lemma Adm.sum {u : ℕ → Space → ℝ} {n : ℕ} (h : ∀ i < n, Adm (u i)) : Adm fun l => ∑ i ∈ Finset.range n, u i l := by
  induction n with
  --> h : ∀ i < 0, Adm (u i)  ⊢ Adm fun l => ∑ i ∈ Finset.range 0, u i l
  | zero => simp [Adm]
  --> ih : (∀ i < n, Adm (u i)) → Adm fun l => ∑ i ∈ Finset.range n, u i l;  h : ∀ i < n + 1, Adm (u i)
  --> ⊢ Adm fun l => ∑ i ∈ Finset.range (n + 1), u i l
  | succ n ih => simpa only [Finset.sum_range_succ] using (ih fun i hi => h i (by omega)).add (h n (by omega))

lemma Adm.pair {f g : Space → ℝ} (hf : Adm f) (hg : Adm fun k => g k / per k) : Integrable fun k => f k * g k :=
  (((hf.add hg).2.sub (hf.sub hg).2).div_const 4).congr (ae_of_all _ fun k => by
    --> ⊢ (fun x => ((fun k => per k * (fun k => f k + g k / per k) k ^ 2) - fun k => per k * (fun k => f k - g k / per k) k ^ 2) x / 4) k = (fun k => f k * g k) k
    have := per_pos k
    --> this : 0 < per k
    simp only [Pi.sub_apply]; field_simp; /-> ⊢ (per k * f k + g k) ^ 2 - (per k * f k - g k) ^ 2 = per k * f k * g k * 4 -/ ring)

lemma Adm.of_decay {f} (hf : Measurable f) (C : ℝ) (hb : ∀ k, |f k| ≤ C / per k ^ 3) : Adm f := by
  refine ⟨hf, ((integrable_one_add_norm (E := Space) (μ := volume) (r := 5) (by norm_num)).const_mul (C ^ 2)).mono'
    (Measurable.aestronglyMeasurable (by fun_prop)) (ae_of_all _ fun k => ?_)⟩
  --> k : Space  ⊢ ‖per k * f k ^ 2‖ ≤ C ^ 2 * (1 + ‖k‖) ^ (-5)
  have := per_pos k
  --> this : 0 < per k
  rw [norm_of_nonneg (by positivity), rpow_neg (by positivity), rpow_ofNat, ← sq_abs]
  --> ⊢ per k * |f k| ^ 2 ≤ C ^ 2 * ((1 + ‖k‖) ^ 5)⁻¹
  calc _ ≤ per k * (C / per k ^ 3) ^ 2 := by gcongr; /-> ⊢ |f k| ≤ C / per k ^ 3 -/ exact hb k
    _ = C ^ 2 * (per k ^ 5)⁻¹ := by field_simp
    _ ≤ _ := by gcongr; unfold per; /-> ⊢ 1 + ‖k‖ ≤ ‖k‖ + ‖k - e0‖ + 1 -/ linarith [norm_nonneg (k - e0)]

lemma adm_bump : Adm fun k => bump k / per k := Adm.of_decay (by fun_prop) 6 fun k => by
  --> ⊢ |bump k / per k| ≤ 6 / per k ^ 3
  have := per_pos k
  --> this : 0 < per k
  rw [bump_eq, abs_of_pos (by positivity), pow_succ (per k) 2, ← div_div]
  --> ⊢ 4 / (2 * ‖k‖ ^ 2 + 2 * ‖k - e0‖ ^ 2 + 3) / per k ≤ 6 / per k ^ 2 / per k
  gcongr ?_ / _
  --> ⊢ 4 / (2 * ‖k‖ ^ 2 + 2 * ‖k - e0‖ ^ 2 + 3) ≤ 6 / per k ^ 2
  rw [div_le_div_iff₀ (by positivity) (by positivity), per]
  --> ⊢ 4 * (‖k‖ + ‖k - e0‖ + 1) ^ 2 ≤ 6 * (2 * ‖k‖ ^ 2 + 2 * ‖k - e0‖ ^ 2 + 3)
  linarith [sq_nonneg (‖k‖ - ‖k - e0‖), sq_nonneg (‖k‖ - 1), sq_nonneg (‖k - e0‖ - 1)]

def form (f : Space → ℝ) : ℝ := ∫ p, ker (p.2 - p.1) * (f p.1 * f p.2) ∂vol2

lemma Adm.kato {f} (hf : Adm f) : Integrable (fun p => ker (p.2 - p.1) * (f p.1 * f p.2)) vol2 ∧
    |form f| ≤ ∫ k, per k * f k ^ 2 := by
  refine schur (J := fun k l => ker (l - k)) (by fun_prop) (fun k l => ker_comm _ _) (fun _ _ _ => ker_nonneg _)
    measurable_test test_pos ?_ hf.1 hf.2
  --> ⊢ ∀ᵐ (k : Space), Integrable (fun l => ker (l - k) * test l) volume ∧ ∫ (l : Space), ker (l - k) * test l ≤ per k * test k
  filter_upwards [ae_ne3 0, ae_ne3 e0] with k h0 h1
  --> k : Space;  h0 : k ≠ 0;  h1 : k ≠ e0
  refine ⟨(pot_test h0 h1).1, ?_⟩
  --> ⊢ ∫ (l : Space), ker (l - k) * test l ≤ per k * test k
  rw [(pot_test h0 h1).2, per, test]
  --> ⊢ π / 2 / ‖k‖ + π / 2 / ‖k - e0‖ ≤ (‖k‖ + ‖k - e0‖ + 1) * (1 / ‖k‖ ^ 2 + 1 / ‖k - e0‖ ^ 2)
  have ha := norm_pos_iff.2 h0; have hb := norm_sub_pos_iff.2 h1
  --> ha : 0 < ‖k‖;  hb : 0 < ‖k - e0‖
  generalize ‖k‖ = a at *; generalize ‖k - e0‖ = b at *
  --> a : ℝ;  ha : 0 < a;  b : ℝ;  hb : 0 < b
  --> ⊢ π / 2 / a + π / 2 / b ≤ (a + b + 1) * (1 / a ^ 2 + 1 / b ^ 2)
  calc _ ≤ 4 / 2 / a + 4 / 2 / b := by gcongr <;> exact pi_le_four
    _ ≤ _ := by field_simp; /-> ⊢ 4 * a * b * (b + a) ≤ 2 * (a + b + 1) * (b ^ 2 + a ^ 2) -/ nlinarith [mul_nonneg (add_pos ha hb).le (sq_nonneg (a - b)), sq_nonneg a, sq_nonneg b]

lemma Adm.gapW {f} (hf : Adm f) : Integrable fun k => fib gapW k * f k ^ 2 := by
  have := hf.1
  --> this : Measurable f
  refine hf.2.mono' (Measurable.aestronglyMeasurable (by unfold fib Collapse.gapW; fun_prop)) ?_
  --> ⊢ ∀ᵐ (a : Space), ‖fib Collapse.gapW a * f a ^ 2‖ ≤ per a * f a ^ 2
  filter_upwards [ae_ne3 0, ae_ne3 e0] with k h0 h1
  --> k : Space;  h0 : k ≠ 0;  h1 : k ≠ e0  ⊢ ‖fib Collapse.gapW k * f k ^ 2‖ ≤ per k * f k ^ 2
  obtain ⟨h2, h3⟩ := gapW_bound (norm_pos_iff.2 h0) (norm_sub_pos_iff.2 h1) one_pos
  --> h2 : 0 ≤ Collapse.gapW ‖k‖ ‖k - e0‖ 1
  --> h3 : Collapse.gapW ‖k‖ ‖k - e0‖ 1 ≤ 15 / 19 * (‖k‖ + ‖k - e0‖ + 1)
  rw [fib, norm_of_nonneg (by positivity), per]
  --> ⊢ Collapse.gapW ‖k‖ ‖k - e0‖ 1 * f k ^ 2 ≤ (‖k‖ + ‖k - e0‖ + 1) * f k ^ 2
  gcongr; /-> ⊢ Collapse.gapW ‖k‖ ‖k - e0‖ 1 ≤ ‖k‖ + ‖k - e0‖ + 1 -/ linarith

/-- The spectral gap: Schur's test for the kernel less a kernel of rank one. -/
lemma Adm.gap {f} (hf : Adm f) (h : ∫ k, f k * bump k = 0) : form f ≤ ∫ k, fib Collapse.gapW k * f k ^ 2 := by
  have S := schur (J := fun k l => ker (l - k) - bump k * (bump l / (2 * π ^ 2))) (by fun_prop)
    (fun k l => by rw [ker_comm]; ring) (fun k l hl => ?_) measurable_test test_pos ?_ hf.1 hf.gapW
  --> S : Integrable (fun p => (ker (p.2 - p.1) - bump p.1 * (bump p.2 / (2 * π ^ 2))) * (f p.1 * f p.2)) vol2 ∧ |∫ (p : Space × Space), (ker (p.2 - p.1) - bump p.1 * (bump p.2 / (2 * π ^ 2))) * (f p.1 * f p.2) ∂vol2| ≤ ∫ (k : Space), fib Collapse.gapW k * f k ^ 2
  · refine le_trans (le_of_eq ?_) ((le_abs_self _).trans S.2)
    --> ⊢ form f = ∫ (p : Space × Space), (ker (p.2 - p.1) - bump p.1 * (bump p.2 / (2 * π ^ 2))) * (f p.1 * f p.2) ∂vol2
    rw [← sub_eq_zero, form, ← integral_sub hf.kato.1 S.1]
    --> ⊢ ∫ (a : Space × Space), ker (a.2 - a.1) * (f a.1 * f a.2) - (ker (a.2 - a.1) - bump a.1 * (bump a.2 / (2 * π ^ 2))) * (f a.1 * f a.2) ∂vol2 = 0
    trans ∫ p, (f p.1 * bump p.1) * (f p.2 * bump p.2 / (2 * π ^ 2)) ∂vol2
    --> ⊢ … = ∫ (p : Space × Space), f p.1 * bump p.1 * (f p.2 * bump p.2 / (2 * π ^ 2)) ∂vol2
    · congr 1; ext p; /-> p : Space × Space  ⊢ ker (p.2 - p.1) * (f p.1 * f p.2) - (ker (p.2 - p.1) - bump p.1 * (bump p.2 / (2 * π ^ 2))) * (f p.1 * f p.2) = … -/ ring
    --> ⊢ ∫ (p : Space × Space), f p.1 * bump p.1 * (f p.2 * bump p.2 / (2 * π ^ 2)) ∂vol2 = 0
    rw [integral_prod_mul (fun k => f k * bump k) (fun k => f k * bump k / (2 * π ^ 2)), h, zero_mul]
  --> k l : Space;  hl : l ≠ k  ⊢ 0 ≤ ker (l - k) - bump k * (bump l / (2 * π ^ 2))
  · have hd := norm_sub_pos_iff.2 hl
    --> hd : 0 < ‖l - k‖
    have t := norm_sub_le (l - (2⁻¹ : ℝ) • e0) (k - (2⁻¹ : ℝ) • e0)
    --> t : ‖l - 2⁻¹ • e0 - (k - 2⁻¹ • e0)‖ ≤ ‖l - 2⁻¹ • e0‖ + ‖k - 2⁻¹ • e0‖
    rw [sub_sub_sub_cancel_right] at t
    --> t : ‖l - k‖ ≤ ‖l - 2⁻¹ • e0‖ + ‖k - 2⁻¹ • e0‖
    simp only [ker, bump, sub_nonneg]
    --> ⊢ 1 / (‖k - 2⁻¹ • e0‖ ^ 2 + 1 ^ 2) * (1 / (‖l - 2⁻¹ • e0‖ ^ 2 + 1 ^ 2) / (2 * π ^ 2)) ≤ 1 / (2 * π ^ 2 * ‖l - k‖ ^ 2)
    generalize ‖l - (2⁻¹ : ℝ) • e0‖ = a at *; generalize ‖k - (2⁻¹ : ℝ) • e0‖ = b at *
    --> a b : ℝ;  t : ‖l - k‖ ≤ a + b
    --> ⊢ 1 / (b ^ 2 + 1 ^ 2) * (1 / (a ^ 2 + 1 ^ 2) / (2 * π ^ 2)) ≤ 1 / (2 * π ^ 2 * ‖l - k‖ ^ 2)
    field_simp; /-> ⊢ ‖l - k‖ ^ 2 ≤ (b ^ 2 + 1) * (a ^ 2 + 1) -/ nlinarith [sq_nonneg (a * b - 1)]
  --> ⊢ ∀ᵐ (k : Space), Integrable (fun l => (ker (l - k) - bump k * (bump l / (2 * π ^ 2))) * test l) volume ∧ ∫ (l : Space), (ker (l - k) - bump k * (bump l / (2 * π ^ 2))) * test l ≤ fib Collapse.gapW k * test k
  · filter_upwards [ae_ne3 0, ae_ne3 e0] with k h0 h1
    --> k : Space;  h0 : k ≠ 0;  h1 : k ≠ e0
    simp only [sub_mul, mul_assoc (bump k)]
    --> ⊢ Integrable (fun l => ker (l - k) * test l - bump k * (bump l / (2 * π ^ 2) * test l)) volume ∧ ∫ (l : Space), ker (l - k) * test l - bump k * (bump l / (2 * π ^ 2) * test l) ≤ fib Collapse.gapW k * test k
    refine ⟨(pot_test h0 h1).1.sub (bump_test.1.const_mul _), ?_⟩
    --> ⊢ ∫ (l : Space), ker (l - k) * test l - bump k * (bump l / (2 * π ^ 2) * test l) ≤ fib Collapse.gapW k * test k
    rw [integral_sub (pot_test h0 h1).1 (bump_test.1.const_mul _), integral_const_mul, (pot_test h0 h1).2]
    --> ⊢ π / 2 / ‖k‖ + π / 2 / ‖k - e0‖ - bump k * ∫ (a : Space), bump a / (2 * π ^ 2) * test a ≤ fib Collapse.gapW k * test k
    have ha := norm_pos_iff.2 h0; have hb := norm_sub_pos_iff.2 h1
    --> ha : 0 < ‖k‖;  hb : 0 < ‖k - e0‖
    have : π ≤ 3.142 := by linarith [pi_lt_d4]
    have := bump_test.2
    --> this : 1.85 ≤ ∫ (l : Space), bump l / (2 * π ^ 2) * test l
    have : 0 ≤ bump k := by unfold bump; /-> ⊢ 0 ≤ 1 / (‖k - 2⁻¹ • e0‖ ^ 2 + 1 ^ 2) -/ positivity
    calc _ ≤ 3.142 / 2 / ‖k‖ + 3.142 / 2 / ‖k - e0‖ - bump k * 1.85 := by gcongr
      _ = _ := by rw [bump_eq, fib, Collapse.gapW, test]; field_simp; /-> ⊢ (‖k‖ ^ 2 + ‖k - e0‖ ^ 2) * (3.142 * (‖k - e0‖ + ‖k‖) * (2 * (‖k‖ ^ 2 + ‖k - e0‖ ^ 2) + 3) - 2 * ‖k‖ * ‖k - e0‖ * 4 * 1.85) * 1000 = 2 * ((2 * (‖k‖ ^ 2 + ‖k - e0‖ ^ 2) + 3) * 1571 * (‖k‖ + ‖k - e0‖) - ‖k‖ * ‖k - e0‖ * 7400) * (‖k - e0‖ ^ 2 + ‖k‖ ^ 2) -/ ring

lemma form_shift {f u U : Space → ℝ} (hf : Adm f) (hu : Adm u) (hU : ∀ᵐ k, PotAt u k (U k)) :
    form f = form (fun k => f k - u k) + ∫ k, (2 * f k - u k) * U k := by
  have hw := (hf.mul 2).sub hu
  --> hw : Adm fun k => 2 * f k - u k
  have := hf.1; have := hu.1
  --> this✝ : Measurable f;  this : Measurable u
  let A (p : Space × Space) := (2 * f p.1 - u p.1) * (ker (p.2 - p.1) * u p.2)
  have iA : Integrable A vol2 := (hw.abs.add hu.abs).kato.1.mono' (Measurable.aestronglyMeasurable (by fun_prop))
    (ae_of_all _ fun p => by
      --> p : Space × Space
      --> ⊢ ‖A p‖ ≤ ker (p.2 - p.1) * ((|2 * f p.1 - u p.1| + |u p.1|) * (|2 * f p.2 - u p.2| + |u p.2|))
      have := ker_nonneg (p.2 - p.1)
      --> this : 0 ≤ ker (p.2 - p.1)
      simp only [A, norm_mul, norm_eq_abs, abs_of_nonneg this]
      --> ⊢ |2 * f p.1 - u p.1| * (ker (p.2 - p.1) * |u p.2|) ≤ …
      rw [mul_left_comm]; /-> ⊢ ker (p.2 - p.1) * (|2 * f p.1 - u p.1| * |u p.2|) ≤ … -/ gcongr <;> simp)
  have e : ∫ k, (2 * f k - u k) * U k = ∫ p, (A p + A p.swap) / 2 ∂vol2 := by
    rw [integral_div, integral_add iA (by exact iA.swap), integral_prod_swap, add_self_div_two, integral_prod _ iA]
    --> ⊢ ∫ (k : Space), (2 * f k - u k) * U k = ∫ (x : Space), ∫ (y : Space), A (x, y) ∂volume
    exact integral_congr_ae (hU.mono fun k hk => by simp only [A, integral_const_mul, hk.2])
  rw [e, form, form, ← integral_add (hf.sub hu).kato.1 (by exact (iA.add iA.swap).div_const 2)]
  --> ⊢ ∫ (p : Space × Space), ker (p.2 - p.1) * (f p.1 * f p.2) ∂vol2 = ∫ (a : Space × Space), ker (a.2 - a.1) * ((f a.1 - u a.1) * (f a.2 - u a.2)) + (A a + A a.swap) / 2 ∂vol2
  congr 1; ext p; simp only [A, Prod.swap, ker_comm p.1 p.2]; /-> p : Space × Space  ⊢ ker (p.2 - p.1) * (f p.1 * f p.2) = ker (p.2 - p.1) * ((f p.1 - u p.1) * (f p.2 - u p.2)) + ((2 * f p.1 - u p.1) * (ker (p.2 - p.1) * u p.2) + (2 * f p.2 - u p.2) * (ker (p.2 - p.1) * u p.1)) / 2 -/ ring

lemma Adm.ineq {f} (hf : Adm f) (h0 : ∀ k, 0 ≤ f k) {κ : ℝ} (hκ : 0 < κ) :
    ofReal κ * (3 * coul fun k => ofReal (f k)) ≤ ∫⁻ k, ofReal (per k) * ofReal (f k) ^ 2 ↔
      κ * (3 * form f) ≤ ∫ k, per k * f k ^ 2 := by
  have := hf.1
  --> this : Measurable f
  have n (k) : 0 ≤ per k * f k ^ 2 := mul_nonneg (per_pos k).le (sq_nonneg _)
  rw [← ENNReal.ofReal_le_ofReal_iff (integral_nonneg n), ENNReal.ofReal_mul hκ.le, ENNReal.ofReal_mul (by norm_num), form,
    ofReal_integral_eq_lintegral_ofReal hf.2 (ae_of_all _ n), ofReal_integral_eq_lintegral_ofReal hf.kato.1
    (ae_of_all _ fun p => mul_nonneg (ker_nonneg _) (mul_nonneg (h0 _) (h0 _))), lintegral_prod _ (by fun_prop)]
  --> ⊢ … ↔ ofReal κ * (ofReal 3 * ∫⁻ (x : Space), ∫⁻ (y : Space), ofReal (ker ((x, y).2 - (x, y).1) * (f (x, y).1 * f (x, y).2)) ∂volume) ≤ ∫⁻ (x : Space), ofReal (per x * f x ^ 2)
  simp only [coul, ENNReal.ofReal_mul (ker_nonneg _), ENNReal.ofReal_mul (h0 _), ENNReal.ofReal_mul (per_pos _).le,
    ENNReal.ofReal_pow (h0 _), ENNReal.ofReal_ofNat]

end Collapse
end

/-! ## Both bounds from one approximate eigenfunction, with errors quadratic in its residual -/
noncomputable section
namespace Collapse
open Set Filter Topology Real
open scoped ENNReal
open ENNReal (ofReal)

/-- `φ` is a trial function that is symmetric in one pair, and `χ` is that pair's attraction applied to it. -/
structure Trial (φ χ : Tri ℝ) : Prop where
  mφ : Meas3 φ
  mχ : Meas3 χ
  sφ : ∀ a b c, φ a b c = φ b a c
  sχ : ∀ a b c, χ a b c = χ b a c
  hφ : Hom 7 φ
  hχ : Hom 5 χ
  aφ : Adm (fib φ)
  aχ : Adm fun k => fib χ k / per k
  pot : ∀ᵐ k, PotAt (fib φ) k (fib χ k)

def excess {K} [Field K] (κ C T p0 p1 p2 c0 c1 c2 : K) : K :=
  κ * (c0 + c1 + c2) / T * (c0 + c1 + c2) - (p0 * c0 + p1 * c1 + p2 * c2) + C * T *
    ((κ * (c0 + c1 + c2) / T - p0) ^ 2 + (κ * (c0 + c1 + c2) / T - p1) ^ 2 + (κ * (c0 + c1 + c2) / T - p2) ^ 2)

def QQ {K} [Field K] (φ χ : K → K → K → K) (κ C a b c : K) : K :=
  excess κ C (a + b + c) (φ b c a) (φ c a b) (φ a b c) (χ b c a) (χ c a b) (χ a b c)

lemma temple_point {κ T W0 W1 W2 : ℝ} (hκ : 0 < κ) (hκ' : κ ≤ 0.902) (hT : 0 < T)
    (h0 : 0 ≤ W0 ∧ W0 ≤ 15 / 19 * T) (h1 : 0 ≤ W1 ∧ W1 ≤ 15 / 19 * T) (h2 : 0 ≤ W2 ∧ W2 ≤ 15 / 19 * T)
    (hW : W0 + W1 + W2 ≤ 21 / 20 * T) (g t p0 p1 p2 c0 c1 c2 : ℝ) :
    W0 * (g - t * p0) ^ 2 + W1 * (g - t * p1) ^ 2 + W2 * (g - t * p2) ^ 2 + 2 * g * t * (c0 + c1 + c2)
      - t ^ 2 * (p0 * c0 + p1 * c1 + p2 * c2) - κ⁻¹ * T * g ^ 2 ≤ t ^ 2 * excess κ 15 T p0 p1 p2 c0 c1 c2 := by
  unfold excess
  --> ⊢ … ≤ t ^ 2 * (κ * (c0 + c1 + c2) / T * (c0 + c1 + c2) - (p0 * c0 + p1 * c1 + p2 * c2) + 15 * T * ((κ * (c0 + c1 + c2) / T - p0) ^ 2 + (κ * (c0 + c1 + c2) / T - p1) ^ 2 + (κ * (c0 + c1 + c2) / T - p2) ^ 2))
  have e : c0 + c1 + c2 = κ⁻¹ * T * (κ * (c0 + c1 + c2) / T) := by field_simp
  generalize κ * (c0 + c1 + c2) / T = y at *
  --> y : ℝ;  e : c0 + c1 + c2 = κ⁻¹ * T * y
  --> ⊢ … ≤ t ^ 2 * (y * (c0 + c1 + c2) - (p0 * c0 + p1 * c1 + p2 * c2) + 15 * T * ((y - p0) ^ 2 + (y - p1) ^ 2 + (y - p2) ^ 2))
  rw [e]
  --> ⊢ … + 2 * g * t * (κ⁻¹ * T * y) - … - κ⁻¹ * T * g ^ 2 ≤ t ^ 2 * (y * (κ⁻¹ * T * y) - (p0 * c0 + p1 * c1 + p2 * c2) + …)
  have k {W} (h : 0 ≤ W ∧ W ≤ 15 / 19 * T) (p) :
      W * (g - t * p) ^ 2 ≤ 19 / 18 * W * (g - t * y) ^ 2 + 15 * T * (t * (y - p)) ^ 2 := by
    linarith [mul_nonneg h.1 (sq_nonneg (g - t * y - 18 * t * (y - p))),
      mul_le_mul_of_nonneg_right h.2 (sq_nonneg (t * (y - p)))]
  have l : 19 / 18 * (21 / 20) ≤ κ⁻¹ := by rw [← one_div, le_div_iff₀ hκ]; /-> ⊢ 19 / 18 * (21 / 20) * κ ≤ 1 -/ linarith
  linarith [k h0 p0, k h1 p1, k h2 p2, mul_le_mul_of_nonneg_right hW (sq_nonneg (g - t * y)),
    mul_le_mul_of_nonneg_right l (mul_nonneg hT.le (sq_nonneg (g - t * y)))]

lemma gapW_hom {s : ℝ} (hs : 0 < s) (a b c : ℝ) : gapW (s * a) (s * b) (s * c) = s * gapW a b c := by
  unfold gapW
  --> ⊢ (1571 * (s * a + s * b) * (2 * (s * a) ^ 2 + 2 * (s * b) ^ 2 + 3 * (s * c) ^ 2) - 7400 * (s * c) * (s * a) * (s * b)) * (s * a) * (s * b) / (1000 * (((s * a) ^ 2 + (s * b) ^ 2) * (2 * (s * a) ^ 2 + 2 * (s * b) ^ 2 + 3 * (s * c) ^ 2))) = s * ((1571 * (a + b) * (2 * a ^ 2 + 2 * b ^ 2 + 3 * c ^ 2) - 7400 * c * a * b) * a * b / (1000 * ((a ^ 2 + b ^ 2) * (2 * a ^ 2 + 2 * b ^ 2 + 3 * c ^ 2))))
  rw [← mul_div_assoc]
  --> ⊢ … = s * (… * b) / …
  conv_rhs => rw [← mul_div_mul_left _ _ (pow_pos hs 4).ne']
  --> ⊢ … = s ^ 4 * (s * …) / (s ^ 4 * …)
  congr 1 <;> ring

lemma Trial.core {φ χ g : Tri ℝ} (h : Trial φ χ) {κ t : ℝ} (hκ : 0 < κ) (hκ' : κ ≤ 0.902)
    (hQ : Integrable (onSq (QQ φ χ κ 15)) square) (mg : Meas3 g) (s12 : ∀ a b c, g a b c = g b a c)
    (s23 : ∀ a b c, g a b c = g a c b) (hg : Hom 7 g) (ag : Adm (fib g))
    (ho : ∫ k, (fib g k - t * fib φ k) * bump k = 0) :
    form (fib g) - κ⁻¹ / 3 * ∫ k, per k * fib g k ^ 2 ≤ 2 * π * (2 * t ^ 2 * ∫ p, onSq (QQ φ χ κ 15) p ∂square) := by
  have au := h.aφ.mul t
  --> au : Adm fun k => t * fib φ k
  let F : Tri ℝ := fun a b c => gapW a b c * (g a b c - t * φ a b c) ^ 2 +
    (2 * g a b c - t * φ a b c) * (t * χ a b c) - κ⁻¹ / 3 * ((a + b + c) * g a b c ^ 2)
  have i1 := (ag.sub au).gapW
  --> i1 : Integrable (fun k => fib gapW k * (fib g k - t * fib φ k) ^ 2) volume
  have i2 := ((ag.mul 2).sub au).pair (g := fun k => t * fib χ k) (by simpa only [mul_div_assoc] using h.aχ.mul t)
  --> i2 : Integrable (fun k => (2 * fib g k - t * fib φ k) * (t * fib χ k)) volume
  have i3 := ag.2.const_mul (κ⁻¹ / 3)
  --> i3 : Integrable (fun x => κ⁻¹ / 3 * (per x * fib g x ^ 2)) volume
  obtain ⟨iF, eF⟩ := integral_fib (F := F)
    (by have := h.mφ; have := h.mχ; simp only [Meas3, F, gapW] at *; fun_prop)
    (fun s hs a b c => by simp only [F, hg s hs, h.hφ s hs, h.hχ s hs, gapW_hom (pow_pos hs 2)]; /-> s : ℝ;  hs : s > 0;  a b c : ℝ  ⊢ s ^ 2 * gapW a b c * (g a b c / s ^ 7 - t * (φ a b c / s ^ 7)) ^ 2 + (2 * (g a b c / s ^ 7) - t * (φ a b c / s ^ 7)) * (t * (χ a b c / s ^ 5)) - κ⁻¹ / 3 * ((s ^ 2 * a + s ^ 2 * b + s ^ 2 * c) * (g a b c / s ^ 7) ^ 2) = (gapW a b c * (g a b c - t * φ a b c) ^ 2 + (2 * g a b c - t * φ a b c) * (t * χ a b c) - κ⁻¹ / 3 * ((a + b + c) * g a b c ^ 2)) / s ^ 12 -/ field_simp)
    ((i1.add i2).sub i3)
  --> iF : Integrable (onSq (sym F)) square
  --> eF : ∫ (k : Space), fib F k = 2 * π * ∫ (p : ℝ × ℝ), onSq (sym F) p ∂square
  have e := integral_sub (i1.fun_add i2) i3
  --> e : ∫ (a : Space), fib gapW a * (fib g a - t * fib φ a) ^ 2 + (2 * fib g a - t * fib φ a) * (t * fib χ a) - κ⁻¹ / 3 * (per a * fib g a ^ 2) = (∫ (a : Space), fib gapW a * (fib g a - t * fib φ a) ^ 2 + (2 * fib g a - t * fib φ a) * (t * fib χ a)) - ∫ (a : Space), κ⁻¹ / 3 * (per a * fib g a ^ 2)
  rw [integral_add i1 i2, integral_const_mul] at e
  --> e : … = ((∫ (a : Space), …) + ∫ (a : Space), …) - κ⁻¹ / 3 * ∫ (a : Space), per a * fib g a ^ 2
  change ∫ k, fib F k = _ at e
  --> e : ∫ (k : Space), fib F k = …
  have := (ag.sub au).gap ho
  --> this : (form fun k => fib g k - t * fib φ k) ≤ ∫ (k : Space), fib gapW k * (fib g k - t * fib φ k) ^ 2
  rw [form_shift ag au (h.pot.mono fun k hk => hk.mul t)]
  --> ⊢ ((form fun k => fib g k - t * fib φ k) + ∫ (k : Space), (2 * fib g k - t * fib φ k) * (t * fib χ k)) - … ≤ …
  refine le_trans (b := ∫ k, fib F k) (by linarith) ?_
  --> ⊢ ∫ (k : Space), fib F k ≤ 2 * π * (2 * t ^ 2 * ∫ (p : ℝ × ℝ), onSq (QQ φ χ κ 15) p ∂square)
  rw [eF, ← integral_const_mul (2 * t ^ 2)]
  --> ⊢ 2 * π * ∫ (p : ℝ × ℝ), onSq (sym F) p ∂square ≤ 2 * π * ∫ (a : ℝ × ℝ), 2 * t ^ 2 * onSq (QQ φ χ κ 15) a ∂square
  refine mul_le_mul_of_nonneg_left (integral_mono_ae iF (hQ.const_mul _) ?_) (by positivity)
  --> ⊢ onSq (sym F) ≤ᵐ[square] fun a => 2 * t ^ 2 * onSq (QQ φ χ κ 15) a
  filter_upwards [ae_square] with p ⟨hj, h1, h2, h3⟩
  --> p : ℝ × ℝ;  hj : 0 < jac p;  h1 : 1 < sb p;  h2 : sb p < sa p;  h3 : sa p < sb p + 1
  --> ⊢ onSq (sym F) p ≤ 2 * t ^ 2 * onSq (QQ φ χ κ 15) p
  dsimp only [onSq]
  --> ⊢ jac p * sym F (sa p) (sb p) 1 ≤ 2 * t ^ 2 * (jac p * QQ φ χ κ 15 (sa p) (sb p) 1)
  generalize sa p = a at h2 h3; generalize sb p = b at h1 h2 h3
  --> a b : ℝ;  h1 : 1 < b;  h2 : b < a;  h3 : a < b + 1
  --> ⊢ jac p * sym F a b 1 ≤ 2 * t ^ 2 * (jac p * QQ φ χ κ 15 a b 1)
  have hW := gapW_sum (x := a - b) (y := b + 1 - a) (z := b - 1) (a := a) (b := b) (c := 1)
    (by linarith) (by linarith) (by linarith) (by ring) (by ring) (by ring)
  --> hW : gapW b 1 a + gapW 1 a b + gapW a b 1 ≤ 21 / 20 * (a + b + 1)
  have ha : 0 < a := by linarith
  have hb : 0 < b := by linarith
  have P := temple_point hκ hκ' (T := a + b + 1) (by positivity)
    ((gapW_bound hb one_pos ha).imp_right fun _ => by linarith)
    ((gapW_bound one_pos ha hb).imp_right fun _ => by linarith) (gapW_bound ha hb one_pos) hW (g a b 1) t
    (φ b 1 a) (φ 1 a b) (φ a b 1) (χ b 1 a) (χ 1 a b) (χ a b 1)
  --> P : gapW b 1 a * (g a b 1 - t * φ b 1 a) ^ 2 + gapW 1 a b * (g a b 1 - t * φ 1 a b) ^ 2 + gapW a b 1 * (g a b 1 - t * φ a b 1) ^ 2 + 2 * g a b 1 * t * (χ b 1 a + χ 1 a b + χ a b 1) - t ^ 2 * (φ b 1 a * χ b 1 a + φ 1 a b * χ 1 a b + φ a b 1 * χ a b 1) - κ⁻¹ * (a + b + 1) * g a b 1 ^ 2 ≤ t ^ 2 * excess κ 15 (a + b + 1) (φ b 1 a) (φ 1 a b) (φ a b 1) (χ b 1 a) (χ 1 a b) (χ a b 1)
  have sW (a b c) : gapW a b c = gapW b a c := by unfold gapW; /-> ⊢ (1571 * (a + b) * (2 * a ^ 2 + 2 * b ^ 2 + 3 * c ^ 2) - 7400 * c * a * b) * a * b / (1000 * ((a ^ 2 + b ^ 2) * (2 * a ^ 2 + 2 * b ^ 2 + 3 * c ^ 2))) = (1571 * (b + a) * (2 * b ^ 2 + 2 * a ^ 2 + 3 * c ^ 2) - 7400 * c * b * a) * b * a / (1000 * ((b ^ 2 + a ^ 2) * (2 * b ^ 2 + 2 * a ^ 2 + 3 * c ^ 2))) -/ congr 1 <;> ring
  have : sym F a b 1 ≤ 2 * t ^ 2 * QQ φ χ κ 15 a b 1 := by
    simp only [sym, F, QQ]
    rw [h.sφ b a, h.sφ a 1, h.sφ 1 b, h.sχ b a, h.sχ a 1, h.sχ 1 b, sW b a, sW a 1, sW 1 b,
      s12 1 b, s23 b 1, s12 b a, s12 1 a, s23 a 1]
    linarith
  linarith [mul_le_mul_of_nonneg_left this hj.le]

theorem Trial.lower {φ χ : Tri ℝ} (h : Trial φ χ) {κ : ℝ} (hκ : 0 < κ) (hκ' : κ ≤ 0.902)
    (hQ : ∫ p, onSq (QQ φ χ κ 15) p ∂square < 0) : ShapeIneq κ := by
  intro G hG
  --> G : Tri ℝ≥0∞;  hG : Shape G
  --> ⊢ ofReal κ * (3 * coul (fib G)) ≤ ∫⁻ (k : Space), ofReal (per k) * fib G k ^ 2
  have iQ := Integrable.of_integral_ne_zero hQ.ne
  --> iQ : Integrable (onSq (QQ φ χ κ 15)) square
  by_cases top : ∫⁻ k, ofReal (per k) * fib G k ^ 2 = ∞
  --> top : ∫⁻ (k : Space), ofReal (per k) * fib G k ^ 2 = ∞
  · simp [top]
  --> top : ¬∫⁻ (k : Space), ofReal (per k) * fib G k ^ 2 = ∞
  let g : Tri ℝ := fun a b c => (G a b c).toReal
  have mG := hG.meas.fib
  --> mG : Measurable (fib G)
  have mg : Meas3 g := Measurable.ennreal_toReal hG.meas
  have ae : fib G =ᵐ[volume] fun k => ofReal (fib g k) := by
    filter_upwards [ae_lt_top (by fun_prop) top] with k hk
    --> k : Space;  hk : ofReal (per k) * fib G k ^ 2 < ∞  ⊢ fib G k = ofReal (fib g k)
    refine (ENNReal.ofReal_toReal fun (e : fib G k = ∞) => ?_).symm
    --> e : fib G k = ∞  ⊢ False
    simp [e, ENNReal.mul_top, per_pos] at hk
  have ag : Adm (fib g) := ⟨mg.fib, (integrable_toReal_of_lintegral_ne_top (by fun_prop) top).congr
    (ae_of_all _ fun k => by simp [(per_pos k).le, fib, g])⟩
  rw [coul_congr ae, lintegral_congr_ae (g := fun k => ofReal (per k) * ofReal (fib g k) ^ 2)
    (ae.mono fun k hk => by simp only [hk]), ag.ineq (fun k => ENNReal.toReal_nonneg) hκ]
  --> ⊢ κ * (3 * form (fib g)) ≤ ∫ (k : Space), per k * fib g k ^ 2
  have nz : ∫ k, fib φ k * bump k ≠ 0 := fun e => by
    --> e : ∫ (k : Space), fib φ k * bump k = 0  ⊢ False
    have := h.core (g := fun _ _ _ => 0) (t := -1) hκ hκ' iQ measurable_const (by simp) (by simp) (by simp [Hom])
      ⟨measurable_const, by simp [fib]⟩ (by simpa [fib] using e)
    --> this : form (fib fun x x_1 x_2 => 0) - κ⁻¹ / 3 * ∫ (k : Space), per k * fib (fun x x_1 x_2 => 0) k ^ 2 ≤ 2 * π * (2 * (-1) ^ 2 * ∫ (p : ℝ × ℝ), onSq (QQ φ χ κ 15) p ∂square)
    simp only [form, fib, mul_zero, zero_pow two_ne_zero, integral_zero] at this
    --> this : 0 - 0 ≤ 2 * π * (2 * (-1) ^ 2 * ∫ (p : ℝ × ℝ), onSq (QQ φ χ κ 15) p ∂square)
    nlinarith [pi_pos]
  set t := (∫ k, fib g k * bump k) / ∫ k, fib φ k * bump k
  have := (h.core (t := t) hκ hκ' iQ mg (fun a b c => congrArg ENNReal.toReal (hG.s12 a b c)) (fun a b c => congrArg ENNReal.toReal (hG.s23 a b c))
    (fun s hs a b c => by
      --> s : ℝ;  hs : s > 0;  a b c : ℝ  ⊢ g (s ^ 2 * a) (s ^ 2 * b) (s ^ 2 * c) = g a b c / s ^ 7
      simp only [g]
      --> ⊢ (G (s ^ 2 * a) (s ^ 2 * b) (s ^ 2 * c)).toReal = (G a b c).toReal / s ^ 7
      rw [← hG.hom s hs a b c, ENNReal.toReal_mul, ENNReal.toReal_ofReal (by positivity)]; field_simp) ag (by
      --> ⊢ ∫ (k : Space), (fib g k - t * fib φ k) * bump k = 0
      simp only [sub_mul, mul_assoc]
      --> ⊢ ∫ (k : Space), fib g k * bump k - t * (fib φ k * bump k) = 0
      rw [integral_sub (ag.pair adm_bump) ((h.aφ.pair adm_bump).const_mul _), integral_const_mul,
        div_mul_cancel₀ _ nz, sub_self])).trans
    (mul_nonpos_of_nonneg_of_nonpos (by positivity) (mul_nonpos_of_nonneg_of_nonpos (by positivity) hQ.le))
  --> this : form (fib g) - κ⁻¹ / 3 * ∫ (k : Space), per k * fib g k ^ 2 ≤ 0
  rw [← le_inv_mul_iff₀ hκ]; /-> ⊢ 3 * form (fib g) ≤ κ⁻¹ * ∫ (k : Space), per k * fib g k ^ 2 -/ linarith

theorem Trial.upper {φ χ : Tri ℝ} (h : Trial φ χ) {κ : ℝ} (hκ : 0 < κ)
    (hQ : 0 < ∫ p, onSq (QQ φ χ κ (-1)) p ∂square) : ¬ShapeIneq κ := by
  intro S
  --> S : ShapeIneq κ  ⊢ False
  obtain ⟨g, eg⟩ : ∃ g : Tri ℝ, ∀ a b c, g a b c = κ * (χ b c a + χ c a b + χ a b c) / (a + b + c) :=
    ⟨_, fun _ _ _ => rfl⟩
  have mg : Meas3 g := by
    simp only [Meas3, eg]
    --> ⊢ Measurable fun p => κ * (χ p.2.1 p.2.2 p.1 + χ p.2.2 p.1 p.2.1 + χ p.1 p.2.1 p.2.2) / (p.1 + p.2.1 + p.2.2)
    exact (((Measurable.add h.mχ.app h.mχ.app).add h.mχ.app).const_mul κ).div (by fun_prop)
  have s12 (a b c) : g a b c = g b a c := by rw [eg, eg, h.sχ a b, h.sχ b c, h.sχ c a]; /-> ⊢ κ * (χ c b a + χ a c b + χ b a c) / (a + b + c) = κ * (χ a c b + χ c b a + χ b a c) / (b + a + c) -/ ring
  have s23 (a b c) : g a b c = g a c b := by rw [eg, eg, h.sχ a b, h.sχ b c, h.sχ c a]; /-> ⊢ κ * (χ c b a + χ a c b + χ b a c) / (a + b + c) = κ * (χ c b a + χ b a c + χ a c b) / (a + c + b) -/ ring
  have hg : Hom 7 g := fun s hs a b c => by
    --> s : ℝ;  hs : s > 0;  a b c : ℝ  ⊢ g (s ^ 2 * a) (s ^ 2 * b) (s ^ 2 * c) = g a b c / s ^ 7
    simp only [eg, h.hχ s hs, ← mul_add]; generalize a + b + c = T; /-> T : ℝ  ⊢ κ * (χ b c a / s ^ 5 + χ c a b / s ^ 5 + χ a b c / s ^ 5) / (s ^ 2 * T) = κ * (χ b c a + χ c a b + χ a b c) / T / s ^ 7 -/ ring
  have ag : Adm (fib g) := by
    have ab (k) : |per k| = per k := abs_of_pos (per_pos k)
    let A : Tri ℝ := fun a b c => |a + b + c| * g a b c ^ 2
    let B : Tri ℝ := fun a b c => |a + b + c| * (χ a b c / (a + b + c)) ^ 2
    have mA : Meas3 A := by simp only [Meas3, A] at *; /-> mg : Measurable fun p => g p.1 p.2.1 p.2.2  ⊢ Measurable fun p => |p.1 + p.2.1 + p.2.2| * g p.1 p.2.1 p.2.2 ^ 2 -/ fun_prop
    have iB := (integrable_fib (F := B) (by have := h.mχ; simp only [Meas3, B] at *; /-> mg : Measurable fun p => g p.1 p.2.1 p.2.2;  mA : Measurable fun p => A p.1 p.2.1 p.2.2;  this : Measurable fun p => χ p.1 p.2.1 p.2.2  ⊢ Measurable fun p => |p.1 + p.2.1 + p.2.2| * (χ p.1 p.2.1 p.2.2 / (p.1 + p.2.1 + p.2.2)) ^ 2 -/ fun_prop)
      (fun s hs a b c => by simp only [B, h.hχ s hs, ← mul_add, abs_mul, abs_sq]; /-> s : ℝ;  hs : s > 0;  a b c : ℝ  ⊢ s ^ 2 * |a + b + c| * (χ a b c / s ^ 5 / (s ^ 2 * (a + b + c))) ^ 2 = |a + b + c| * (χ a b c / (a + b + c)) ^ 2 / s ^ 12 -/ field_simp)
      (fun _ _ _ => by positivity)).1 (h.aχ.2.congr (ae_of_all _ fun k => congrArg (· * _) (ab k).symm))
    --> iB : Integrable (onSq (sym B)) square
    refine ⟨mg.fib, ((integrable_fib mA
      (fun s hs a b c => by simp only [A, hg s hs, ← mul_add, abs_mul, abs_sq]; /-> s : ℝ;  hs : s > 0;  a b c : ℝ  ⊢ s ^ 2 * |a + b + c| * (g a b c / s ^ 7) ^ 2 = |a + b + c| * g a b c ^ 2 / s ^ 12 -/ field_simp)
      (fun _ _ _ => by positivity)).2 ?_).congr (ae_of_all _ fun k => congrArg (· * _) (ab k))⟩
    --> ⊢ Integrable (onSq (sym A)) square
    refine (iB.const_mul (9 * κ ^ 2)).mono' mA.sym.onSq.aestronglyMeasurable ?_
    --> ⊢ ∀ᵐ (a : ℝ × ℝ) ∂square, ‖onSq (sym A) a‖ ≤ 9 * κ ^ 2 * onSq (sym B) a
    filter_upwards [ae_square] with p ⟨hj, _⟩
    --> p : ℝ × ℝ;  hj : 0 < jac p;  right✝ : 1 < sb p ∧ sb p < sa p ∧ sa p < sb p + 1
    --> ⊢ ‖onSq (sym A) p‖ ≤ 9 * κ ^ 2 * onSq (sym B) p
    dsimp only [onSq, sym, A, B]
    generalize sa p = a; generalize sb p = b
    --> a b : ℝ  ⊢ (long)
    rw [norm_of_nonneg (by positivity), s12 1 b, s23 b 1, s12 b a, s12 1 a, s23 a 1, h.sχ b a, h.sχ a 1, h.sχ 1 b, eg,
      add_comm 1 b, add_right_comm b 1, add_comm b a, add_comm 1 a, add_right_comm a 1, ← sub_nonneg]
    generalize a + b + 1 = T
    --> T : ℝ  ⊢ (long)
    exact le_of_le_of_eq (b := 6 * jac p * |T| * (κ / T) ^ 2 * ((χ a b 1 - χ b 1 a) ^ 2 + (χ a b 1 - χ 1 a b) ^ 2
      + (χ 1 a b - χ b 1 a) ^ 2)) (by positivity) (by ring)
  have key := (ag.abs.ineq (fun k => abs_nonneg _) hκ).1 (S (fun a b c => ofReal |g a b c|)
    ⟨(Measurable.abs mg).ennreal_ofReal, fun a b c => by rw [s12], fun a b c => by rw [s23], fun s hs a b c => by
      --> s : ℝ;  hs : s > 0;  a b c : ℝ
      --> ⊢ ofReal (s ^ 7) * ofReal |g (s ^ 2 * a) (s ^ 2 * b) (s ^ 2 * c)| = ofReal |g a b c|
      rw [hg s hs, ← ENNReal.ofReal_mul (by positivity), abs_div, abs_of_pos (pow_pos hs 7)]; congr 1; /-> ⊢ s ^ 7 * (|g a b c| / s ^ 7) = |g a b c| -/ field_simp⟩)
  --> key : κ * (3 * form fun k => |fib g k|) ≤ ∫ (k : Space), per k * |fib g k| ^ 2
  simp only [sq_abs] at key
  --> key : κ * (3 * form fun k => |fib g k|) ≤ ∫ (k : Space), per k * fib g k ^ 2
  rw [← le_inv_mul_iff₀ hκ] at key
  --> key : (3 * form fun k => |fib g k|) ≤ κ⁻¹ * ∫ (k : Space), per k * fib g k ^ 2
  have ab : form (fib g) ≤ form fun k => |fib g k| := integral_mono ag.kato.1 ag.abs.kato.1 fun p =>
    mul_le_mul_of_nonneg_left (by rw [← abs_mul]; exact le_abs_self _) (ker_nonneg _)
  let F : Tri ℝ := fun a b c => (2 * g a b c - φ a b c) * χ a b c - (a + b + c) * (g a b c - φ a b c) ^ 2
    - κ⁻¹ / 3 * ((a + b + c) * g a b c ^ 2)
  have i1 := (ag.sub h.aφ).2
  --> i1 : Integrable (fun k => per k * (fun k => fib g k - fib φ k) k ^ 2) volume
  have i2 := ((ag.mul 2).sub h.aφ).pair h.aχ
  --> i2 : Integrable (fun k => (2 * fib g k - fib φ k) * fib χ k) volume
  have i3 := ag.2.const_mul (κ⁻¹ / 3)
  --> i3 : Integrable (fun x => κ⁻¹ / 3 * (per x * fib g x ^ 2)) volume
  obtain ⟨-, eF⟩ := integral_fib (F := F)
    (by have := h.mφ; have := h.mχ; simp only [Meas3, F] at *; fun_prop)
    (fun s hs a b c => by simp only [F, hg s hs, h.hφ s hs, h.hχ s hs]; field_simp) ((i2.sub i1).sub i3)
  --> eF : ∫ (k : Space), fib F k = 2 * π * ∫ (p : ℝ × ℝ), onSq (sym F) p ∂square
  have e := integral_sub (i2.sub i1) i3
  --> e : ∫ (a : Space), ((fun k => (2 * fib g k - fib φ k) * fib χ k) - fun k => per k * (fun k => fib g k - fib φ k) k ^ 2) a - κ⁻¹ / 3 * (per a * fib g a ^ 2) = (∫ (a : Space), ((fun k => (2 * fib g k - fib φ k) * fib χ k) - fun k => per k * (fun k => fib g k - fib φ k) k ^ 2) a) - ∫ (a : Space), κ⁻¹ / 3 * (per a * fib g a ^ 2)
  rw [integral_sub' i2 i1, integral_const_mul] at e
  --> e : … = ((∫ (a : Space), (2 * fib g a - fib φ a) * fib χ a) - ∫ (a : Space), per a * (fun k => fib g k - fib φ k) a ^ 2) - κ⁻¹ / 3 * ∫ (a : Space), per a * fib g a ^ 2
  change ∫ k, fib F k = _ at e
  --> e : ∫ (k : Space), fib F k = …
  have e2 (a b c) : sym F a b c = 2 * QQ φ χ κ (-1) a b c := by
    have : (a + b + c) * g a b c ^ 2 * κ⁻¹ = g a b c * (χ b c a + χ c a b + χ a b c) := by
      by_cases z : a + b + c = 0
      --> z : a + b + c = 0
      · simp [eg, z]
      --> z : ¬a + b + c = 0
      · rw [eg]; /-> ⊢ (a + b + c) * (κ * (χ b c a + χ c a b + χ a b c) / (a + b + c)) ^ 2 * κ⁻¹ = κ * (χ b c a + χ c a b + χ a b c) / (a + b + c) * (χ b c a + χ c a b + χ a b c) -/ field_simp
    simp only [sym, F, QQ, excess, ← eg]
    rw [h.sφ b a, h.sφ a c, h.sφ c b, h.sχ b a, h.sχ a c, h.sχ c b, s12 c b, s23 b c, s12 b a, s12 c a, s23 a c]
    linarith
  have e3 : onSq (sym F) = fun p => 2 * onSq (QQ φ χ κ (-1)) p := by ext p; simp only [onSq, e2]; /-> p : ℝ × ℝ  ⊢ jac p * (2 * QQ φ χ κ (-1) (sa p) (sb p) 1) = 2 * (jac p * QQ φ χ κ (-1) (sa p) (sb p) 1) -/ ring
  rw [e3, integral_const_mul] at eF
  --> eF : ∫ (k : Space), fib F k = 2 * π * (2 * ∫ (a : ℝ × ℝ), onSq (QQ φ χ κ (-1)) a ∂square)
  linarith [form_shift ag h.aφ h.pot, (abs_le.1 (ag.sub h.aφ).kato.2).1, mul_pos pi_pos hQ]

end Collapse
end

/-! ## Removing the rotations, dilations and permutations -/
noncomputable section
namespace Collapse
open Set Filter Topology Real
open scoped ENNReal
open ENNReal (ofReal)

instance : ContinuousStar (Space →L[ℝ] Space) := ⟨(ContinuousLinearMap.adjoint (𝕜 := ℝ) (E := Space) (F := Space)).continuous⟩
def Rot : Type := unitary (Space →L[ℝ] Space)
instance : Group Rot := inferInstanceAs (Group (unitary (Space →L[ℝ] Space)))
instance : TopologicalSpace Rot := inferInstanceAs (TopologicalSpace (unitary (Space →L[ℝ] Space)))
instance : IsTopologicalGroup Rot := inferInstanceAs (IsTopologicalGroup (unitary (Space →L[ℝ] Space)))
instance : MeasurableSpace Rot := borel _
instance : BorelSpace Rot := ⟨rfl⟩
instance : CompactSpace Rot := …  -- left out, as it's much like another proof

def rotEquiv : Rot ≃* (Space ≃ₗᵢ[ℝ] Space) := Unitary.linearIsometryEquiv
def rot (r : Rot) : Space ≃ₗᵢ[ℝ] Space := rotEquiv r⁻¹
def haarRot : Measure Rot := Measure.haarMeasure ⊤
instance : IsProbabilityMeasure haarRot := ⟨Measure.haarMeasure_self (G := Rot) (K₀ := ⊤)⟩

@[fun_prop] lemma measurable_rot {X} [MeasurableSpace X] {r : X → Rot} {x : X → Space} (hr : Measurable r)
    (hx : Measurable x) : Measurable fun a => rot (r a) (x a) := by
  have c : Continuous fun r : Rot => (Subtype.val (r⁻¹ : Rot) : Space →L[ℝ] Space) :=
    continuous_subtype_val.comp (continuous_inv (G := Rot))
  have d : Continuous fun p : Rot × Space => rot p.1 p.2 := (c.comp continuous_fst).clm_apply continuous_snd
  have e := d.measurable.comp (hr.prodMk hx)
  --> e : Measurable ((fun p => (rot p.1) p.2) ∘ fun a => (r a, x a))
  exact e

lemma rot_invariant (A : Space ≃ₗᵢ[ℝ] Space) (F : (Space → Space) → ℝ≥0∞) :
    ∫⁻ r, F (fun x => rot r (A x)) ∂haarRot = ∫⁻ r, F (rot r) ∂haarRot := by
  unfold haarRot
  --> ⊢ ∫⁻ (r : Rot), F fun x => (rot r) (A x) ∂Measure.haarMeasure ⊤ = ∫⁻ (r : Rot), F ⇑(rot r) ∂Measure.haarMeasure ⊤
  rw [← lintegral_mul_left_eq_self (fun r => F (rot r)) (rotEquiv.symm A)⁻¹]
  --> ⊢ … = ∫⁻ (x : Rot), F ⇑(rot ((rotEquiv.symm A)⁻¹ * x)) ∂Measure.haarMeasure ⊤
  congr 1; ext r; congr 1; ext1 x
  --> r : Rot;  x : Space  ⊢ (rot r) (A x) = (rot ((rotEquiv.symm A)⁻¹ * r)) x
  simp only [rot, mul_inv_rev, inv_inv, map_mul, MulEquiv.apply_symm_apply]; /-> ⊢ (rotEquiv r⁻¹) (A x) = (rotEquiv r⁻¹ * A) x -/ rfl

def act (w : ℝ × Rot) (x : Space) : Space := w.1 • rot w.2 x
@[fun_prop] lemma measurable_act {X} [MeasurableSpace X] {r : X → ℝ × Rot} {x : X → Space} (hr : Measurable r)
    (hx : Measurable x) : Measurable fun a => act (r a) (x a) := hr.fst.smul (measurable_rot hr.snd hx)
abbrev sim : Measure (ℝ × Rot) := (volume.restrict (Ioi 0)).prod haarRot
lemma ae_sim : ∀ᵐ w ∂sim, 0 < w.1 := Measure.quasiMeasurePreserving_fst.ae (ae_restrict_mem measurableSet_Ioi)
lemma act_sub (w x y) : act w x - act w y = act w (x - y) := by simp [act, smul_sub]
lemma norm_act {w : ℝ × Rot} (h : 0 < w.1) (x) : ‖act w x‖ = w.1 * ‖x‖ := by simp [act, norm_smul, h.le]

lemma polar_sim {h : Space → ℝ≥0∞} (hm : Measurable h) :
    ∫⁻ q, h q = ofReal (4 * π) * ∫⁻ w, ofReal (w.1 ^ 2) * h (act w e0) ∂sim := by
  rw [lintegral_prod _ (by fun_prop)]
  --> ⊢ ∫⁻ (q : Space), h q = ofReal (4 * π) * ∫⁻ (x : ℝ) in Ioi 0, ∫⁻ (y : Rot), ofReal ((x, y).1 ^ 2) * h (act (x, y) e0) ∂haarRot
  simp only [pull]
  --> ⊢ ∫⁻ (q : Space), h q = ofReal (4 * π) * ∫⁻ (x : ℝ) in Ioi 0, ofReal (x ^ 2) * ∫⁻ (x_1 : Rot), h (act (x, x_1) e0) ∂haarRot
  rw [← radial (Measurable.lintegral_prod_right' (f := fun w => h (act w e0)) (by fun_prop))]
  --> ⊢ ∫⁻ (q : Space), h q = ∫⁻ (k : Space), ∫⁻ (y : Rot), h (act (‖k‖, y) e0) ∂haarRot
  trans ∫⁻ q, ∫⁻ r, h (rot r q) ∂haarRot
  --> ⊢ ∫⁻ (q : Space), h q = ∫⁻ (q : Space), ∫⁻ (r : Rot), h ((rot r) q) ∂haarRot
  · rw [lintegral_lintegral_swap (f := fun q r => h (rot r q)) (hm.comp (measurable_rot measurable_snd measurable_fst)).aemeasurable]
    --> ⊢ ∫⁻ (q : Space), h q = ∫⁻ (y : Rot), ∫⁻ (x : Space), h ((rot y) x) ∂volume ∂haarRot
    simp [← rot3]
  --> ⊢ ∫⁻ (q : Space), ∫⁻ (r : Rot), h ((rot r) q) ∂haarRot = …
  · refine lintegral_congr fun q => ?_
    --> q : Space  ⊢ ∫⁻ (r : Rot), h ((rot r) q) ∂haarRot = ∫⁻ (y : Rot), h (act (‖q‖, y) e0) ∂haarRot
    obtain ⟨A, hA⟩ := exists_rot q
    --> A : Space ≃ₗᵢ[ℝ] Space;  hA : A (‖q‖ • e0) = q
    have := rot_invariant A fun f => h (f (‖q‖ • e0))
    --> this : ∫⁻ (r : Rot), h ((fun x => (rot r) (A x)) (‖q‖ • e0)) ∂haarRot = ∫⁻ (r : Rot), h ((rot r) (‖q‖ • e0)) ∂haarRot
    simp only [hA] at this
    --> this : ∫⁻ (r : Rot), h ((rot r) q) ∂haarRot = ∫⁻ (r : Rot), h ((rot r) (‖q‖ • e0)) ∂haarRot
    simpa [act] using this

lemma act_integral {w : ℝ × Rot} (h : 0 < w.1) (f : Space → ℝ≥0∞) :
    ∫⁻ k, f k = ∫⁻ k, ofReal (w.1 ^ 3) * f (act w k) := by rw [pull, scale3 h, rot3 (rot w.2)]; /-> ⊢ ofReal (w.1 ^ 3) * ∫⁻ (x : Space), f (w.1 • (rot w.2) x) = ofReal (w.1 ^ 3) * ∫⁻ (x : Space), f (act w x) -/ rfl

def corr (Φ : Space × Space → ℝ≥0∞) (q k l : Space) : ℝ≥0∞ :=
  ∫⁻ w, ofReal (w.1 ^ 6) * (Φ (act w q, act w k) * Φ (act w q, act w l)) ∂sim

lemma kin6_eq {Φ} (hΦ : Measurable Φ) : kin6 Φ = ofReal (4 * π) * ∫⁻ k, ofReal (per k) * corr Φ e0 k k := by
  rw [kin6, Measure.volume_eq_prod, lintegral_prod _ (by fun_prop), polar_sim (by fun_prop)]
  --> ⊢ ofReal (4 * π) * ∫⁻ (w : ℝ × Rot), ofReal (w.1 ^ 2) * ∫⁻ (y : Space), ofReal (‖(act w e0, y).2‖ + ‖(act w e0, y).2 - (act w e0, y).1‖ + ‖(act w e0, y).1‖) * Φ (act w e0, y) ^ 2 ∂sim = …
  congr 1
  --> ⊢ ∫⁻ (w : ℝ × Rot), ofReal (w.1 ^ 2) * ∫⁻ (y : Space), ofReal (‖(act w e0, y).2‖ + ‖(act w e0, y).2 - (act w e0, y).1‖ + ‖(act w e0, y).1‖) * Φ (act w e0, y) ^ 2 ∂sim = ∫⁻ (k : Space), ofReal (per k) * corr Φ e0 k k
  simp only [corr, ← pull]
  --> ⊢ ∫⁻ (w : ℝ × Rot), ∫⁻ (x : Space), ofReal (w.1 ^ 2) * (ofReal (‖x‖ + ‖x - act w e0‖ + ‖act w e0‖) * Φ (act w e0, x) ^ 2) ∂sim = ∫⁻ (k : Space), ∫⁻ (x : ℝ × Rot), ofReal (per k) * (ofReal (x.1 ^ 6) * (Φ (act x e0, act x k) * Φ (act x e0, act x k))) ∂sim
  rw [lintegral_lintegral_swap (μ := volume) (by fun_prop)]
  --> ⊢ … = ∫⁻ (y : ℝ × Rot), ∫⁻ (x : Space), ofReal (per x) * (ofReal (y.1 ^ 6) * (Φ (act y e0, act y x) * Φ (act y e0, act y x))) ∂sim
  refine lintegral_congr_ae (ae_sim.mono fun w hw => ?_)
  --> w : ℝ × Rot;  hw : 0 < w.1  ⊢ (fun w => …) w = (fun y => …) w
  refine (act_integral hw _).trans (lintegral_congr fun k => ?_)
  --> k : Space
  --> ⊢ ofReal (w.1 ^ 3) * (ofReal (w.1 ^ 2) * (ofReal (‖act w k‖ + ‖act w k - act w e0‖ + ‖act w e0‖) * Φ (act w e0, act w k) ^ 2)) = ofReal (per k) * (ofReal (w.1 ^ 6) * (Φ (act w e0, act w k) * Φ (act w e0, act w k)))
  simp (disch := positivity) only [act_sub, norm_act hw, norm_e0, per, sq (Φ _), ← mul_assoc, ← ENNReal.ofReal_mul]
  --> ⊢ ofReal (w.1 ^ 3 * w.1 ^ 2 * (w.1 * ‖k‖ + w.1 * ‖k - e0‖ + w.1 * 1)) * Φ (act w e0, act w k) * Φ (act w e0, act w k) = ofReal ((‖k‖ + ‖k - e0‖ + 1) * w.1 ^ 6) * Φ (act w e0, act w k) * Φ (act w e0, act w k)
  congr 3; /-> ⊢ w.1 ^ 3 * w.1 ^ 2 * (w.1 * ‖k‖ + w.1 * ‖k - e0‖ + w.1 * 1) = (‖k‖ + ‖k - e0‖ + 1) * w.1 ^ 6 -/ ring

lemma pot6_coul {Φ} (hΦ : Measurable Φ) : pot6 0 1 Φ = ∫⁻ q, coul fun k => Φ (q, k) := by
  simp only [pot6, ← pull]
  --> ⊢ ∫⁻ (l : Space) (x : Space × Space), ofReal (ker l) * (Φ x * Φ (x + (0 • l, 1 • l))) = …
  rw [lintegral_lintegral_swap (by fun_prop), Measure.volume_eq_prod, lintegral_prod _ (by fun_prop)]
  --> ⊢ ∫⁻ (x : Space) (y : Space) (x_1 : Space), ofReal (ker x_1) * (Φ (x, y) * Φ ((x, y) + (0 • x_1, 1 • x_1))) = …
  refine lintegral_congr fun q => lintegral_congr fun k => ?_
  --> q k : Space
  --> ⊢ ∫⁻ (x : Space), ofReal (ker x) * (Φ (q, k) * Φ ((q, k) + (0 • x, 1 • x))) = ∫⁻ (l : Space), ofReal (ker (l - k)) * ((fun k => Φ (q, k)) k * (fun k => Φ (q, k)) l)
  conv_rhs => rw [← lintegral_add_left_eq_self _ k]
  --> ⊢ … = ∫⁻ (x : Space), ofReal (ker (k + x - k)) * ((fun k => Φ (q, k)) k * (fun k => Φ (q, k)) (k + x)) ∂volume
  simp

lemma pot6_eq {Φ} (hΦ : Measurable Φ) :
    pot6 0 1 Φ = ofReal (4 * π) * ∫⁻ k, ∫⁻ l, ofReal (ker (l - k)) * corr Φ e0 k l := by
  rw [pot6_coul hΦ, polar_sim (by unfold coul; /-> ⊢ Measurable fun q => ∫⁻ (k : Space) (l : Space), ofReal (ker (l - k)) * ((fun k => Φ (q, k)) k * (fun k => Φ (q, k)) l) -/ fun_prop)]
  --> ⊢ ofReal (4 * π) * ∫⁻ (w : ℝ × Rot), ofReal (w.1 ^ 2) * coul fun k => Φ (act w e0, k) ∂sim = …
  congr 1
  --> ⊢ ∫⁻ (w : ℝ × Rot), ofReal (w.1 ^ 2) * coul fun k => Φ (act w e0, k) ∂sim = ∫⁻ (k : Space) (l : Space), ofReal (ker (l - k)) * corr Φ e0 k l
  simp only [corr, coul, ← pull]
  --> ⊢ ∫⁻ (w : ℝ × Rot), ∫⁻ (x : Space) (x_1 : Space), ofReal (w.1 ^ 2) * (ofReal (ker (x_1 - x)) * (Φ (act w e0, x) * Φ (act w e0, x_1))) ∂sim = ∫⁻ (k : Space) (l : Space), ∫⁻ (x : ℝ × Rot), ofReal (ker (l - k)) * (ofReal (x.1 ^ 6) * (Φ (act x e0, act x k) * Φ (act x e0, act x l))) ∂sim
  conv_rhs => enter [2, k]; rw [lintegral_lintegral_swap (by fun_prop)]
  --> ⊢ … = ∫⁻ (k : Space), ∫⁻ (y : ℝ × Rot), ∫⁻ (x : Space), ofReal (ker (x - k)) * (ofReal (y.1 ^ 6) * (Φ (act y e0, act y k) * Φ (act y e0, act y x))) ∂sim
  rw [lintegral_lintegral_swap (μ := volume) (ν := sim) (Measurable.aemeasurable (by unfold Function.uncurry; /-> ⊢ Measurable fun a => (fun k y => …) a.1 a.2 -/ fun_prop))]
  --> ⊢ … = ∫⁻ (y : ℝ × Rot), ∫⁻ (x : Space) (x_1 : Space), ofReal (ker (x_1 - x)) * (ofReal (y.1 ^ 6) * (Φ (act y e0, act y x) * Φ (act y e0, act y x_1))) ∂sim
  refine lintegral_congr_ae (ae_sim.mono fun w hw => ?_)
  --> w : ℝ × Rot;  hw : 0 < w.1  ⊢ (fun w => …) w = (fun y => …) w
  refine (act_integral hw _).trans (lintegral_congr fun k => ?_)
  --> k : Space
  --> ⊢ ofReal (w.1 ^ 3) * ∫⁻ (x : Space), ofReal (w.1 ^ 2) * (ofReal (ker (x - act w k)) * (Φ (act w e0, act w k) * Φ (act w e0, x))) = ∫⁻ (x : Space), ofReal (ker (x - k)) * (ofReal (w.1 ^ 6) * (Φ (act w e0, act w k) * Φ (act w e0, act w x)))
  rw [← pull]
  --> ⊢ ∫⁻ (x : Space), ofReal (w.1 ^ 3) * (ofReal (w.1 ^ 2) * …) = …
  refine (act_integral hw _).trans (lintegral_congr fun l => ?_)
  --> l : Space
  --> ⊢ ofReal (w.1 ^ 3) * (ofReal (w.1 ^ 3) * (ofReal (w.1 ^ 2) * (ofReal (ker (act w l - act w k)) * (Φ (act w e0, act w k) * Φ (act w e0, act w l))))) = ofReal (ker (l - k)) * (ofReal (w.1 ^ 6) * (Φ (act w e0, act w k) * Φ (act w e0, act w l)))
  simp (disch := positivity) only [act_sub, norm_act hw, ker, ← mul_assoc, ← ENNReal.ofReal_mul]
  --> ⊢ ofReal (w.1 ^ 3 * w.1 ^ 3 * w.1 ^ 2 * (1 / (2 * π ^ 2 * (w.1 * ‖l - k‖) ^ 2))) * Φ (act w e0, act w k) * Φ (act w e0, act w l) = ofReal (1 / (2 * π ^ 2 * ‖l - k‖ ^ 2) * w.1 ^ 6) * Φ (act w e0, act w k) * Φ (act w e0, act w l)
  congr 3; /-> ⊢ w.1 ^ 3 * w.1 ^ 3 * w.1 ^ 2 * … = 1 / (2 * π ^ 2 * ‖l - k‖ ^ 2) * w.1 ^ 6 -/ field_simp

def potSum (Φ : Space × Space → ℝ≥0∞) : ℝ≥0∞ := pot6 0 1 Φ + pot6 1 0 Φ + pot6 1 1 Φ
def flip6 (p : Space × Space) : Space × Space := (-p.1, p.2 - p.1)
lemma flip6_mp : MeasurePreserving flip6 :=
  ((Measure.measurePreserving_neg volume).prod (MeasurePreserving.id volume)).comp (measurePreserving_prod_sub volume volume)

lemma pot6_swap {Φ} (hΦ : Measurable Φ) (a b) : pot6 a b (fun p => Φ p.swap) = pot6 b a Φ :=
  lintegral_congr fun l => congrArg _ (lintegral_prod_swap fun p => Φ p * Φ (p + (b • l, a • l)))

lemma pot6_flip {Φ} (hΦ : Measurable Φ) (a b) : pot6 a b (fun p => Φ (flip6 p)) = pot6 a (a - b) Φ := by
  rw [pot6, ← lintegral_neg_eq_self]
  --> ⊢ ∫⁻ (x : Space), ofReal (ker (-x)) * ∫⁻ (p : Space × Space), Φ (flip6 p) * Φ (flip6 (p + (a • -x, b • -x))) = pot6 a (a - b) Φ
  refine lintegral_congr fun l => ?_
  --> l : Space
  --> ⊢ ofReal (ker (-l)) * ∫⁻ (p : Space × Space), Φ (flip6 p) * Φ (flip6 (p + (a • -l, b • -l))) = ofReal (ker l) * ∫⁻ (p : Space × Space), Φ p * Φ (p + (a • l, (a - b) • l))
  rw [← flip6_mp.lintegral_comp (f := fun p => Φ p * Φ (p + (a • l, (a - b) • l))) (by fun_prop)]
  --> ⊢ … = ofReal (ker l) * ∫⁻ (a_1 : Space × Space), Φ (flip6 a_1) * Φ (flip6 a_1 + (a • l, (a - b) • l)) ∂volume
  simp only [ker, norm_neg]
  --> ⊢ ofReal (1 / (2 * π ^ 2 * ‖l‖ ^ 2)) * … = ofReal (1 / (2 * π ^ 2 * ‖l‖ ^ 2)) * …
  congr! 5 with p
  --> x✝ : Space × Space  ⊢ flip6 (x✝ + (a • -l, b • -l)) = flip6 x✝ + (a • l, (a - b) • l)
  apply Prod.ext <;> simp [flip6] <;> module

lemma pot6_neg (Φ) : pot6 0 (-1) Φ = pot6 0 1 Φ := by
  rw [pot6, ← lintegral_neg_eq_self]; /-> ⊢ ∫⁻ (x : Space), ofReal (ker (-x)) * ∫⁻ (p : Space × Space), Φ p * Φ (p + (0 • -x, -1 • -x)) = pot6 0 1 Φ -/ simp [pot6, ker]

def Symm6 (Φ : Space × Space → ℝ≥0∞) : Prop := Measurable Φ ∧ (∀ p, Φ p.swap = Φ p) ∧ ∀ p, Φ (flip6 p) = Φ p

lemma Symm6.ineq {Φ} (h : Symm6 Φ) (κ : ℝ) : MomIneq κ Φ ↔
    ofReal κ * (3 * ∫⁻ k, ∫⁻ l, ofReal (ker (l - k)) * corr Φ e0 k l) ≤ ∫⁻ k, ofReal (per k) * corr Φ e0 k k := by
  have a := pot6_swap h.1 1 0
  --> a : (pot6 1 0 fun p => Φ p.swap) = pot6 0 1 Φ
  have b := pot6_flip h.1 1 1
  --> b : (pot6 1 1 fun p => Φ (flip6 p)) = pot6 1 (1 - 1) Φ
  simp only [h.2.1, h.2.2, sub_self] at a b
  --> a : (pot6 1 0 fun p => Φ p) = pot6 0 1 Φ;  b : (pot6 1 1 fun p => Φ p) = pot6 1 0 Φ
  rw [MomIneq, b, a, pot6_eq h.1, kin6_eq h.1]
  --> ⊢ ofReal κ * (((ofReal (4 * π) * …) + ofReal (4 * π) * ∫⁻ (k : Space) (l : Space), ofReal (ker (l - k)) * corr Φ e0 k l) + ofReal (4 * π) * ∫⁻ (k : Space) (l : Space), ofReal (ker (l - k)) * corr Φ e0 k l) ≤ ofReal (4 * π) * … ↔ ofReal κ * (3 * ∫⁻ (k : Space) (l : Space), ofReal (ker (l - k)) * corr Φ e0 k l) ≤ ∫⁻ (k : Space), ofReal (per k) * corr Φ e0 k k
  conv_rhs => rw [← ENNReal.mul_le_mul_iff_right (a := ofReal (4 * π)) (by simp [pi_pos]) ENNReal.ofReal_ne_top]
  --> ⊢ … ↔ ofReal (4 * π) * (ofReal κ * …) ≤ ofReal (4 * π) * …
  congr! 1; /-> ⊢ ofReal κ * (((ofReal (4 * π) * ∫⁻ (k : Space) (l : Space), ofReal (ker (l - k)) * corr Φ e0 k l) + ofReal (4 * π) * ∫⁻ (k : Space) (l : Space), ofReal (ker (l - k)) * corr Φ e0 k l) + ofReal (4 * π) * ∫⁻ (k : Space) (l : Space), ofReal (ker (l - k)) * corr Φ e0 k l) = ofReal (4 * π) * (ofReal κ * (3 * ∫⁻ (k : Space) (l : Space), ofReal (ker (l - k)) * corr Φ e0 k l)) -/ ring

lemma rt_add (a b c d : ℝ≥0∞) : rt a * rt c + rt b * rt d ≤ rt (a + b) * rt (c + d) := by
  simpa [lintegral_count] using cauchy (μ := Measure.count) (f := ![rt a, rt b]) (g := ![rt c, rt d])
    .of_discrete .of_discrete

lemma symmetrize {κ} (H : ∀ Φ, Symm6 Φ → MomIneq κ Φ) {Φ} (hΦ : Measurable Φ) : MomIneq κ Φ := by
  let P (F : Space × Space → ℝ≥0∞) (n : ℝ≥0∞) := Measurable F ∧ n * potSum Φ ≤ potSum (fun p => rt (F p)) ∧
    kin6 (fun p => rt (F p)) = n * kin6 Φ
  have i : P (fun p => Φ p ^ 2) 1 := ⟨by fun_prop, by simp, by simp⟩
  have a {F n} (h : P F n) : P (fun p => F p.swap) n := by
    refine ⟨h.1.comp measurable_swap, h.2.1.trans_eq ?_, Eq.trans ?_ h.2.2⟩
    --> ⊢ (potSum fun p => rt (F p)) = potSum fun p => rt ((fun p => F p.swap) p)
    · simp only [potSum, pot6_swap (Φ := fun p => rt (F p)) (measurable_rt.comp h.1)]; /-> ⊢ (((pot6 0 1 fun p => rt (F p)) + pot6 1 0 fun p => rt (F p)) + pot6 1 1 fun p => rt (F p)) = ((pot6 1 0 fun p => rt (F p)) + pot6 0 1 fun p => rt (F p)) + pot6 1 1 fun p => rt (F p) -/ ring
    --> ⊢ (kin6 fun p => rt ((fun p => F p.swap) p)) = kin6 fun p => rt (F p)
    · refine Eq.trans (lintegral_congr fun p => ?_) (lintegral_prod_swap _)
      --> p : Space × Space
      --> ⊢ ofReal (‖p.2‖ + ‖p.2 - p.1‖ + ‖p.1‖) * (fun p => rt ((fun p => F p.swap) p)) p ^ 2 = ofReal (‖p.swap.2‖ + ‖p.swap.2 - p.swap.1‖ + ‖p.swap.1‖) * (fun p => rt (F p)) p.swap ^ 2
      congr 2; simp [norm_sub_rev]; /-> ⊢ ‖p.2‖ + ‖p.1 - p.2‖ + ‖p.1‖ = ‖p.1‖ + ‖p.1 - p.2‖ + ‖p.2‖ -/ ring
  have b {F n} (h : P F n) : P (fun p => F (flip6 p)) n := by
    have := h.1
    --> this : Measurable F
    refine ⟨h.1.comp flip6_mp.measurable, h.2.1.trans_eq ?_, Eq.trans ?_ h.2.2⟩
    --> ⊢ (potSum fun p => rt (F p)) = potSum fun p => rt ((fun p => F (flip6 p)) p)
    · simp [potSum, pot6_flip (Φ := fun p => rt (F p)) (measurable_rt.comp h.1), pot6_neg]; /-> ⊢ (((pot6 0 1 fun p => rt (F p)) + pot6 1 0 fun p => rt (F p)) + pot6 1 1 fun p => rt (F p)) = ((pot6 0 1 fun p => rt (F p)) + pot6 1 1 fun p => rt (F p)) + pot6 1 0 fun p => rt (F p) -/ ring
    --> ⊢ (kin6 fun p => rt ((fun p => F (flip6 p)) p)) = kin6 fun p => rt (F p)
    · refine Eq.trans (lintegral_congr fun p => ?_) (flip6_mp.lintegral_comp (by fun_prop))
      --> p : Space × Space
      --> ⊢ ofReal (‖p.2‖ + ‖p.2 - p.1‖ + ‖p.1‖) * (fun p => rt ((fun p => F (flip6 p)) p)) p ^ 2 = ofReal (‖(flip6 p).2‖ + ‖(flip6 p).2 - (flip6 p).1‖ + ‖(flip6 p).1‖) * (fun p => rt (F p)) (flip6 p) ^ 2
      congr 2; simp [flip6]; /-> ⊢ ‖p.2‖ + ‖p.2 - p.1‖ = ‖p.2 - p.1‖ + ‖p.2‖ -/ ring
  have add {F G n m} (h : P F n) (g : P G m) : P (fun p => F p + G p) (n + m) := by
    have := h.1; have := g.1
    --> this✝ : Measurable F;  this : Measurable G
    refine ⟨by fun_prop, ?_, ?_⟩
    --> ⊢ (n + m) * potSum Φ ≤ potSum fun p => rt ((fun p => F p + G p) p)
    · have k (a b) : pot6 a b (fun p => rt (F p)) + pot6 a b (fun p => rt (G p)) ≤ pot6 a b fun p => rt (F p + G p) := by
        refine (le_lintegral_add _ _).trans (lintegral_mono fun l => ?_)
        --> l : Space
        --> ⊢ (ofReal (ker l) * ∫⁻ (p : Space × Space), (fun p => rt (F p)) p * (fun p => rt (F p)) (p + (a • l, b • l))) + ofReal (ker l) * ∫⁻ (p : Space × Space), (fun p => rt (G p)) p * (fun p => rt (G p)) (p + (a • l, b • l)) ≤ ofReal (ker l) * ∫⁻ (p : Space × Space), (fun p => rt (F p + G p)) p * (fun p => rt (F p + G p)) (p + (a • l, b • l))
        rw [← mul_add]; gcongr
        --> ⊢ (∫⁻ (p : Space × Space), …) + … ≤ …
        exact (le_lintegral_add _ _).trans (lintegral_mono fun p => rt_add _ _ _ _)
      rw [add_mul]
      --> ⊢ n * potSum Φ + m * potSum Φ ≤ potSum fun p => rt ((fun p => F p + G p) p)
      exact (add_le_add h.2.1 g.2.1).trans (le_of_eq_of_le (by unfold potSum; /-> ⊢ (((pot6 0 1 fun p => rt (F p)) + pot6 1 0 fun p => rt (F p)) + pot6 1 1 fun p => rt (F p)) + (((pot6 0 1 fun p => rt (G p)) + pot6 1 0 fun p => rt (G p)) + pot6 1 1 fun p => rt (G p)) = ((pot6 0 1 fun p => rt (F p)) + pot6 0 1 fun p => rt (G p)) + ((pot6 1 0 fun p => rt (F p)) + pot6 1 0 fun p => rt (G p)) + ((pot6 1 1 fun p => rt (F p)) + pot6 1 1 fun p => rt (G p)) -/ ring)
        (add_le_add (add_le_add (k 0 1) (k 1 0)) (k 1 1)))
    --> ⊢ (kin6 fun p => rt ((fun p => F p + G p) p)) = (n + m) * kin6 Φ
    · rw [add_mul, ← h.2.2, ← g.2.2]
      --> ⊢ (kin6 fun p => rt ((fun p => F p + G p) p)) = (kin6 fun p => rt (F p)) + kin6 fun p => rt (G p)
      simp only [kin6, rt_sq, mul_add]
      --> ⊢ ∫⁻ (p : Space × Space), ofReal (‖p.2‖ + ‖p.2 - p.1‖ + ‖p.1‖) * F p + ofReal (‖p.2‖ + ‖p.2 - p.1‖ + ‖p.1‖) * G p = (∫⁻ (p : Space × Space), ofReal (‖p.2‖ + ‖p.2 - p.1‖ + ‖p.1‖) * F p) + ∫⁻ (p : Space × Space), ofReal (‖p.2‖ + ‖p.2 - p.1‖ + ‖p.1‖) * G p
      exact lintegral_add_left (by fun_prop) _
  obtain ⟨h1, h2, h3⟩ := add (add (add (add (add i (a i)) (b i)) (b (a i))) (a (b i))) (a (b (a i)))
  --> h1 : Measurable fun p => Φ p ^ 2 + Φ p.swap ^ 2 + Φ (flip6 p) ^ 2 + Φ (flip6 p).swap ^ 2 + Φ (flip6 p.swap) ^ 2 + Φ (flip6 p.swap).swap ^ 2
  --> h2 : (1 + 1 + 1 + 1 + 1 + 1) * potSum Φ ≤ potSum fun p => rt ((fun p => Φ p ^ 2 + Φ p.swap ^ 2 + Φ (flip6 p) ^ 2 + Φ (flip6 p).swap ^ 2 + Φ (flip6 p.swap) ^ 2 + Φ (flip6 p.swap).swap ^ 2) p)
  --> h3 : (kin6 fun p => rt ((fun p => Φ p ^ 2 + Φ p.swap ^ 2 + Φ (flip6 p) ^ 2 + Φ (flip6 p).swap ^ 2 + Φ (flip6 p.swap) ^ 2 + Φ (flip6 p.swap).swap ^ 2) p)) = (1 + 1 + 1 + 1 + 1 + 1) * kin6 Φ
  have := (mul_le_mul_right h2 (ofReal κ)).trans ((H _ ⟨measurable_rt.comp h1, ?_, ?_⟩).trans_eq h3)
  --> this : ofReal κ * ((1 + 1 + 1 + 1 + 1 + 1) * potSum Φ) ≤ (1 + 1 + 1 + 1 + 1 + 1) * kin6 Φ
  · rw [mul_left_comm] at this
    --> this : (1 + 1 + 1 + 1 + 1 + 1) * (ofReal κ * potSum Φ) ≤ (1 + 1 + 1 + 1 + 1 + 1) * kin6 Φ
    exact (ENNReal.mul_le_mul_iff_right (by simp) (by simp)).1 this
  --> ⊢ ∀ (p : Space × Space), (rt ∘ fun p => Φ p ^ 2 + Φ p.swap ^ 2 + Φ (flip6 p) ^ 2 + Φ (flip6 p).swap ^ 2 + Φ (flip6 p.swap) ^ 2 + Φ (flip6 p.swap).swap ^ 2) p.swap = (rt ∘ fun p => Φ p ^ 2 + Φ p.swap ^ 2 + Φ (flip6 p) ^ 2 + Φ (flip6 p).swap ^ 2 + Φ (flip6 p.swap) ^ 2 + Φ (flip6 p.swap).swap ^ 2) p
  all_goals
    rintro ⟨q, k⟩
    refine congrArg rt ?_
    simp only [flip6, Prod.swap]; abel_nf

def sides (p : Space × Space) : ℝ × ℝ × ℝ := (‖p.2‖, ‖p.2 - p.1‖, ‖p.1‖)
def corner (t : ℝ × ℝ × ℝ) : Space × Space :=
  let z := (t.1 ^ 2 + t.2.2 ^ 2 - t.2.1 ^ 2) / (2 * t.2.2)
  (t.2.2 • e0, z • e0 + √(t.1 ^ 2 - z ^ 2) • EuclideanSpace.single 1 1)

lemma sides_corner (p) : sides (corner (sides p)) = sides p := by
  obtain ⟨q, k⟩ := p
  --> q k : Space  ⊢ sides (corner (sides (q, k))) = sides (q, k)
  have e : (‖k‖ ^ 2 + ‖q‖ ^ 2 - ‖k - q‖ ^ 2) / (2 * ‖q‖) = inner ℝ k q / ‖q‖ := by rw [norm_sub_sq_real]; /-> ⊢ (‖k‖ ^ 2 + ‖q‖ ^ 2 - (‖k‖ ^ 2 - 2 * inner ℝ k q + ‖q‖ ^ 2)) / (2 * ‖q‖) = inner ℝ k q / ‖q‖ -/ ring
  have h1 : inner ℝ k q / ‖q‖ * ‖q‖ = inner ℝ k q := div_mul_cancel_of_imp (by simp +contextual)
  have h2 : 0 ≤ ‖k‖ ^ 2 - (inner ℝ k q / ‖q‖) ^ 2 := by
    rw [sub_nonneg, sq_le_sq, abs_div, abs_norm, abs_norm]
    --> ⊢ |inner ℝ k q| / ‖q‖ ≤ ‖k‖
    exact div_le_of_le_mul₀ (norm_nonneg _) (norm_nonneg _) (abs_real_inner_le_norm _ _)
  simp only [sides, corner, e, Prod.mk.injEq]
  --> ⊢ ‖(inner ℝ k q / ‖q‖) • e0 + √(‖k‖ ^ 2 - (inner ℝ k q / ‖q‖) ^ 2) • EuclideanSpace.single 1 1‖ = ‖k‖ ∧ ‖(inner ℝ k q / ‖q‖) • e0 + √(‖k‖ ^ 2 - (inner ℝ k q / ‖q‖) ^ 2) • EuclideanSpace.single 1 1 - ‖q‖ • e0‖ = ‖k - q‖ ∧ ‖‖q‖ • e0‖ = ‖q‖
  generalize inner ℝ k q / ‖q‖ = z at *
  --> z : ℝ;  e : (‖k‖ ^ 2 + ‖q‖ ^ 2 - ‖k - q‖ ^ 2) / (2 * ‖q‖) = z;  h1 : z * ‖q‖ = inner ℝ k q
  --> h2 : 0 ≤ ‖k‖ ^ 2 - z ^ 2
  --> ⊢ ‖z • e0 + √(‖k‖ ^ 2 - z ^ 2) • EuclideanSpace.single 1 1‖ = ‖k‖ ∧ ‖z • e0 + √(‖k‖ ^ 2 - z ^ 2) • EuclideanSpace.single 1 1 - ‖q‖ • e0‖ = ‖k - q‖ ∧ ‖‖q‖ • e0‖ = ‖q‖
  refine ⟨?_, ?_, by simp [norm_smul]⟩
  --> ⊢ ‖z • e0 + √(‖k‖ ^ 2 - z ^ 2) • EuclideanSpace.single 1 1‖ = ‖k‖
  · rw [norm3]; /-> ⊢ √((z • e0 + …).ofLp 0 ^ 2 + ((z • e0 + √(‖k‖ ^ 2 - z ^ 2) • EuclideanSpace.single 1 1).ofLp 1 ^ 2 + (z • e0 + √(‖k‖ ^ 2 - z ^ 2) • EuclideanSpace.single 1 1).ofLp 2 ^ 2)) = ‖k‖ -/ simp [e0, sq_sqrt h2]
  --> ⊢ ‖z • e0 + √(‖k‖ ^ 2 - z ^ 2) • EuclideanSpace.single 1 1 - ‖q‖ • e0‖ = ‖k - q‖
  · rw [norm3, ← sqrt_sq (norm_nonneg (k - q)), norm_sub_sq_real]; congr 1
    --> ⊢ (… - ‖q‖ • e0).ofLp 0 ^ 2 + ((z • e0 + √(‖k‖ ^ 2 - z ^ 2) • EuclideanSpace.single 1 1 - ‖q‖ • e0).ofLp 1 ^ 2 + (z • e0 + √(‖k‖ ^ 2 - z ^ 2) • EuclideanSpace.single 1 1 - ‖q‖ • e0).ofLp 2 ^ 2) = ‖k‖ ^ 2 - 2 * inner ℝ k q + ‖q‖ ^ 2
    simp [e0, sq_sqrt h2]; /-> ⊢ (z - ‖q‖) ^ 2 + (‖k‖ ^ 2 - z ^ 2) = ‖k‖ ^ 2 - 2 * inner ℝ k q + ‖q‖ ^ 2 -/ linarith

lemma congruent {p p'} (h : sides p = sides p') : ∃ A : Space ≃ₗᵢ[ℝ] Space, A p.1 = p'.1 ∧ A p.2 = p'.2 := by
  simp only [sides, Prod.mk.injEq] at h
  --> h : ‖p.2‖ = ‖p'.2‖ ∧ ‖p.2 - p.1‖ = ‖p'.2 - p'.1‖ ∧ ‖p.1‖ = ‖p'.1‖
  obtain ⟨A, hA⟩ : ∃ A : Space ≃ₗᵢ[ℝ] Space, A p.1 = p'.1 := ⟨_, Submodule.reflection_sub h.2.2⟩
  refine ⟨A.trans (ℝ ∙ (A p.2 - p'.2))ᗮ.reflection, ?_, by
    --> ⊢ (A.trans (ℝ ∙ (A p.2 - p'.2))ᗮ.reflection) p.2 = p'.2
    rw [LinearIsometryEquiv.trans_apply, Submodule.reflection_sub (v := A p.2) (w := p'.2) (by simp [h.1])]⟩
  --> ⊢ (A.trans (ℝ ∙ (A p.2 - p'.2))ᗮ.reflection) p.1 = p'.1
  rw [LinearIsometryEquiv.trans_apply, hA]
  --> ⊢ (ℝ ∙ (A p.2 - p'.2))ᗮ.reflection p'.1 = p'.1
  apply Submodule.reflection_mem_subspace_eq_self
  --> ⊢ p'.1 ∈ (ℝ ∙ (A p.2 - p'.2))ᗮ
  rw [Submodule.mem_orthogonal_singleton_iff_inner_right, inner_sub_left]
  --> ⊢ inner ℝ (A p.2) p'.1 - inner ℝ p'.2 p'.1 = 0
  have := norm_sub_sq_real p.2 p.1
  --> this : ‖p.2 - p.1‖ ^ 2 = ‖p.2‖ ^ 2 - 2 * inner ℝ p.2 p.1 + ‖p.1‖ ^ 2
  rw [h.1, h.2.1, h.2.2, ← A.inner_map_map, hA, norm_sub_sq_real] at this
  --> this : ‖p'.2‖ ^ 2 - 2 * inner ℝ p'.2 p'.1 + ‖p'.1‖ ^ 2 = ‖p'.2‖ ^ 2 - 2 * inner ℝ (A p.2) p'.1 + ‖p'.1‖ ^ 2
  linarith

theorem mom_of_shape {κ} (S : ShapeIneq κ) {Φ} (hΦ : Measurable Φ) : MomIneq κ Φ := by
  classical
  refine symmetrize (fun Φ h => ?_) hΦ
  --> hΦ : Measurable Φ✝;  h : Symm6 Φ
  have hΦ := h.1
  --> hΦ : Measurable Φ
  let N (p : Space × Space) := rt (corr Φ p.1 p.2 p.2)
  have inv {p p'} (e : sides p = sides p') : N p = N p' := by
    obtain ⟨A, h1, h2⟩ := congruent e
    --> A : Space ≃ₗᵢ[ℝ] Space;  h1 : A p.1 = p'.1;  h2 : A p.2 = p'.2
    simp only [N, corr, ← h1, ← h2]
    --> ⊢ rt (∫⁻ (w : ℝ × Rot), ofReal (w.1 ^ 6) * (Φ (act w p.1, act w p.2) * Φ (act w p.1, act w p.2)) ∂sim) = rt (∫⁻ (w : ℝ × Rot), ofReal (w.1 ^ 6) * (Φ (act w (A p.1), act w (A p.2)) * Φ (act w (A p.1), act w (A p.2))) ∂sim)
    rw [lintegral_prod _ (by fun_prop), lintegral_prod _ (by fun_prop)]
    --> ⊢ rt (∫⁻ (x : ℝ) in Ioi 0, ∫⁻ (y : Rot), ofReal ((x, y).1 ^ 6) * (Φ (act (x, y) p.1, act (x, y) p.2) * Φ (act (x, y) p.1, act (x, y) p.2)) ∂haarRot) = rt (∫⁻ (x : ℝ) in Ioi 0, ∫⁻ (y : Rot), ofReal ((x, y).1 ^ 6) * (Φ (act (x, y) (A p.1), act (x, y) (A p.2)) * Φ (act (x, y) (A p.1), act (x, y) (A p.2))) ∂haarRot)
    exact congrArg rt (lintegral_congr fun s => (rot_invariant A fun f =>
      ofReal (s ^ 6) * (Φ (s • f p.1, s • f p.2) * Φ (s • f p.1, s • f p.2))).symm)
  let G (t) := if sides (corner t) = t then N (corner t) else 0
  have eG (p) : G (sides p) = N p := by simp only [G, sides_corner, if_true, inv (sides_corner p)]
  have zG {t} (h : ¬∃ p, sides p = t) : G t = 0 := if_neg fun e => h ⟨_, e⟩
  have mG : Measurable G := by
    have : Measurable sides := by unfold sides; /-> ⊢ Measurable fun p => (‖p.2‖, ‖p.2 - p.1‖, ‖p.1‖) -/ fun_prop
    have mc : Measurable corner := by unfold corner; /-> ⊢ Measurable fun t => have z := (t.1 ^ 2 + t.2.2 ^ 2 - t.2.1 ^ 2) / (2 * t.2.2); (t.2.2 • e0, z • e0 + √(t.1 ^ 2 - z ^ 2) • EuclideanSpace.single 1 1) -/ fun_prop
    have mN : Measurable N := by
      have m : Measurable fun z : (Space × Space) × ℝ × Rot =>
        ofReal (z.2.1 ^ 6) * (Φ (act z.2 z.1.1, act z.2 z.1.2) * Φ (act z.2 z.1.1, act z.2 z.1.2)) := by fun_prop
      have := measurable_rt.comp (m.lintegral_prod_right' (ν := sim))
      --> this : Measurable (rt ∘ fun x => ∫⁻ (y : ℝ × Rot), ofReal ((x, y).2.1 ^ 6) * (Φ (act (x, y).2 (x, y).1.1, act (x, y).2 (x, y).1.2) * Φ (act (x, y).2 (x, y).1.1, act (x, y).2 (x, y).1.2)) ∂sim)
      exact this
    have m1 : MeasurableSet {t | sides (corner t) = t} := measurableSet_eq_fun (this.comp mc) measurable_id
    have m2 := mN.comp mc
    --> m2 : Measurable (N ∘ corner)
    exact Measurable.ite m1 m2 measurable_const
  have l12 (t : ℝ × ℝ × ℝ) : G t ≤ G (t.2.1, t.1, t.2.2) := by
    by_cases e : ∃ p, sides p = t
    swap; /-> e : ¬∃ p, sides p = t -/ · simp [zG e]
    --> e : ∃ p, sides p = t
    obtain ⟨p, rfl⟩ := e
    --> p : Space × Space  ⊢ G (sides p) ≤ G ((sides p).2.1, (sides p).1, (sides p).2.2)
    rw [show ((sides p).2.1, (sides p).1, (sides p).2.2) = sides (flip6 p) by simp [sides, flip6], eG, eG]
    --> ⊢ N p ≤ N (flip6 p)
    refine le_of_eq (congrArg rt (lintegral_congr fun w => ?_))
    --> w : ℝ × Rot
    --> ⊢ ofReal (w.1 ^ 6) * (Φ (act w p.1, act w p.2) * Φ (act w p.1, act w p.2)) = ofReal (w.1 ^ 6) * (Φ (act w (flip6 p).1, act w (flip6 p).2) * Φ (act w (flip6 p).1, act w (flip6 p).2))
    rw [← h.2.2]; /-> ⊢ ofReal (w.1 ^ 6) * (Φ (flip6 (act w p.1, act w p.2)) * Φ (flip6 (act w p.1, act w p.2))) = … -/ simp [flip6, act, smul_sub]
  have l13 (t : ℝ × ℝ × ℝ) : G t ≤ G (t.2.2, t.2.1, t.1) := by
    by_cases e : ∃ p, sides p = t
    swap; · simp [zG e]
    --> e : ∃ p, sides p = t
    obtain ⟨p, rfl⟩ := e
    --> p : Space × Space  ⊢ G (sides p) ≤ G ((sides p).2.2, (sides p).2.1, (sides p).1)
    rw [show ((sides p).2.2, (sides p).2.1, (sides p).1) = sides p.swap by simp [sides, norm_sub_rev], eG, eG]
    --> ⊢ N p ≤ N p.swap
    refine le_of_eq (congrArg rt (lintegral_congr fun w => ?_))
    --> w : ℝ × Rot
    --> ⊢ ofReal (w.1 ^ 6) * (Φ (act w p.1, act w p.2) * Φ (act w p.1, act w p.2)) = ofReal (w.1 ^ 6) * (Φ (act w p.swap.1, act w p.swap.2) * Φ (act w p.swap.1, act w p.swap.2))
    rw [← h.2.1]; /-> ⊢ ofReal (w.1 ^ 6) * (Φ (act w p.1, act w p.2).swap * Φ (act w p.1, act w p.2).swap) = … -/ rfl
  have s12 (a b c) : G (a, b, c) = G (b, a, c) := le_antisymm (l12 _) (l12 _)
  have s13 (a b c) : G (a, b, c) = G (c, b, a) := le_antisymm (l13 _) (l13 _)
  have ss {s : ℝ} (hs : 0 < s) (p) : sides (s • p) = s • sides p := by
    simp [sides, ← smul_sub, norm_smul, hs.le]
  have hom {s : ℝ} (hs : 0 < s) (t) : ofReal (s ^ 7) * G (s ^ 2 • t) = G t := by
    have h2 := pow_pos hs 2
    --> h2 : 0 < s ^ 2
    by_cases e : ∃ p, sides p = t
    swap
    --> e : ¬∃ p, sides p = t
    · rw [zG e, zG, mul_zero]
      --> ⊢ ¬∃ p, sides p = s ^ 2 • t
      exact fun ⟨p, hp⟩ => e ⟨(s ^ 2)⁻¹ • p, by rw [ss (inv_pos.2 h2), hp, inv_smul_smul₀ h2.ne']⟩
    --> e : ∃ p, sides p = t
    obtain ⟨p, rfl⟩ := e
    --> p : Space × Space  ⊢ ofReal (s ^ 7) * G (s ^ 2 • sides p) = G (sides p)
    rw [← ss h2, eG, eG, ← sq_rt (ofReal _), ← rt_mul, ← ENNReal.ofReal_pow (by positivity)]
    --> ⊢ rt (ofReal ((s ^ 7) ^ 2) * corr Φ (s ^ 2 • p).1 (s ^ 2 • p).2 (s ^ 2 • p).2) = N p
    refine congrArg rt (Eq.symm ?_)
    --> ⊢ corr Φ p.1 p.2 p.2 = ofReal ((s ^ 7) ^ 2) * corr Φ (s ^ 2 • p).1 (s ^ 2 • p).2 (s ^ 2 • p).2
    rw [corr, corr, lintegral_prod _ (by fun_prop), lintegral_prod _ (by fun_prop), scale_Ioi h2]
    --> ⊢ ∫⁻ (x : ℝ) in Ioi 0, ofReal (s ^ 2) * ∫⁻ (y : Rot), ofReal ((x * s ^ 2, y).1 ^ 6) * (Φ (act (x * s ^ 2, y) p.1, act (x * s ^ 2, y) p.2) * Φ (act (x * s ^ 2, y) p.1, act (x * s ^ 2, y) p.2)) ∂haarRot = ofReal ((s ^ 7) ^ 2) * ∫⁻ (x : ℝ) in Ioi 0, ∫⁻ (y : Rot), ofReal ((x, y).1 ^ 6) * (Φ (act (x, y) (s ^ 2 • p).1, act (x, y) (s ^ 2 • p).2) * Φ (act (x, y) (s ^ 2 • p).1, act (x, y) (s ^ 2 • p).2)) ∂haarRot
    simp only [← pull]
    --> ⊢ ∫⁻ (x : ℝ) in Ioi 0, ∫⁻ (x_1 : Rot), ofReal (s ^ 2) * (ofReal ((x * s ^ 2) ^ 6) * (Φ (act (x * s ^ 2, x_1) p.1, act (x * s ^ 2, x_1) p.2) * Φ (act (x * s ^ 2, x_1) p.1, act (x * s ^ 2, x_1) p.2))) ∂haarRot = ∫⁻ (x : ℝ) in Ioi 0, ∫⁻ (x_1 : Rot), ofReal ((s ^ 7) ^ 2) * (ofReal (x ^ 6) * (Φ (act (x, x_1) (s ^ 2 • p).1, act (x, x_1) (s ^ 2 • p).2) * Φ (act (x, x_1) (s ^ 2 • p).1, act (x, x_1) (s ^ 2 • p).2))) ∂haarRot
    refine lintegral_congr fun x => lintegral_congr fun r => ?_
    --> x : ℝ;  r : Rot
    --> ⊢ ofReal (s ^ 2) * (ofReal ((x * s ^ 2) ^ 6) * (Φ (act (x * s ^ 2, r) p.1, act (x * s ^ 2, r) p.2) * Φ (act (x * s ^ 2, r) p.1, act (x * s ^ 2, r) p.2))) = ofReal ((s ^ 7) ^ 2) * (ofReal (x ^ 6) * (Φ (act (x, r) (s ^ 2 • p).1, act (x, r) (s ^ 2 • p).2) * Φ (act (x, r) (s ^ 2 • p).1, act (x, r) (s ^ 2 • p).2)))
    simp (disch := positivity) only [act, Prod.smul_fst, Prod.smul_snd, map_smul, smul_smul, ← mul_assoc, ← ENNReal.ofReal_mul]
    --> ⊢ ofReal (s ^ 2 * (x * s ^ 2) ^ 6) * Φ ((x * s ^ 2) • (rot r) p.1, (x * s ^ 2) • (rot r) p.2) * Φ ((x * s ^ 2) • (rot r) p.1, (x * s ^ 2) • (rot r) p.2) = ofReal ((s ^ 7) ^ 2 * x ^ 6) * Φ ((x * s ^ 2) • (rot r) p.1, (x * s ^ 2) • (rot r) p.2) * Φ ((x * s ^ 2) • (rot r) p.1, (x * s ^ 2) • (rot r) p.2)
    congr 3; /-> ⊢ s ^ 2 * (x * s ^ 2) ^ 6 = (s ^ 7) ^ 2 * x ^ 6 -/ ring
  have := S (fun a b c => G (a, b, c)) ⟨mG, s12, fun a b c => by rw [s12, s13, s12], fun s hs a b c => hom hs (a, b, c)⟩
  --> this : ofReal κ * (3 * coul (fib fun a b c => G (a, b, c))) ≤ ∫⁻ (k : Space), ofReal (per k) * fib (fun a b c => G (a, b, c)) k ^ 2
  rw [show fib (fun a b c => G (a, b, c)) = fun k => N (e0, k) from funext fun k => by simp [← eG, fib, sides]] at this
  --> this : ofReal κ * (3 * coul fun k => N (e0, k)) ≤ ∫⁻ (k : Space), ofReal (per k) * (fun k => N (e0, k)) k ^ 2
  simp only [N, rt_sq, coul] at this
  --> this : ofReal κ * (3 * ∫⁻ (k : Space) (l : Space), ofReal (ker (l - k)) * (rt (corr Φ e0 k k) * rt (corr Φ e0 l l))) ≤ ∫⁻ (k : Space), ofReal (per k) * corr Φ e0 k k
  refine (h.ineq κ).2 (le_trans ?_ this)
  --> ⊢ ofReal κ * (3 * ∫⁻ (k : Space) (l : Space), ofReal (ker (l - k)) * corr Φ e0 k l) ≤ ofReal κ * (3 * ∫⁻ (k : Space) (l : Space), ofReal (ker (l - k)) * (rt (corr Φ e0 k k) * rt (corr Φ e0 l l)))
  gcongr with k l
  --> k l : Space  ⊢ corr Φ e0 k l ≤ rt (corr Φ e0 k k) * rt (corr Φ e0 l l)
  have c := cauchy (μ := sim.withDensity fun w => ofReal (w.1 ^ 6)) (f := fun w => Φ (act w e0, act w k))
    (g := fun w => Φ (act w e0, act w l)) (by fun_prop) (by fun_prop)
  --> c : (∫⁻ (x : ℝ × Rot), Φ (act x e0, act x k) * Φ (act x e0, act x l) ∂sim.withDensity fun w => ofReal (w.1 ^ 6)) ≤ rt (∫⁻ (x : ℝ × Rot), Φ (act x e0, act x k) ^ 2 ∂sim.withDensity fun w => ofReal (w.1 ^ 6)) * rt (∫⁻ (x : ℝ × Rot), Φ (act x e0, act x l) ^ 2 ∂sim.withDensity fun w => ofReal (w.1 ^ 6))
  iterate 3 rw [lintegral_withDensity_eq_lintegral_mul _ (by fun_prop) (by fun_prop)] at c
  --> c : ∫⁻ (a : ℝ × Rot), ((fun w => ofReal (w.1 ^ 6)) * fun x => …) a ∂sim ≤ rt (∫⁻ (a : ℝ × Rot), ((fun w => ofReal (w.1 ^ 6)) * fun x => Φ (act x e0, act x k) ^ 2) a ∂sim) * rt (∫⁻ (a : ℝ × Rot), ((fun w => ofReal (w.1 ^ 6)) * fun x => Φ (act x e0, act x l) ^ 2) a ∂sim)
  simpa only [sq, Pi.mul_apply, corr] using c

lemma fatou {X} [MeasurableSpace X] {μ : Measure X} {f : ℕ → X → ℝ≥0∞} {F : X → ℝ≥0∞} {b : ℕ → ℝ≥0∞} {B}
    (hb : ∀ n, ∫⁻ x, f n x ∂μ ≤ b n) (hm : ∀ n, Measurable (f n)) (hB : Tendsto b atTop (𝓝 B))
    (h : ∀ᵐ x ∂μ, Tendsto (f · x) atTop (𝓝 (F x))) : ∫⁻ x, F x ∂μ ≤ B := by
  rw [← hB.liminf_eq, ← lintegral_congr_ae (h.mono fun x hx => hx.liminf_eq)]
  --> ⊢ ∫⁻ (a : X), liminf (fun x => f x a) atTop ∂μ ≤ liminf b atTop
  exact (lintegral_liminf_le hm).trans (liminf_le_liminf (.of_forall hb))

theorem shape_of_mom {κ} (M : ∀ Φ, Measurable Φ → (∀ p, Φ (-p) = Φ p) → MomIneq κ Φ) : ShapeIneq κ := by
  intro g hg
  --> g : Tri ℝ≥0∞;  hg : Shape g
  --> ⊢ ofReal κ * (3 * coul (fib g)) ≤ ∫⁻ (k : Space), ofReal (per k) * fib g k ^ 2
  have mg := hg.meas.fib
  --> mg : Measurable (fib g)
  have key (n : ℝ) (hn : 0 < n) : ofReal κ * (3 * ∫⁻ k, ∫⁻ l, ofReal (ker (l - k)) * (fib g k * fib g l) *
      ofReal (1 - |log (per k) - log (per l)| * (1 / n))) ≤ ∫⁻ k, ofReal (per k) * fib g k ^ 2 := by
    let η : ℝ → ℝ≥0∞ := (Ioo 0 n).indicator 1
    have mη : Measurable η := measurable_one.indicator measurableSet_Ioo
    let Φ (p : Space × Space) := g ‖p.2‖ ‖p.2 - p.1‖ ‖p.1‖ * η (log (‖p.2‖ + ‖p.2 - p.1‖ + ‖p.1‖))
    have mΦ : Measurable Φ := Measurable.mul hg.meas.app (by fun_prop)
    have sΦ : Symm6 Φ := by
      refine ⟨mΦ, fun p => ?_, fun p => ?_⟩
      --> p : Space × Space  ⊢ Φ p.swap = Φ p
      · simp only [Φ, Prod.swap]; rw [hg.s12, hg.s23, hg.s12, norm_sub_rev]; congr 3; /-> ⊢ ‖p.1‖ + ‖p.2 - p.1‖ + ‖p.2‖ = ‖p.2‖ + ‖p.2 - p.1‖ + ‖p.1‖ -/ ring
      --> p : Space × Space  ⊢ Φ (flip6 p) = Φ p
      · simp only [Φ, flip6, sub_neg_eq_add, sub_add_cancel, norm_neg]; rw [hg.s12]; congr 3; /-> ⊢ ‖p.2 - p.1‖ + ‖p.2‖ + ‖p.1‖ = ‖p.2‖ + ‖p.2 - p.1‖ + ‖p.1‖ -/ ring
    have c (k l) : corr Φ e0 k l = ofReal n * (fib g k * fib g l * ofReal (1 - |log (per k) - log (per l)| * (1 / n))) := by
      trans ∫⁻ s in Ioi 0, fib g k * fib g l * (ofReal s⁻¹ * (η (log s + log (per k)) * η (log s + log (per l))))
      --> ⊢ corr Φ e0 k l = ∫⁻ (s : ℝ) in Ioi 0, fib g k * fib g l * (ofReal s⁻¹ * (η (log s + log (per k)) * η (log s + log (per l))))
      · rw [corr, lintegral_prod _ (by fun_prop)]
        --> ⊢ ∫⁻ (x : ℝ) in Ioi 0, ∫⁻ (y : Rot), ofReal ((x, y).1 ^ 6) * (Φ (act (x, y) e0, act (x, y) k) * Φ (act (x, y) e0, act (x, y) l)) ∂haarRot = …
        refine setLIntegral_congr_fun measurableSet_Ioi fun s (hs : 0 < s) => ?_
        --> s : ℝ;  hs : 0 < s
        --> ⊢ ∫⁻ (y : Rot), ofReal ((s, y).1 ^ 6) * (Φ (act (s, y) e0, act (s, y) k) * Φ (act (s, y) e0, act (s, y) l)) ∂haarRot = …
        have e (k) : log (s * ‖k‖ + s * ‖k - e0‖ + s * 1) = log s + log (per k) := by
          rw [← log_mul hs.ne' (per_pos k).ne', per, mul_add, mul_add]
        simp only [Φ, act_sub, fun r => norm_act (w := (s, r)) hs, norm_e0, e, lintegral_const, measure_univ, fib]
        --> ⊢ ofReal (s ^ 6) * (g (s * ‖k‖) (s * ‖k - e0‖) (s * 1) * η (log s + log (per k)) * (g (s * ‖l‖) (s * ‖l - e0‖) (s * 1) * η (log s + log (per l)))) * 1 = g ‖k‖ ‖k - e0‖ 1 * g ‖l‖ ‖l - e0‖ 1 * …
        obtain ⟨t, ht, rfl⟩ : ∃ t > 0, t ^ 2 = s := ⟨√s, sqrt_pos.2 hs, sq_sqrt hs.le⟩
        --> ⊢ ofReal ((t ^ 2) ^ 6) * (g (t ^ 2 * ‖k‖) (t ^ 2 * ‖k - e0‖) (t ^ 2 * 1) * η (log (t ^ 2) + log (per k)) * (g (t ^ 2 * ‖l‖) (t ^ 2 * ‖l - e0‖) (t ^ 2 * 1) * η (log (t ^ 2) + log (per l)))) * 1 = g ‖k‖ ‖k - e0‖ 1 * g ‖l‖ ‖l - e0‖ 1 * (ofReal (t ^ 2)⁻¹ * (η (log (t ^ 2) + log (per k)) * η (log (t ^ 2) + log (per l))))
        rw [← hg.hom t ht ‖k‖, ← hg.hom t ht ‖l‖, show (t ^ 2) ^ 6 = t ^ 7 * t ^ 7 * (t ^ 2)⁻¹ by field_simp,
          ENNReal.ofReal_mul (by positivity), ENNReal.ofReal_mul (by positivity)]
        --> ⊢ ofReal (t ^ 7) * ofReal (t ^ 7) * ofReal (t ^ 2)⁻¹ * … * 1 = ofReal (t ^ 7) * g (t ^ 2 * ‖k‖) (t ^ 2 * ‖k - e0‖) (t ^ 2 * 1) * (ofReal (t ^ 7) * g (t ^ 2 * ‖l‖) (t ^ 2 * ‖l - e0‖) (t ^ 2 * 1)) * …
        ring
      --> ⊢ ∫⁻ (s : ℝ) in Ioi 0, fib g k * fib g l * (ofReal s⁻¹ * (η (log s + log (per k)) * η (log s + log (per l)))) = …
      generalize log (per k) = x; generalize log (per l) = y
      --> x y : ℝ
      --> ⊢ ∫⁻ (s : ℝ) in Ioi 0, fib g k * fib g l * (ofReal s⁻¹ * (η (log s + x) * η (log s + y))) = ofReal n * (fib g k * fib g l * ofReal (1 - |x - y| * (1 / n)))
      rw [lintegral_const_mul _ (by fun_prop), mul_left_comm, ← ENNReal.ofReal_mul hn.le]
      --> ⊢ fib g k * fib g l * ∫⁻ (a : ℝ) in Ioi 0, ofReal a⁻¹ * (η (log a + x) * η (log a + y)) = fib g k * fib g l * ofReal (n * (1 - |x - y| * (1 / n)))
      congr 1
      --> ⊢ ∫⁻ (a : ℝ) in Ioi 0, ofReal a⁻¹ * (η (log a + x) * η (log a + y)) = ofReal (n * (1 - |x - y| * (1 / n)))
      rw [← subst1 (t := univ) (F := (Ioo (-x) (n - x) ∩ Ioo (-y) (n - y)).indicator 1) measurableSet_Ioi log (·⁻¹) exp
        (fun s hs => hasDerivAt_log (ne_of_gt hs)) (fun s hs => ⟨trivial, exp_log hs⟩) (fun s _ => ⟨exp_pos s, log_exp s⟩)]
      --> ⊢ ∫⁻ (y_1 : ℝ) in univ, (Ioo (-x) (n - x) ∩ Ioo (-y) (n - y)).indicator 1 y_1 = …
      · rw [Measure.restrict_univ, Ioo_inter_Ioo, lintegral_indicator_one measurableSet_Ioo, volume_Ioo]
        --> ⊢ ofReal (min (n - x) (n - y) - max (-x) (-y)) = ofReal (n * (1 - |x - y| * (1 / n)))
        congr 1; field_simp; /-> ⊢ min (n - x) (n - y) - max (-x) (-y) = n - |x - y| -/ grind
      --> ⊢ ∀ x_1 ∈ Ioi 0, ofReal |x_1⁻¹| * (Ioo (-x) (n - x) ∩ Ioo (-y) (n - y)).indicator 1 (log x_1) = ofReal x_1⁻¹ * (η (log x_1 + x) * η (log x_1 + y))
      · intro s hs
        --> s : ℝ;  hs : s ∈ Ioi 0  ⊢ ofReal |s⁻¹| * … 1 (log s) = ofReal s⁻¹ * (η (log s + x) * η (log s + y))
        rw [abs_of_pos (inv_pos.2 hs), inter_indicator_one]
        --> ⊢ ofReal s⁻¹ * ((Ioo (-x) (n - x)).indicator 1 * (Ioo (-y) (n - y)).indicator 1) (log s) = …
        simp only [η, Pi.mul_apply, indicator_apply, mem_Ioo, neg_lt_iff_pos_add, lt_sub_iff_add_lt, Pi.one_apply]
    have := (sΦ.ineq κ).1 (M Φ mΦ fun p => by simp only [Φ, Prod.fst_neg, Prod.snd_neg, ← neg_sub', norm_neg])
    --> this : ofReal κ * (3 * ∫⁻ (k : Space) (l : Space), ofReal (ker (l - k)) * corr Φ e0 k l) ≤ ∫⁻ (k : Space), ofReal (per k) * corr Φ e0 k k
    simp only [c, mul_left_comm _ (ofReal n), pull n] at this
    --> this : ofReal n * (ofReal κ * (3 * ∫⁻ (x : Space) (x_1 : Space), ofReal (ker (x_1 - x)) * (fib g x * fib g x_1 * ofReal (1 - |log (per x) - log (per x_1)| * (1 / n))))) ≤ ofReal n * ∫⁻ (x : Space), ofReal (per x) * (fib g x * fib g x * ofReal (1 - |log (per x) - log (per x)| * (1 / n)))
    rw [ENNReal.mul_le_mul_iff_right (by simpa) ENNReal.ofReal_ne_top] at this
    --> this : ofReal κ * … ≤ …
    simpa [sq, mul_assoc] using this
  have flat {F : Space → Space → ℝ≥0∞} (h : Measurable fun p : Space × Space => F p.1 p.2) :
      ofReal κ * (3 * ∫⁻ k, ∫⁻ l, F k l) = ∫⁻ p, F p.1 p.2 ∂(ofReal κ * 3) • volume.prod volume := by
    rw [lintegral_smul_measure, lintegral_prod _ h.aemeasurable, smul_eq_mul, mul_assoc]
  rw [coul, flat (by fun_prop)]
  --> ⊢ ∫⁻ (p : Space × Space), ofReal (ker (p.2 - p.1)) * (fib g p.1 * fib g p.2) ∂(ofReal κ * 3) • volume.prod volume ≤ …
  refine fatou (fun n => (flat (by fun_prop)).symm.trans_le (key (n + 1) (by positivity))) (fun n => by fun_prop)
    tendsto_const_nhds (ae_of_all _ fun p => ?_)
  --> p : Space × Space
  --> ⊢ Tendsto (fun x => … * ofReal (1 - |log (per p.1) - log (per p.2)| * (1 / (↑x + 1)))) atTop (𝓝 (ofReal (ker (p.2 - p.1)) * (fib g p.1 * fib g p.2)))
  have := ENNReal.Tendsto.const_mul (a := ofReal (ker (p.2 - p.1)) * (fib g p.1 * fib g p.2))
    (ENNReal.tendsto_ofReal (((tendsto_one_div_add_atTop_nhds_zero_nat (𝕜 := ℝ)).const_mul
    |log (per p.1) - log (per p.2)|).const_sub 1)) (by simp)
  --> this : Tendsto (fun b => ofReal (ker (p.2 - p.1)) * (fib g p.1 * fib g p.2) * ofReal (1 - |log (per p.1) - log (per p.2)| * (1 / (↑b + 1)))) atTop (𝓝 (ofReal (ker (p.2 - p.1)) * (fib g p.1 * fib g p.2) * ofReal (1 - |log (per p.1) - log (per p.2)| * 0)))
  simpa using this

end Collapse
end

/-! ## The kinetic and potential energies under the Fourier transform -/
noncomputable section
namespace Collapse
open Set Filter Topology Real
open scoped ENNReal FourierTransform SchwartzMap
open ENNReal (ofReal)

/-- The integral against `dh / |h|⁴`. -/
def levy (F : Space → ℝ≥0∞) : ℝ≥0∞ := ∫⁻ h, ofReal (1 / ‖h‖ ^ 4) * F h

lemma levy_scale {s : ℝ} (hs : 0 < s) (F) : levy (fun h => F (s • h)) = ofReal s * levy F := by
  unfold levy
  --> ⊢ ∫⁻ (h : Space), ofReal (1 / ‖h‖ ^ 4) * (fun h => F (s • h)) h = ofReal s * ∫⁻ (h : Space), ofReal (1 / ‖h‖ ^ 4) * F h
  conv_rhs => rw [scale3 hs]
  --> ⊢ … = ofReal s * (ofReal (s ^ 3) * ∫⁻ (x : Space), ofReal (1 / ‖s • x‖ ^ 4) * F (s • x))
  simp (disch := positivity) only [← pull, ← mul_assoc, ← ENNReal.ofReal_mul, norm_smul, norm_of_nonneg]
  --> ⊢ ∫⁻ (h : Space), ofReal (1 / ‖h‖ ^ 4) * F (s • h) = ∫⁻ (x : Space), ofReal (s * s ^ 3 * (1 / (s * ‖x‖) ^ 4)) * F (s • x)
  congr! 4; /-> x✝ : Space  ⊢ 1 / ‖x✝‖ ^ 4 = s * s ^ 3 * (1 / (s * ‖x✝‖) ^ 4) -/ field_simp

lemma levy_min (C : ℝ) (hC : 0 ≤ C) : levy (fun h => ofReal (min 2 (C * ‖h‖) ^ 2)) ≠ ∞ := by
  rw [levy, radial (G := fun r => ofReal (1 / r ^ 4) * ofReal (min 2 (C * r) ^ 2)) (by fun_prop)]
  --> ⊢ ofReal (4 * π) * ∫⁻ (a : ℝ) in Ioi 0, ofReal (a ^ 2) * (ofReal (1 / a ^ 4) * ofReal (min 2 (C * a) ^ 2)) ≠ ∞
  refine ENNReal.mul_ne_top ENNReal.ofReal_ne_top (ne_top_of_le_ne_top
    ((integrable_inv_one_add_sq.const_mul (C ^ 2 + 4)).integrableOn (s := Ioi 0)).lintegral_lt_top.ne
    (setLIntegral_mono' measurableSet_Ioi fun r (hr : 0 < r) => ?_))
  --> r : ℝ;  hr : 0 < r
  --> ⊢ ofReal (r ^ 2) * (ofReal (1 / r ^ 4) * ofReal (min 2 (C * r) ^ 2)) ≤ ofReal ((C ^ 2 + 4) * (1 + r ^ 2)⁻¹)
  simp (disch := positivity) only [← ENNReal.ofReal_mul]
  --> ⊢ ofReal (r ^ 2 * (1 / r ^ 4 * min 2 (C * r) ^ 2)) ≤ ofReal ((C ^ 2 + 4) * (1 + r ^ 2)⁻¹)
  apply ENNReal.ofReal_le_ofReal
  --> ⊢ r ^ 2 * (1 / r ^ 4 * min 2 (C * r) ^ 2) ≤ (C ^ 2 + 4) * (1 + r ^ 2)⁻¹
  have a : min 2 (C * r) ^ 2 ≤ 2 ^ 2 := by gcongr; /-> ⊢ min 2 (C * r) ≤ 2 -/ simp
  have b : min 2 (C * r) ^ 2 ≤ (C * r) ^ 2 := by gcongr; /-> ⊢ min 2 (C * r) ≤ C * r -/ simp
  generalize min 2 (C * r) ^ 2 = m at *
  --> m : ℝ;  a : m ≤ 2 ^ 2;  b : m ≤ (C * r) ^ 2  ⊢ r ^ 2 * (1 / r ^ 4 * m) ≤ (C ^ 2 + 4) * (1 + r ^ 2)⁻¹
  field_simp; /-> ⊢ m * (1 + r ^ 2) ≤ r ^ 2 * (C ^ 2 + 4) -/ nlinarith [sq_nonneg r]

def wave (t : ℝ) : ℂ := Complex.exp (↑(2 * π * t) * Complex.I)
@[fun_prop] lemma continuous_wave : Continuous wave := by unfold wave; fun_prop
@[fun_prop] lemma measurable_wave : Measurable wave := continuous_wave.measurable
@[simp] lemma norm_wave (t) : ‖wave t‖ = 1 := Complex.norm_exp_ofReal_mul_I _

def cD : ℝ≥0∞ := levy fun h => ofReal (‖wave (inner ℝ e0 h) - 1‖ ^ 2)

lemma cD_ne_top : cD ≠ ∞ := by
  refine ne_top_of_le_ne_top (levy_min (2 * π) (by positivity)) ?_
  --> ⊢ cD ≤ levy fun h => ofReal (min 2 (2 * π * ‖h‖) ^ 2)
  unfold cD levy; beta_reduce
  --> ⊢ ∫⁻ (h : Space), ofReal (1 / ‖h‖ ^ 4) * ofReal (‖wave (inner ℝ e0 h) - 1‖ ^ 2) ≤ ∫⁻ (h : Space), ofReal (1 / ‖h‖ ^ 4) * ofReal (min 2 (2 * π * ‖h‖) ^ 2)
  gcongr with h
  --> h : Space  ⊢ ‖wave (inner ℝ e0 h) - 1‖ ≤ min 2 (2 * π * ‖h‖)
  refine le_min ((norm_sub_le _ _).trans (by norm_num)) ?_
  --> ⊢ ‖wave (inner ℝ e0 h) - 1‖ ≤ 2 * π * ‖h‖
  rw [wave, mul_comm _ Complex.I]
  --> ⊢ ‖Complex.exp (Complex.I * ↑(2 * π * inner ℝ e0 h)) - 1‖ ≤ 2 * π * ‖h‖
  refine norm_exp_I_mul_ofReal_sub_one_le.trans ?_
  --> ⊢ ‖2 * π * inner ℝ e0 h‖ ≤ 2 * π * ‖h‖
  rw [norm_mul, norm_of_nonneg (by positivity)]
  --> ⊢ 2 * π * ‖inner ℝ e0 h‖ ≤ 2 * π * ‖h‖
  gcongr; /-> ⊢ ‖inner ℝ e0 h‖ ≤ ‖h‖ -/ simpa using norm_inner_le_norm (𝕜 := ℝ) e0 h

lemma cD_ne_zero : cD ≠ 0 := by
  refine ((lintegral_pos_iff_support (by fun_prop)).2 ?_).ne'
  --> ⊢ 0 < volume (Function.support fun h => ofReal (1 / ‖h‖ ^ 4) * (fun h => ofReal (‖wave (inner ℝ e0 h) - 1‖ ^ 2)) h)
  have o : IsOpen {h : Space | wave (inner ℝ e0 h) ≠ 1} := isOpen_ne_fun (by fun_prop) continuous_const
  refine (o.measure_pos volume ⟨(2⁻¹ : ℝ) • e0, ?_⟩).trans_le (measure_mono fun h (hh : _ ≠ _) => ?_)
  --> ⊢ 2⁻¹ • e0 ∈ {h | wave (inner ℝ e0 h) ≠ 1}
  · have : 2 * π * inner ℝ e0 ((2⁻¹ : ℝ) • e0) = π := by simp [inner_smul_right]; /-> ⊢ 2 * π * 2⁻¹ = π -/ ring
    change Complex.exp _ ≠ _
    --> ⊢ Complex.exp (↑(2 * π * inner ℝ e0 (2⁻¹ • e0)) * Complex.I) ≠ 1
    rw [this]; /-> ⊢ Complex.exp (↑π * Complex.I) ≠ 1 -/ norm_num
  --> h : Space;  hh : wave (inner ℝ e0 h) ≠ 1
  --> ⊢ h ∈ Function.support fun h => ofReal (1 / ‖h‖ ^ 4) * (fun h => ofReal (‖wave (inner ℝ e0 h) - 1‖ ^ 2)) h
  · have : h ≠ 0 := by rintro rfl; /-> hh : wave (inner ℝ e0 0) ≠ 1  ⊢ False -/ simp [wave] at hh
    have := norm_pos_iff.2 this; have := norm_sub_pos_iff.2 hh
    --> this✝ : 0 < ‖h‖;  this : 0 < ‖wave (inner ℝ e0 h) - 1‖
    exact mul_ne_zero (ENNReal.ofReal_pos.2 (by positivity)).ne' (ENNReal.ofReal_pos.2 (by positivity)).ne'

lemma levy_wave (p : Space) : levy (fun h => ofReal (‖wave (inner ℝ p h) - 1‖ ^ 2)) = ofReal ‖p‖ * cD := by
  by_cases h : p = 0
  --> h : p = 0
  · simp [h, levy, wave]
  --> h : ¬p = 0
  obtain ⟨R, hR⟩ := exists_rot p
  --> R : Space ≃ₗᵢ[ℝ] Space;  hR : R (‖p‖ • e0) = p
  rw [cD, ← levy_scale (norm_pos_iff.2 h), levy, rot3 R]
  --> ⊢ ∫⁻ (x : Space), ofReal (1 / ‖R x‖ ^ 4) * ofReal (‖wave (inner ℝ p (R x)) - 1‖ ^ 2) = levy fun h => ofReal (‖wave (inner ℝ e0 (‖p‖ • h)) - 1‖ ^ 2)
  conv_lhs => rw [← hR]
  --> ⊢ ∫⁻ (x : Space), ofReal (1 / ‖R x‖ ^ 4) * ofReal (‖wave (inner ℝ (R (‖p‖ • e0)) (R x)) - 1‖ ^ 2) = …
  simp only [R.inner_map_map, R.norm_map, levy, real_inner_smul_left, inner_smul_right]

/-- The kinetic energy of motion along `A`, as a Dirichlet form. -/
def dir {E} [Add E] [MeasureSpace E] (A : Space → E) (ψ : E → ℝ) : ℝ≥0∞ :=
  levy fun h => ∫⁻ x, ofReal ((ψ (x + A h) - ψ x) ^ 2)

def heat (u : ℝ) (l : Space) : ℝ := 2 / u ^ 3 * exp (-(π / u ^ 2) * ‖l‖ ^ 2)

lemma heat_wave {u : ℝ} (hu : 0 < u) (r : Space) :
    ∫ l, heat u l * wave (-inner ℝ r l) = (2 * exp (-(π * ‖r‖ ^ 2) * u ^ 2) : ℝ) := by
  have G := GaussianFourier.integral_cexp_neg_mul_sq_norm_add (b := (π / u ^ 2 : ℝ))
    (by rw [Complex.ofReal_re]; positivity) (-2 * π * Complex.I) r
  --> G : ∫ (v : Space), Complex.exp (-↑(π / u ^ 2) * ↑‖v‖ ^ 2 + -2 * ↑π * Complex.I * ↑(inner ℝ r v)) = (↑π / ↑(π / u ^ 2)) ^ (↑(Module.finrank ℝ Space) / 2) * Complex.exp ((-2 * ↑π * Complex.I) ^ 2 * ↑‖r‖ ^ 2 / (4 * ↑(π / u ^ 2)))
  have h0 : (u : ℂ) ≠ 0 := by exact_mod_cast hu.ne'
  have h1 : (π : ℂ) ≠ 0 := by exact_mod_cast pi_ne_zero
  have e : (π / (π / u ^ 2 : ℝ) : ℂ) ^ ((Module.finrank ℝ Space : ℂ) / 2) = (u ^ 3 : ℝ) := by
    rw [show u ^ 3 = (π / (π / u ^ 2)) ^ (3 / 2 : ℝ) by
      rw [div_div_cancel₀ pi_ne_zero, ← rpow_natCast_mul hu.le]; norm_num, Complex.ofReal_cpow (by positivity)]
    --> ⊢ (↑π / ↑(π / u ^ 2)) ^ (↑(Module.finrank ℝ Space) / 2) = ↑(π / (π / u ^ 2)) ^ ↑(3 / 2)
    simp
  rw [e] at G
  --> G : … = ↑(u ^ 3) * …
  have G := congrArg ((2 / u ^ 3 : ℂ) * ·) G
  --> G : 2 / ↑u ^ 3 * … = 2 / ↑u ^ 3 * (↑(u ^ 3) * …)
  simp only [← integral_const_mul] at G
  --> G : ∫ (a : Space), 2 / ↑u ^ 3 * Complex.exp (-↑(π / u ^ 2) * ↑‖a‖ ^ 2 + -2 * ↑π * Complex.I * ↑(inner ℝ r a)) = …
  refine Eq.trans ?_ (G.trans ?_)
  --> ⊢ … = ∫ (a : Space), 2 / ↑u ^ 3 * Complex.exp (-↑(π / u ^ 2) * ↑‖a‖ ^ 2 + -2 * ↑π * Complex.I * ↑(inner ℝ r a))
  · congr 1; ext l; simp only [heat, wave]; push_cast; rw [mul_assoc, ← Complex.exp_add]; congr 2; /-> l : Space  ⊢ -(↑π / ↑u ^ 2) * ↑‖l‖ ^ 2 + 2 * ↑π * -↑(inner ℝ r l) * Complex.I = -(↑π / ↑u ^ 2) * ↑‖l‖ ^ 2 + -2 * ↑π * Complex.I * ↑(inner ℝ r l) -/ ring
  --> ⊢ 2 / ↑u ^ 3 * (↑(u ^ 3) * Complex.exp ((-2 * ↑π * Complex.I) ^ 2 * ↑‖r‖ ^ 2 / (4 * ↑(π / u ^ 2)))) = …
  · push_cast; rw [← mul_assoc]; congr 1
    --> ⊢ 2 / ↑u ^ 3 * ↑u ^ 3 = 2
    · field_simp
    --> ⊢ Complex.exp (… / (4 * (↑π / ↑u ^ 2))) = Complex.exp (-(↑π * ↑‖r‖ ^ 2) * ↑u ^ 2)
    · congr 1; field_simp; rw [Complex.I_sq]; /-> ⊢ 2 ^ 2 * -1 * ↑‖r‖ ^ 2 = -(↑‖r‖ ^ 2 * 4) -/ ring

lemma heat_ker {l : Space} (hl : l ≠ 0) : ∫⁻ u in Ioi 0, ofReal (heat u l) = ofReal (2 * π) * ofReal (ker l) := by
  have := norm_pos_iff.2 hl
  --> this : 0 < ‖l‖
  trans ∫⁻ v in Ioi 0, ofReal (2 * v * exp (-(π * ‖l‖ ^ 2 * v ^ 2)))
  --> ⊢ ∫⁻ (u : ℝ) in Ioi 0, ofReal (heat u l) = ∫⁻ (v : ℝ) in Ioi 0, ofReal (2 * v * rexp (-(π * ‖l‖ ^ 2 * v ^ 2)))
  · refine subst1 measurableSet_Ioi (·⁻¹) (fun b => -(b ^ 2)⁻¹) (·⁻¹) (fun b hb => hasDerivAt_inv (ne_of_gt hb))
      (by simp) (by simp) fun b (hb : 0 < b) => ?_
    --> b : ℝ;  hb : 0 < b
    --> ⊢ ofReal |(-(b ^ 2)⁻¹)| * ofReal (heat b⁻¹ l) = ofReal (2 * b * rexp (-(π * ‖l‖ ^ 2 * b ^ 2)))
    rw [← ENNReal.ofReal_mul (abs_nonneg _), abs_neg, abs_of_pos (by positivity), heat]
    --> ⊢ ofReal ((b ^ 2)⁻¹ * (2 / b⁻¹ ^ 3 * rexp (-(π / b⁻¹ ^ 2) * ‖l‖ ^ 2))) = …
    congr 1; /-> ⊢ (b ^ 2)⁻¹ * (2 / b⁻¹ ^ 3 * rexp (-(π / b⁻¹ ^ 2) * ‖l‖ ^ 2)) = 2 * b * rexp (-(π * ‖l‖ ^ 2 * b ^ 2)) -/ field_simp
  --> ⊢ ∫⁻ (v : ℝ) in Ioi 0, ofReal (2 * v * rexp (-(π * ‖l‖ ^ 2 * v ^ 2))) = ofReal (2 * π) * ofReal (ker l)
  rw [ftc_Ioi (g := fun v => -exp (-(π * ‖l‖ ^ 2 * v ^ 2)) / (π * ‖l‖ ^ 2)) (fun v _ => ?_)
    (fun v (hv : 0 < v) => by positivity) ((tendsto_exp_neg_atTop_nhds_zero.comp
      ((tendsto_pow_atTop two_ne_zero).const_mul_atTop (by positivity))).neg.div_const _),
    ← ENNReal.ofReal_mul (by positivity), ker]
  --> ⊢ ofReal (-0 / (π * ‖l‖ ^ 2) - -rexp (-(π * ‖l‖ ^ 2 * 0 ^ 2)) / (π * ‖l‖ ^ 2)) = ofReal (2 * π * (1 / (2 * π ^ 2 * ‖l‖ ^ 2)))
  · congr 1; simp; /-> ⊢ -(-1 / (π * ‖l‖ ^ 2)) = 2 * π * ((‖l‖ ^ 2)⁻¹ * ((π ^ 2)⁻¹ * 2⁻¹)) -/ field_simp
  --> v : ℝ;  x✝ : v ∈ Ici 0
  --> ⊢ HasDerivAt (fun v => -rexp (-(π * ‖l‖ ^ 2 * v ^ 2)) / (π * ‖l‖ ^ 2)) (2 * v * rexp (-(π * ‖l‖ ^ 2 * v ^ 2))) v
  · exact (((hasDerivAt_pow 2 v).const_mul _).fun_neg.exp.fun_neg.div_const _).congr_deriv (by simp; /-> ⊢ rexp (-(π * ‖l‖ ^ 2 * v ^ 2)) * (π * ‖l‖ ^ 2 * (2 * v)) / (π * ‖l‖ ^ 2) = 2 * v * rexp (-(π * ‖l‖ ^ 2 * v ^ 2)) -/ field_simp)

lemma gauss_inv {r : ℝ} (hr : 0 < r) : ∫⁻ u in Ioi 0, ofReal (2 * exp (-(π * r ^ 2) * u ^ 2)) = ofReal (1 / r) := by
  rw [← ofReal_integral_eq_lintegral_ofReal ((integrable_exp_neg_mul_sq (by positivity)).const_mul 2).integrableOn
    (ae_of_all _ fun u => by positivity), integral_const_mul, integral_gaussian_Ioi,
    show π / (π * r ^ 2) = (1 / r) ^ 2 by field_simp, sqrt_sq (by positivity)]
  --> ⊢ ofReal (2 * (1 / r / 2)) = ofReal (1 / r)
  congr 1; /-> ⊢ 2 * (1 / r / 2) = 1 / r -/ ring

section
variable {H : Type} [NormedAddCommGroup H] [InnerProductSpace ℝ H] [FiniteDimensional ℝ H] [MeasurableSpace H]
  [BorelSpace H] (f : 𝓢(H, ℂ))

def shift (a : H) : 𝓢(H, ℂ) := SchwartzMap.compSubConstCLM ℂ (-a) f
@[simp] lemma shift_apply (a x : H) : shift f a x = f (x + a) := by simp [shift]

lemma fourier_shift (a p : H) : 𝓕 (shift f a) p = wave (inner ℝ p a) * 𝓕 f p := by
  simp only [SchwartzMap.fourier_coe, fourier_eq', shift_apply, ← integral_const_mul]
  --> ⊢ ∫ (v : H), Complex.exp (↑(-2 * π * inner ℝ v p) * Complex.I) • f (v + a) = ∫ (a_1 : H), wave (inner ℝ p a) * Complex.exp (↑(-2 * π * inner ℝ a_1 p) * Complex.I) • f a_1
  conv_rhs => rw [← integral_add_right_eq_self _ a]
  --> ⊢ … = ∫ (x : H), wave (inner ℝ p a) * Complex.exp (↑(-2 * π * inner ℝ (x + a) p) * Complex.I) • f (x + a) ∂volume
  simp only [smul_eq_mul, wave, ← mul_assoc, ← Complex.exp_add, inner_add_left, real_inner_comm p a]
  --> ⊢ ∫ (v : H), … * f (v + a) = ∫ (x : H), Complex.exp (↑(2 * π * inner ℝ p a) * Complex.I + ↑(-2 * π * (inner ℝ x p + inner ℝ p a)) * Complex.I) * f (x + a) ∂volume
  congr! 4; push_cast; /-> ⊢ -2 * ↑π * ↑(inner ℝ x✝ p) * Complex.I = 2 * ↑π * ↑(inner ℝ p a) * Complex.I + -2 * ↑π * (↑(inner ℝ x✝ p) + ↑(inner ℝ p a)) * Complex.I -/ ring

lemma fourierInv_shift (a p : H) : 𝓕⁻ (shift f a) p = wave (-inner ℝ p a) * 𝓕⁻ f p := by
  simp only [SchwartzMap.fourierInv_coe, fourierInv_eq', shift_apply, ← integral_const_mul]
  --> ⊢ ∫ (v : H), Complex.exp (↑(2 * π * inner ℝ v p) * Complex.I) • f (v + a) = ∫ (a_1 : H), wave (-inner ℝ p a) * Complex.exp (↑(2 * π * inner ℝ a_1 p) * Complex.I) • f a_1
  conv_rhs => rw [← integral_add_right_eq_self _ a]
  --> ⊢ … = ∫ (x : H), wave (-inner ℝ p a) * Complex.exp (↑(2 * π * inner ℝ (x + a) p) * Complex.I) • f (x + a) ∂volume
  simp only [smul_eq_mul, wave, ← mul_assoc, ← Complex.exp_add, inner_add_left, real_inner_comm p a]
  --> ⊢ ∫ (v : H), … * f (v + a) = ∫ (x : H), Complex.exp (↑(2 * π * -inner ℝ p a) * Complex.I + ↑(2 * π * (inner ℝ x p + inner ℝ p a)) * Complex.I) * f (x + a) ∂volume
  congr! 4; push_cast; /-> ⊢ 2 * ↑π * ↑(inner ℝ x✝ p) * Complex.I = 2 * ↑π * -↑(inner ℝ p a) * Complex.I + 2 * ↑π * (↑(inner ℝ x✝ p) + ↑(inner ℝ p a)) * Complex.I -/ ring

lemma integrable_sq : Integrable fun x => ‖f x‖ ^ 2 := (f.memLp 2).norm.integrable_sq

lemma plancherel : ∫⁻ x, ofReal (‖f x‖ ^ 2) = ∫⁻ p, ofReal (‖𝓕 f p‖ ^ 2) := by
  rw [← ofReal_integral_eq_lintegral_ofReal (integrable_sq f) (ae_of_all _ fun _ => sq_nonneg _),
    ← ofReal_integral_eq_lintegral_ofReal (integrable_sq _) (ae_of_all _ fun _ => sq_nonneg _),
    SchwartzMap.integral_norm_sq_fourier]

lemma kinetic_fourier {A : Space → H} {B : H → Space} (mB : Measurable B)
    (hAB : ∀ p h, inner ℝ p (A h) = inner ℝ (B p) h) :
    levy (fun h => ∫⁻ x, ofReal (‖f (x + A h) - f x‖ ^ 2)) = cD * ∫⁻ p, ofReal ‖B p‖ * ofReal (‖𝓕 f p‖ ^ 2) := by
  have e (h) : ∫⁻ x, ofReal (‖f (x + A h) - f x‖ ^ 2) =
      ∫⁻ p, ofReal (‖wave (inner ℝ (B p) h) - 1‖ ^ 2) * ofReal (‖𝓕 f p‖ ^ 2) := by
    have s : 𝓕 (shift f (A h) - f) = 𝓕 (shift f (A h)) - 𝓕 f := (SchwartzMap.fourierTransformCLM ℂ).map_sub _ _
    simpa only [s, sub_apply, shift_apply, fourier_shift, ← sub_one_mul, norm_mul, mul_pow, hAB,
      ENNReal.ofReal_mul (sq_nonneg _)] using plancherel (shift f (A h) - f)
  have := (𝓕 f).continuous.measurable
  --> this : Measurable ⇑(𝓕 f)
  simp only [levy, e, ← pull]
  --> ⊢ ∫⁻ (h : Space) (x : H), ofReal (1 / ‖h‖ ^ 4) * (ofReal (‖wave (inner ℝ (B x) h) - 1‖ ^ 2) * ofReal (‖(𝓕 f) x‖ ^ 2)) = …
  rw [lintegral_lintegral_swap (by fun_prop), ← lintegral_const_mul' _ _ cD_ne_top]
  --> ⊢ ∫⁻ (y : H) (x : Space), ofReal (1 / ‖x‖ ^ 4) * (ofReal (‖wave (inner ℝ (B y) x) - 1‖ ^ 2) * ofReal (‖(𝓕 f) y‖ ^ 2)) = ∫⁻ (a : H), cD * (ofReal ‖B a‖ * ofReal (‖(𝓕 f) a‖ ^ 2))
  refine lintegral_congr fun p => ?_
  --> p : H
  --> ⊢ ∫⁻ (x : Space), ofReal (1 / ‖x‖ ^ 4) * (ofReal (‖wave (inner ℝ (B p) x) - 1‖ ^ 2) * ofReal (‖(𝓕 f) p‖ ^ 2)) = cD * (ofReal ‖B p‖ * ofReal (‖(𝓕 f) p‖ ^ 2))
  simp only [← mul_assoc]
  --> ⊢ ∫⁻ (x : Space), ofReal (1 / ‖x‖ ^ 4) * … * ofReal (‖(𝓕 f) p‖ ^ 2) = cD * ofReal ‖B p‖ * ofReal (‖(𝓕 f) p‖ ^ 2)
  rw [lintegral_mul_const' _ _ ENNReal.ofReal_ne_top, mul_comm cD, ← levy_wave, levy]

lemma kinetic_finite {B : H → Space} (hB : ∀ p, ‖B p‖ ≤ ‖p‖) : ∫⁻ p, ofReal ‖B p‖ * ofReal (‖f p‖ ^ 2) ≠ ∞ := by
  refine ne_top_of_le_ne_top ((f.integrable_pow_mul volume 1).mul_const (SchwartzMap.seminorm ℝ 0 0 f)).lintegral_lt_top.ne
    (lintegral_mono fun p => ?_)
  --> p : H
  --> ⊢ ofReal ‖B p‖ * ofReal (‖f p‖ ^ 2) ≤ ofReal (‖p‖ ^ 1 * ‖f p‖ * (SchwartzMap.seminorm ℝ 0 0) f)
  rw [← ENNReal.ofReal_mul (norm_nonneg _), sq, pow_one, ← mul_assoc]
  --> ⊢ ofReal (‖B p‖ * ‖f p‖ * ‖f p‖) ≤ ofReal (‖p‖ * ‖f p‖ * (SchwartzMap.seminorm ℝ 0 0) f)
  gcongr
  --> ⊢ ‖B p‖ ≤ ‖p‖
  exacts [hB p, f.norm_le_seminorm ℝ p]

lemma potential_fourier {A : Space → H} {B : H → Space} (mA : Measurable A) (mB : Measurable B)
    (hAB : ∀ x l, inner ℝ x (A l) = inner ℝ (B x) l) (hB : ∀ᵐ x, B x ≠ 0) :
    let X := ∫⁻ x, ofReal (1 / ‖B x‖) * ofReal (‖f x‖ ^ 2)
    let Y := ofReal (2 * π) * ∫⁻ l, ofReal (ker l) * ∫⁻ p, ofReal ‖𝓕 f p‖ * ofReal ‖𝓕 f (p + A l)‖
    X ≤ Y ∧ ((∀ p, 𝓕 f p = ‖𝓕 f p‖) → X = Y) := by
  intro X Y
  --> X Y : ℝ≥0∞  ⊢ X ≤ Y ∧ ((∀ (p : H), (𝓕 f) p = ↑‖(𝓕 f) p‖) → X = Y)
  have := (𝓕 f).continuous.measurable; have := f.continuous.measurable
  --> this✝ : Measurable ⇑(𝓕 f);  this : Measurable ⇑f
  let C (l) := ∫ p, inner ℂ (𝓕 f p) (𝓕 f (p + A l))
  let R (l) := ∫⁻ p, ofReal ‖𝓕 f p‖ * ofReal ‖𝓕 f (p + A l)‖
  have eC (l) : C l = ∫ x, wave (-inner ℝ (B x) l) * (‖f x‖ ^ 2 : ℝ) := by
    have := SchwartzMap.integral_inner_fourier_fourier f (𝓕⁻ (shift (𝓕 f) (A l)))
    --> this : ∫ (ξ : H), inner ℂ ((𝓕 f) ξ) ((𝓕 (𝓕⁻ (shift (𝓕 f) (A l)))) ξ) = ∫ (x : H), inner ℂ (f x) ((𝓕⁻ (shift (𝓕 f) (A l))) x)
    simp only [FourierTransform.fourier_fourierInv_eq, fourierInv_shift, FourierTransform.fourierInv_fourier_eq, shift_apply] at this
    --> this : ∫ (ξ : H), inner ℂ ((𝓕 f) ξ) ((𝓕 f) (ξ + A l)) = ∫ (x : H), inner ℂ (f x) (wave (-inner ℝ x (A l)) * f x)
    refine this.trans ?_
    --> ⊢ ∫ (x : H), inner ℂ (f x) (wave (-inner ℝ x (A l)) * f x) = ∫ (x : H), wave (-inner ℝ (B x) l) * ↑(‖f x‖ ^ 2)
    simp only [RCLike.inner_apply, mul_assoc, Complex.mul_conj', hAB, Complex.ofReal_pow]
  have key {u : ℝ} (hu : 0 < u) : Integrable (fun l => heat u l * (C l).re) ∧
      ∫⁻ x, ofReal (2 * exp (-(π * ‖B x‖ ^ 2) * u ^ 2)) * ofReal (‖f x‖ ^ 2) = ofReal (∫ l, heat u l * (C l).re) := by
    have ih : Integrable (heat u) := (Integrable.of_integral_ne_zero (by
      --> ⊢ ∫ (a : Space), rexp (-(π / u ^ 2) * ‖a‖ ^ 2) ≠ 0
      rw [GaussianFourier.integral_rexp_neg_mul_sq_norm (by positivity)]; positivity)).const_mul _
    have i : Integrable (Function.uncurry fun l x => heat u l * wave (-inner ℝ (B x) l) * (‖f x‖ ^ 2 : ℝ)) (volume.prod volume) :=
      (ih.mul_prod (integrable_sq f)).mono (Measurable.aestronglyMeasurable (by unfold heat Function.uncurry; /-> ⊢ Measurable fun a => (fun l x => ↑(2 / u ^ 3 * rexp (-(π / u ^ 2) * ‖l‖ ^ 2)) * wave (-inner ℝ (B x) l) * ↑(‖f x‖ ^ 2)) a.1 a.2 -/ fun_prop))
        (ae_of_all _ fun p => by simp [Function.uncurry])
    have a (l) : ∫ x, heat u l * wave (-inner ℝ (B x) l) * (‖f x‖ ^ 2 : ℝ) = heat u l * C l := by
      simp only [mul_assoc, integral_const_mul, eC]
    have s := integral_integral_swap i
    --> s : ∫ (x : Space) (y : H), ↑(heat u x) * wave (-inner ℝ (B y) x) * ↑(‖f y‖ ^ 2) = ∫ (y : H) (x : Space), ↑(heat u x) * wave (-inner ℝ (B y) x) * ↑(‖f y‖ ^ 2)
    have i1 := i.integral_prod_left; have i2 := i.integral_prod_right.re
    --> i1 : Integrable (fun x => ∫ (y : H), Function.uncurry (fun l x => ↑(heat u l) * wave (-inner ℝ (B x) l) * ↑(‖f x‖ ^ 2)) (x, y)) volume
    --> i2 : Integrable (fun x => RCLike.re (∫ (x_1 : Space), Function.uncurry (fun l x => ↑(heat u l) * wave (-inner ℝ (B x) l) * ↑(‖f x‖ ^ 2)) (x_1, x))) volume
    simp only [Function.uncurry, a, integral_mul_const, heat_wave hu, ← Complex.ofReal_mul, integral_complex_ofReal,
      RCLike.re_to_complex, Complex.ofReal_re] at s i1 i2
    --> s : ∫ (x : Space), ↑(heat u x) * C x = ↑(∫ (x : H), 2 * rexp (-(π * ‖B x‖ ^ 2) * u ^ 2) * ‖f x‖ ^ 2)
    --> i1 : Integrable (fun x => ↑(heat u x) * C x) volume
    --> i2 : Integrable (fun x => 2 * rexp (-(π * ‖B x‖ ^ 2) * u ^ 2) * ‖f x‖ ^ 2) volume
    have r := integral_re i1
    --> r : ∫ (x : Space), RCLike.re (↑(heat u x) * C x) = RCLike.re (∫ (x : Space), ↑(heat u x) * C x)
    simp only [s, RCLike.re_to_complex, Complex.ofReal_re, Complex.re_ofReal_mul] at r
    --> r : ∫ (x : Space), heat u x * (C x).re = ∫ (x : H), 2 * rexp (-(π * ‖B x‖ ^ 2) * u ^ 2) * ‖f x‖ ^ 2
    refine ⟨by simpa using i1.re, ?_⟩
    --> ⊢ ∫⁻ (x : H), ofReal (2 * rexp (-(π * ‖B x‖ ^ 2) * u ^ 2)) * ofReal (‖f x‖ ^ 2) = ofReal (∫ (l : Space), heat u l * (C l).re)
    rw [r, ofReal_integral_eq_lintegral_ofReal i2 (ae_of_all _ fun _ => by positivity)]
    --> ⊢ … = ∫⁻ (x : H), ofReal (2 * rexp (-(π * ‖B x‖ ^ 2) * u ^ 2) * ‖f x‖ ^ 2)
    simp only [ENNReal.ofReal_mul' (sq_nonneg _)]
  have eX : X = ∫⁻ u in Ioi 0, ofReal (∫ l, heat u l * (C l).re) := by
    rw [← setLIntegral_congr_fun measurableSet_Ioi fun u hu => (key hu).2, lintegral_lintegral_swap (by fun_prop)]
    --> ⊢ X = ∫⁻ (y : H), ∫⁻ (x : ℝ) in Ioi 0, ofReal (2 * rexp (-(π * ‖B y‖ ^ 2) * x ^ 2)) * ofReal (‖f y‖ ^ 2)
    refine lintegral_congr_ae (hB.mono fun x hx => ?_)
    --> x : H;  hx : B x ≠ 0  ⊢ (fun x => ofReal (1 / ‖B x‖) * ofReal (‖f x‖ ^ 2)) x = (fun y => …) x
    beta_reduce
    --> ⊢ … = ∫⁻ (x_1 : ℝ) in Ioi 0, ofReal (2 * rexp (-(π * ‖B x‖ ^ 2) * x_1 ^ 2)) * ofReal (‖f x‖ ^ 2)
    rw [lintegral_mul_const' _ _ ENNReal.ofReal_ne_top, gauss_inv (norm_pos_iff.2 hx)]
  have eY : Y = ∫⁻ u in Ioi 0, ∫⁻ l, ofReal (heat u l) * R l := by
    have : Measurable R := by fun_prop
    rw [lintegral_lintegral_swap (by unfold heat; /-> ⊢ AEMeasurable (Function.uncurry fun u l => ofReal (2 / u ^ 3 * rexp (-(π / u ^ 2) * ‖l‖ ^ 2)) * R l) ((volume.restrict (Ioi 0)).prod volume) -/ fun_prop)]
    --> ⊢ Y = ∫⁻ (y : Space), ∫⁻ (x : ℝ) in Ioi 0, ofReal (heat x y) * R y
    refine (pull _ _).symm.trans (lintegral_congr_ae ((ae_ne3 0).mono fun l hl => ?_))
    --> l : Space;  hl : l ≠ 0
    --> ⊢ (fun x => ofReal (2 * π) * (ofReal (ker x) * ∫⁻ (p : H), ofReal ‖(𝓕 f) p‖ * ofReal ‖(𝓕 f) (p + A x)‖)) l = (fun y => …) l
    beta_reduce
    --> ⊢ ofReal (2 * π) * (ofReal (ker l) * ∫⁻ (p : H), ofReal ‖(𝓕 f) p‖ * ofReal ‖(𝓕 f) (p + A l)‖) = ∫⁻ (x : ℝ) in Ioi 0, ofReal (heat x l) * R l
    rw [lintegral_mul_const _ (by unfold heat; fun_prop), heat_ker hl, mul_assoc]
  have eR (l) : R l = ofReal (∫ p, ‖𝓕 f p‖ * ‖𝓕 f (p + A l)‖) := by
    have := ((𝓕 f).memLp 2).norm.integrable_mul ((shift (𝓕 f) (A l)).memLp 2).norm
    --> this : Integrable ((fun x => ‖(𝓕 f) x‖) * fun x => ‖(shift (𝓕 f) (A l)) x‖) volume
    simp only [shift_apply, Pi.mul_def] at this
    --> this : Integrable (fun i => ‖(𝓕 f) i‖ * ‖(𝓕 f) (i + A l)‖) volume
    rw [ofReal_integral_eq_lintegral_ofReal this (ae_of_all _ fun _ => by positivity)]
    --> ⊢ R l = ∫⁻ (x : H), ofReal (‖(𝓕 f) x‖ * ‖(𝓕 f) (x + A l)‖) ∂volume
    simp only [R, ENNReal.ofReal_mul (norm_nonneg _)]
  have hp {u : ℝ} (hu : 0 < u) (l) : 0 ≤ heat u l := by unfold heat; /-> ⊢ 0 ≤ 2 / u ^ 3 * rexp (-(π / u ^ 2) * ‖l‖ ^ 2) -/ positivity
  rw [eX, eY]
  --> ⊢ ∫⁻ (u : ℝ) in Ioi 0, ofReal (∫ (l : Space), heat u l * (C l).re) ≤ ∫⁻ (u : ℝ) in Ioi 0, ∫⁻ (l : Space), ofReal (heat u l) * R l ∧ ((∀ (p : H), (𝓕 f) p = ↑‖(𝓕 f) p‖) → ∫⁻ (u : ℝ) in Ioi 0, ofReal (∫ (l : Space), heat u l * (C l).re) = ∫⁻ (u : ℝ) in Ioi 0, ∫⁻ (l : Space), ofReal (heat u l) * R l)
  refine ⟨setLIntegral_mono' measurableSet_Ioi fun u hu => ?_, fun pos => setLIntegral_congr_fun measurableSet_Ioi fun u hu => ?_⟩
  --> u : ℝ;  hu : u ∈ Ioi 0
  --> ⊢ ofReal (∫ (l : Space), heat u l * (C l).re) ≤ ∫⁻ (l : Space), ofReal (heat u l) * R l
  · refine (Real.ofReal_le_enorm _).trans ((enorm_integral_le_lintegral_enorm _).trans (lintegral_mono fun l => ?_))
    --> l : Space  ⊢ ‖heat u l * (C l).re‖ₑ ≤ ofReal (heat u l) * R l
    rw [enorm_mul, enorm_eq_ofReal (hp hu l), eR, enorm_eq_ofReal_abs]
    --> ⊢ ofReal (heat u l) * ofReal |(C l).re| ≤ ofReal (heat u l) * ofReal (∫ (p : H), ‖(𝓕 f) p‖ * ‖(𝓕 f) (p + A l)‖)
    gcongr
    --> ⊢ |(C l).re| ≤ ∫ (p : H), ‖(𝓕 f) p‖ * ‖(𝓕 f) (p + A l)‖
    exact (Complex.abs_re_le_norm _).trans ((norm_integral_le_integral_norm _).trans (by simp [mul_comm]))
  --> pos : ∀ (p : H), (𝓕 f) p = ↑‖(𝓕 f) p‖;  u : ℝ;  hu : u ∈ Ioi 0
  --> ⊢ ofReal (∫ (l : Space), heat u l * (C l).re) = ∫⁻ (l : Space), ofReal (heat u l) * R l
  · have e (l) : (C l).re = ∫ p, ‖𝓕 f p‖ * ‖𝓕 f (p + A l)‖ := by
      have (p q : H) : inner ℂ (𝓕 f p) (𝓕 f q) = (‖𝓕 f p‖ * ‖𝓕 f q‖ : ℝ) := by
        conv_lhs => rw [pos p, pos q]
        --> ⊢ inner ℂ ↑‖(𝓕 f) p‖ ↑‖(𝓕 f) q‖ = ↑(‖(𝓕 f) p‖ * ‖(𝓕 f) q‖)
        simp [mul_comm]
      simp only [C, this, integral_complex_ofReal, Complex.ofReal_re]
    rw [ofReal_integral_eq_lintegral_ofReal (key hu).1 (ae_of_all _ fun l => mul_nonneg (hp hu l) (by rw [e]; /-> l : Space  ⊢ 0 ≤ ∫ (p : H), ‖(𝓕 f) p‖ * ‖(𝓕 f) (p + A l)‖ -/ positivity))]
    --> ⊢ ∫⁻ (x : Space), ofReal (heat u x * (C x).re) = ∫⁻ (l : Space), ofReal (heat u l) * R l
    simp only [e, eR, ENNReal.ofReal_mul (hp hu _)]

end

/-- The inequality in position space, for the potential `V` and the directions of motion `A`. -/
def Ineq {E} [Add E] [MeasureSpace E] {n : ℕ} (κ : ℝ) (V : E → ℝ≥0∞) (A : Fin n → Space → E) (ψ : E → ℝ) : Prop :=
  cD * ofReal κ * ∫⁻ x, V x * ofReal (ψ x ^ 2) ≤ ofReal (2 * π) * ∑ i, dir (A i) ψ

def Test {E} [NormedAddCommGroup E] [NormedSpace ℝ E] (ψ : E → ℝ) : Prop :=
  ContDiff ℝ (⊤ : ℕ∞) ψ ∧ HasCompactSupport ψ

lemma Test.comp {E F} [NormedAddCommGroup E] [NormedSpace ℝ E] [NormedAddCommGroup F] [NormedSpace ℝ F]
    {ψ : E → ℝ} (h : Test ψ) (L : F ≃L[ℝ] E) : Test fun x => ψ (L x) :=
  ⟨h.1.comp L.contDiff, h.2.comp_homeomorph L.toHomeomorph⟩

lemma Test.schwartz {E} [NormedAddCommGroup E] [NormedSpace ℝ E] {ψ : E → ℝ} (h : Test ψ) :
    ∃ f : 𝓢(E, ℂ), ∀ x, f x = ψ x :=
  ⟨(h.2.comp_left Complex.ofReal_zero).toSchwartzMap (Complex.ofRealCLM.contDiff.comp h.1), fun _ => rfl⟩

instance : (volume : Measure (Space × Space)).IsAddHaarMeasure := Measure.prod.instIsAddHaarMeasure _ _
abbrev H6 := WithLp 2 (Space × Space)
lemma lint6 (F : H6 → ℝ≥0∞) : ∫⁻ x, F x = ∫⁻ y, F (WithLp.toLp 2 y) :=
  ((WithLp.volume_preserving_toLp Space Space).lintegral_comp_emb (MeasurableEquiv.toLp 2 _).measurableEmbedding F).symm

def ca : Fin 3 → ℝ := ![0, 1, -1]
def cb : Fin 3 → ℝ := ![1, -1, 0]
def A6 (i : Fin 3) (h : Space) : Space × Space := (ca i • h, cb i • h)
def V6 (y : Space × Space) : ℝ≥0∞ := ofReal (1 / ‖y.2‖) + ofReal (1 / ‖y.1‖) + ofReal (1 / ‖y.1 + y.2‖)
lemma measurable_V6 : Measurable V6 := by unfold V6; /-> ⊢ Measurable fun y => ofReal (1 / ‖y.2‖) + ofReal (1 / ‖y.1‖) + ofReal (1 / ‖y.1 + y.2‖) -/ fun_prop

lemma six (κ : ℝ) (f : 𝓢(H6, ℂ)) {χ : Space × Space → ℝ} (hf : ∀ y, f (WithLp.toLp 2 y) = χ y) :
    (MomIneq κ (fun p => ofReal ‖𝓕 f (WithLp.toLp 2 p)‖) → Ineq κ V6 A6 χ) ∧
    ((∀ p, 𝓕 f p = ‖𝓕 f p‖) → Ineq κ V6 A6 χ → MomIneq κ fun p => ofReal ‖𝓕 f (WithLp.toLp 2 p)‖) := by
  have := (𝓕 f).continuous.measurable; have := f.continuous.measurable
  --> this✝ : Measurable ⇑(𝓕 f);  this : Measurable ⇑f
  have mχ : Measurable χ := by
    rw [show χ = fun y => (f (WithLp.toLp 2 y)).re by simp [hf]]; /-> ⊢ Measurable fun y => (f (WithLp.toLp 2 y)).re -/ fun_prop
  set Φ := fun p => ofReal ‖𝓕 f (WithLp.toLp 2 p)‖
  --> ⊢ (MomIneq κ Φ → Ineq κ V6 A6 χ) ∧ ((∀ (p : H6), (𝓕 f) p = ↑‖(𝓕 f) p‖) → Ineq κ V6 A6 χ → MomIneq κ Φ)
  have adj (a b : ℝ) (p : H6) (h : Space) :
      inner ℝ p (WithLp.toLp 2 (a • h, b • h)) = inner ℝ (a • p.ofLp.1 + b • p.ofLp.2) h := by
    simp [inner_add_left, real_inner_smul_left, inner_smul_right]
  have K : ∑ i, dir (A6 i) χ = cD * kin6 Φ := by
    have k (i) := kinetic_fourier f (by fun_prop) (adj (ca i) (cb i))
    --> k : ∀ (i : Fin 3), (levy fun h => ∫⁻ (x : H6), ofReal (‖f (x + WithLp.toLp 2 (ca i • h, cb i • h)) - f x‖ ^ 2)) = cD * ∫⁻ (p : H6), ofReal ‖ca i • p.ofLp.1 + cb i • p.ofLp.2‖ * ofReal (‖(𝓕 f) p‖ ^ 2)
    simp only [lint6, ← WithLp.toLp_add, hf, ← Complex.ofReal_sub, Complex.norm_real, norm_eq_abs, sq_abs] at k
    --> k : ∀ (i : Fin 3), (levy fun h => ∫⁻ (y : Space × Space), ofReal ((χ (y + (ca i • h, cb i • h)) - χ y) ^ 2)) = cD * ∫⁻ (y : Space × Space), ofReal ‖ca i • y.1 + cb i • y.2‖ * ofReal (‖(𝓕 f) (WithLp.toLp 2 y)‖ ^ 2)
    simp only [dir, A6, k, ← Finset.mul_sum]
    --> ⊢ cD * ∑ i, ∫⁻ (y : Space × Space), ofReal ‖ca i • y.1 + cb i • y.2‖ * ofReal (‖(𝓕 f) (WithLp.toLp 2 y)‖ ^ 2) = cD * kin6 Φ
    rw [← lintegral_finsetSum _ fun i _ => by fun_prop]
    --> ⊢ cD * ∫⁻ (a : Space × Space), ∑ b, ofReal ‖ca b • a.1 + cb b • a.2‖ * ofReal (‖(𝓕 f) (WithLp.toLp 2 a)‖ ^ 2) = cD * kin6 Φ
    refine congrArg _ (lintegral_congr fun p => ?_)
    --> p : Space × Space
    --> ⊢ ∑ b, ofReal ‖ca b • p.1 + cb b • p.2‖ * ofReal (‖(𝓕 f) (WithLp.toLp 2 p)‖ ^ 2) = ofReal (‖p.2‖ + ‖p.2 - p.1‖ + ‖p.1‖) * Φ p ^ 2
    rw [← Finset.sum_mul, ← ENNReal.ofReal_sum_of_nonneg fun _ _ => norm_nonneg _, ENNReal.ofReal_pow (norm_nonneg _)]
    --> ⊢ ofReal (∑ i, ‖ca i • p.1 + cb i • p.2‖) * ofReal ‖(𝓕 f) (WithLp.toLp 2 p)‖ ^ 2 = …
    congr 2
    --> ⊢ ∑ i, ‖ca i • p.1 + cb i • p.2‖ = ‖p.2‖ + ‖p.2 - p.1‖ + ‖p.1‖
    simp [Fin.sum_univ_three, ca, cb, ← sub_eq_add_neg, norm_sub_rev]
  have P (a b : ℝ) (h : ∀ᵐ y : Space × Space, a • y.1 + b • y.2 ≠ 0) := potential_fourier f (by fun_prop) (by fun_prop)
    (adj a b) ((WithLp.volume_preserving_ofLp Space Space).quasiMeasurePreserving.ae h)
  --> P : ∀ (a b : ℝ), (∀ᵐ (y : Space × Space), a • y.1 + b • y.2 ≠ 0) → have X := ∫⁻ (x : H6), ofReal (1 / ‖a • x.ofLp.1 + b • x.ofLp.2‖) * ofReal (‖f x‖ ^ 2); have Y := ofReal (2 * π) * ∫⁻ (l : Space), ofReal (ker l) * ∫⁻ (p : H6), ofReal ‖(𝓕 f) p‖ * ofReal ‖(𝓕 f) (p + WithLp.toLp 2 (a • l, b • l))‖; X ≤ Y ∧ ((∀ (p : H6), (𝓕 f) p = ↑‖(𝓕 f) p‖) → X = Y)
  simp only [lint6, ← WithLp.toLp_add, hf, Complex.norm_real, norm_eq_abs, sq_abs] at P
  have P1 := P 0 1 (by simpa using! (Measure.quasiMeasurePreserving_snd (μ := (volume : Measure Space))).ae (ae_ne3 0))
  have P2 := P 1 0 (by simpa using! (Measure.quasiMeasurePreserving_fst (ν := (volume : Measure Space))).ae (ae_ne3 0))
  have P3 := P 1 1 (by simpa using! (quasiMeasurePreserving_add volume volume).ae (ae_ne3 0))
  simp only [zero_smul, one_smul, zero_add, add_zero] at P1 P2 P3
  have M : MomIneq κ Φ ↔ cD * ofReal κ * (ofReal (2 * π) * pot6 0 1 Φ + ofReal (2 * π) * pot6 1 0 Φ +
      ofReal (2 * π) * pot6 1 1 Φ) ≤ ofReal (2 * π) * (cD * kin6 Φ) := by
    rw [MomIneq, ← ENNReal.mul_le_mul_iff_right cD_ne_zero cD_ne_top,
      ← ENNReal.mul_le_mul_iff_right (a := ofReal (2 * π)) (by simp [pi_pos]) ENNReal.ofReal_ne_top]
    --> ⊢ ofReal (2 * π) * (cD * (ofReal κ * (pot6 0 1 Φ + pot6 1 0 Φ + pot6 1 1 Φ))) ≤ ofReal (2 * π) * (cD * kin6 Φ) ↔ …
    congr! 1; /-> ⊢ ofReal (2 * π) * (cD * (ofReal κ * (pot6 0 1 Φ + pot6 1 0 Φ + pot6 1 1 Φ))) = cD * ofReal κ * (ofReal (2 * π) * pot6 0 1 Φ + ofReal (2 * π) * pot6 1 0 Φ + ofReal (2 * π) * pot6 1 1 Φ) -/ ring
  rw [M, Ineq, K]
  simp only [V6, add_mul, pot6, zero_smul, one_smul]
  rw [lintegral_add_left (by fun_prop), lintegral_add_left (by fun_prop)]
  exact ⟨le_trans (mul_le_mul_right (add_le_add (add_le_add P1.1 P2.1) P3.1) _),
    fun h => by rw [P1.2 h, P2.2 h, P3.2 h]; /-> h : ∀ (p : H6), (𝓕 f) p = ↑‖(𝓕 f) p‖  ⊢ (long) -/ exact id⟩

/-- `Claim`, for any number of particles. -/
def ClaimN (N : ℕ) (κ : ℝ) : Prop := ∀ ψ : (Fin N → Space) → ℝ, ContDiff ℝ (⊤ : ℕ∞) ψ → HasCompactSupport ψ →
  κ * ∫ x, pairSum (fun r => 1 / r) x * ψ x ^ 2 ≤ ∫ p : Fin N → Space, (∑ i, ‖p i‖) * momentumDensity ψ p

def PosIneq (N : ℕ) (κ : ℝ) : Prop := ∀ ψ : (Fin N → Space) → ℝ, Test ψ →
  Ineq κ (fun x => ofReal (pairSum (fun r => 1 / r) x)) (fun i h => Pi.single i h) ψ

abbrev HN (N : ℕ) := PiLp 2 fun _ : Fin N => Space

lemma mpN (N : ℕ) : MeasurePreserving (MeasurableEquiv.toLp 2 (Fin N → Space)) volume (volume : Measure (HN N)) := by
  have : (Measure.map (MeasurableEquiv.toLp 2 (Fin N → Space)) volume).IsAddHaarMeasure :=
    (PiLp.continuousLinearEquiv 2 ℝ fun _ : Fin N => Space).symm.isAddHaarMeasure_map volume
  have h := Measure.isAddLeftInvariant_eq_smul (Measure.map (MeasurableEquiv.toLp 2 (Fin N → Space)) volume) volume
  --> h : Measure.map (⇑(MeasurableEquiv.toLp 2 (Fin N → Space))) volume = (Measure.map (⇑(MeasurableEquiv.toLp 2 (Fin N → Space))) volume).addHaarScalarFactor volume • volume
  generalize Measure.addHaarScalarFactor (Measure.map (MeasurableEquiv.toLp 2 (Fin N → Space)) volume) volume = c at h
  --> c : NNReal;  h : Measure.map (⇑(MeasurableEquiv.toLp 2 (Fin N → Space))) volume = c • volume
  have g {V : Type} [NormedAddCommGroup V] [InnerProductSpace ℝ V] [FiniteDimensional ℝ V] [MeasurableSpace V]
      [BorelSpace V] : ∫ v : V, exp (-π * ‖v‖ ^ 2) = 1 := by
    rw [GaussianFourier.integral_rexp_neg_mul_sq_norm pi_pos]; /-> ⊢ (π / π) ^ (↑(Module.finrank ℝ V) / 2) = 1 -/ simp
  have e := congrArg (fun μ => ∫ v : HN N, exp (-π * ‖v‖ ^ 2) ∂μ) h
  --> e : ∫ (v : HN N), rexp (-π * ‖v‖ ^ 2) ∂Measure.map (⇑(MeasurableEquiv.toLp 2 (Fin N → Space))) volume = ∫ (v : HN N), rexp (-π * ‖v‖ ^ 2) ∂c • volume
  simp only [integral_map_equiv, integral_smul_nnreal_measure, g] at e
  --> e : ∫ (x : Fin N → Space), rexp (-π * ‖(MeasurableEquiv.toLp 2 (Fin N → Space)) x‖ ^ 2) = c • 1
  simp only [PiLp.norm_sq_eq_of_L2 (fun _ : Fin N => Space), Finset.mul_sum, exp_sum, MeasurableEquiv.toLp_apply] at e
  --> e : ∫ (x : Fin N → Space), ∏ x_1, rexp (-π * ‖x x_1‖ ^ 2) = c • 1
  rw [integral_fintype_prod_volume_eq_pow (fun v : Space => exp (-π * ‖v‖ ^ 2)), g] at e
  --> e : 1 ^ Fintype.card (Fin N) = c • 1
  have : c = 1 := by simpa [NNReal.smul_def] using e.symm
  exact ⟨MeasurableEquiv.measurable _, by rw [h, this, one_smul]⟩

lemma lintN {N} (F : HN N → ℝ≥0∞) : ∫⁻ x, F x = ∫⁻ y, F (WithLp.toLp 2 y) :=
  ((mpN N).lintegral_comp_emb (MeasurableEquiv.measurableEmbedding _) F).symm

lemma dirN {N} {ψ : (Fin N → Space) → ℝ} {f : 𝓢(HN N, ℂ)} (hf : ∀ x, f x = ψ x.ofLp) (i : Fin N) :
    dir (fun h => Pi.single i h) ψ = cD * ∫⁻ p, ofReal ‖p.ofLp i‖ * ofReal (‖𝓕 f p‖ ^ 2) := by
  rw [← kinetic_fourier f (A := fun h => WithLp.toLp 2 (Pi.single i h)) (by fun_prop) fun p h => by
    --> p : HN N;  h : Space  ⊢ inner ℝ p (WithLp.toLp 2 (Pi.single i h)) = inner ℝ (p.ofLp i) h
    rw [PiLp.inner_apply, Finset.sum_eq_single i] <;> simp +contextual]
  --> ⊢ dir (fun h => Pi.single i h) ψ = levy fun h => ∫⁻ (x : HN N), ofReal (‖f (x + WithLp.toLp 2 (Pi.single i h)) - f x‖ ^ 2)
  simp only [dir, lintN, hf, ← Complex.ofReal_sub, Complex.norm_real, norm_eq_abs, sq_abs, WithLp.ofLp_add]

lemma kineticN {N} {ψ : (Fin N → Space) → ℝ} (h : Test ψ) : ofReal (2 * π) * ∑ i, dir (fun h => Pi.single i h) ψ =
    cD * ofReal (∫ p : Fin N → Space, (∑ i, ‖p i‖) * momentumDensity ψ p) := by
  obtain ⟨f, hf⟩ : ∃ f : 𝓢(HN N, ℂ), ∀ x, f x = ψ x.ofLp := (h.comp (PiLp.continuousLinearEquiv 2 ℝ _)).schwartz
  have := (𝓕 f).continuous.measurable
  --> this : Measurable ⇑(𝓕 f)
  have e (p) : momentumDensity ψ ((2 * π) • p) = ‖𝓕 f (WithLp.toLp 2 p)‖ ^ 2 / (2 * π) ^ (3 * N) := by
    rw [momentumDensity, SchwartzMap.fourier_coe, fourier_eq', ← (mpN N).integral_comp']
    --> ⊢ ‖∫ (x : Fin N → Space), Complex.exp (-Complex.I * ↑(∑ i, inner ℝ (((2 * π) • p) i) (x i))) * ↑(ψ x)‖ ^ 2 / (2 * π) ^ (3 * N) = ‖∫ (x : Fin N → Space), Complex.exp (↑(-2 * π * inner ℝ ((MeasurableEquiv.toLp 2 (Fin N → Space)) x) (WithLp.toLp 2 p)) * Complex.I) • f ((MeasurableEquiv.toLp 2 (Fin N → Space)) x)‖ ^ 2 / (2 * π) ^ (3 * N)
    simp only [hf, MeasurableEquiv.toLp_apply, smul_eq_mul, Pi.smul_apply, real_inner_smul_left, ← Finset.mul_sum]
    --> ⊢ ‖∫ (x : Fin N → Space), Complex.exp (-Complex.I * ↑(2 * π * ∑ i, inner ℝ (p i) (x i))) * ↑(ψ x)‖ ^ 2 / (2 * π) ^ (3 * N) = ‖∫ (x : Fin N → Space), Complex.exp (↑(-2 * π * inner ℝ (WithLp.toLp 2 x) (WithLp.toLp 2 p)) * Complex.I) * ↑(ψ x)‖ ^ 2 / (2 * π) ^ (3 * N)
    congr! 7 with x
    --> x : Fin N → Space  ⊢ -Complex.I * ↑(2 * π * ∑ i, inner ℝ (p i) (x i)) = … * Complex.I
    rw [real_inner_comm, PiLp.inner_apply (WithLp.toLp 2 p)]; push_cast; /-> ⊢ -Complex.I * (2 * ↑π * ∑ i, ↑(inner ℝ (p i) (x i))) = (-2 * ↑π * ∑ i, ↑(inner ℝ (p i) (x i))) * Complex.I -/ ring
  have s := Measure.integral_comp_smul_of_nonneg volume (fun p : Fin N → Space => (∑ i, ‖p i‖) * momentumDensity ψ p)
    (2 * π) (hR := by positivity)
  --> s : ∫ (x : Fin N → Space), (∑ i, ‖((2 * π) • x) i‖) * momentumDensity ψ ((2 * π) • x) = ((2 * π) ^ Module.finrank ℝ (Fin N → Space))⁻¹ • ∫ (x : Fin N → Space), (∑ i, ‖x i‖) * momentumDensity ψ x
  have r : Module.finrank ℝ (Fin N → Space) = 3 * N := by simp [Module.finrank_pi_fintype, mul_comm]
  simp only [e, r, Pi.smul_apply, norm_smul, norm_of_nonneg two_pi_pos.le, ← Finset.mul_sum, ← mul_div_assoc, integral_div,
    mul_assoc (2 * π), integral_const_mul, smul_eq_mul] at s
  --> s : (2 * π * ∫ (a : Fin N → Space), (∑ i, ‖a i‖) * ‖(𝓕 f) (WithLp.toLp 2 a)‖ ^ 2) / (2 * π) ^ (3 * N) = ((2 * π) ^ (3 * N))⁻¹ * …
  rw [← div_eq_inv_mul, div_left_inj' (by positivity)] at s
  --> s : 2 * π * ∫ (a : Fin N → Space), (∑ i, ‖a i‖) * ‖(𝓕 f) (WithLp.toLp 2 a)‖ ^ 2 = ∫ (x : Fin N → Space), (∑ i, ‖x i‖) * momentumDensity ψ x
  have t : ∫⁻ p : Fin N → Space, ofReal ((∑ i, ‖p i‖) * ‖𝓕 f (WithLp.toLp 2 p)‖ ^ 2) =
      ∑ i, ∫⁻ p, ofReal ‖p.ofLp i‖ * ofReal (‖𝓕 f p‖ ^ 2) := by
    rw [← lintegral_finsetSum _ fun i _ => by fun_prop, lintN]
    --> ⊢ … = ∫⁻ (y : (i : Fin N) → (fun x => Space) i), ∑ b, ofReal ‖(WithLp.toLp 2 y).ofLp b‖ * ofReal (‖(𝓕 f) (WithLp.toLp 2 y)‖ ^ 2)
    simp only [ENNReal.ofReal_mul' (sq_nonneg _), ENNReal.ofReal_sum_of_nonneg fun _ _ => norm_nonneg _, ← Finset.sum_mul]
  rw [← s, ENNReal.ofReal_mul two_pi_pos.le, mul_left_comm, integral_eq_lintegral_of_nonneg_ae
    (ae_of_all _ fun _ => by positivity) (Measurable.aestronglyMeasurable (by fun_prop)), t,
    ENNReal.ofReal_toReal (ENNReal.sum_ne_top.2 fun i _ => kinetic_finite _ fun p => PiLp.norm_apply_le p i)]
  --> ⊢ … = ofReal (2 * π) * (cD * ∑ a, ∫⁻ (p : PiLp 2 fun x => Space), ofReal ‖p.ofLp a‖ * ofReal (‖(𝓕 f) p‖ ^ 2))
  simp only [dirN hf, Finset.mul_sum]

lemma pairSum_nonneg {N} (x : Fin N → Space) : 0 ≤ pairSum (fun r => 1 / r) x := by unfold pairSum; /-> ⊢ 0 ≤ ∑ i, ∑ j < i, (fun r => 1 / r) ‖x i - x j‖ -/ positivity

lemma potentialN {N} {ψ : (Fin N → Space) → ℝ} (h : Test ψ) : ∫ x, pairSum (fun r => 1 / r) x * ψ x ^ 2 =
    (∫⁻ x, ofReal (pairSum (fun r => 1 / r) x) * ofReal (ψ x ^ 2)).toReal := by
  have := h.1.continuous.measurable
  --> this : Measurable ψ
  rw [integral_eq_lintegral_of_nonneg_ae (ae_of_all _ fun x => mul_nonneg (pairSum_nonneg x) (sq_nonneg _))
    (Measurable.aestronglyMeasurable (by unfold pairSum; /-> ⊢ Measurable fun x => (∑ i, ∑ j < i, (fun r => 1 / r) ‖x i - x j‖) * ψ x ^ 2 -/ fun_prop))]
  --> ⊢ (∫⁻ (a : Fin N → Space), ofReal (pairSum (fun r => 1 / r) a * ψ a ^ 2)).toReal = …
  simp only [ENNReal.ofReal_mul' (sq_nonneg _)]

lemma kinetic_nonneg {N} (ψ : (Fin N → Space) → ℝ) : 0 ≤ ∫ p : Fin N → Space, (∑ i, ‖p i‖) * momentumDensity ψ p := by
  unfold momentumDensity; /-> ⊢ 0 ≤ ∫ (p : Fin N → Space), (∑ i, ‖p i‖) * (‖∫ (x : Fin N → Space), Complex.exp (-Complex.I * ↑(∑ i, inner ℝ (p i) (x i))) * ↑(ψ x)‖ ^ 2 / (2 * π) ^ (3 * N)) -/ positivity

theorem PosIneq.claim {N κ} (P : PosIneq N κ) (hκ : 0 ≤ κ) : ClaimN N κ := fun ψ h1 h2 => by
  --> ⊢ κ * ∫ (x : Fin N → Space), pairSum (fun r => 1 / r) x * ψ x ^ 2 ≤ ∫ (p : Fin N → Space), (∑ i, ‖p i‖) * momentumDensity ψ p
  have := P ψ ⟨h1, h2⟩
  --> this : Ineq κ (fun x => ofReal (pairSum (fun r => 1 / r) x)) (fun i h => Pi.single i h) ψ
  rw [Ineq, kineticN ⟨h1, h2⟩, mul_assoc, ENNReal.mul_le_mul_iff_right cD_ne_zero cD_ne_top] at this
  --> this : ofReal κ * ∫⁻ (x : Fin N → Space), ofReal (pairSum (fun r => 1 / r) x) * ofReal (ψ x ^ 2) ≤ ofReal (∫ (p : Fin N → Space), (∑ i, ‖p i‖) * momentumDensity ψ p)
  have := ENNReal.toReal_le_of_le_ofReal (kinetic_nonneg ψ) this
  --> this : (ofReal κ * …).toReal ≤ ∫ (p : Fin N → Space), (∑ i, ‖p i‖) * momentumDensity ψ p
  rwa [ENNReal.toReal_mul, ENNReal.toReal_ofReal hκ, ← potentialN ⟨h1, h2⟩] at this

theorem ClaimN.pos {N κ κ₀} (C : ClaimN N κ) (hκ : 0 ≤ κ) (P : PosIneq N κ₀) (h₀ : 0 < κ₀) : PosIneq N κ := fun ψ h => by
  --> ⊢ Ineq κ (fun x => ofReal (pairSum (fun r => 1 / r) x)) (fun i h => Pi.single i h) ψ
  have := P ψ h
  --> this : Ineq κ₀ (fun x => ofReal (pairSum (fun r => 1 / r) x)) (fun i h => Pi.single i h) ψ
  rw [Ineq, kineticN h, mul_assoc, ENNReal.mul_le_mul_iff_right cD_ne_zero cD_ne_top] at this ⊢
  --> this : ofReal κ₀ * ∫⁻ (x : Fin N → Space), ofReal (pairSum (fun r => 1 / r) x) * ofReal (ψ x ^ 2) ≤ ofReal (∫ (p : Fin N → Space), (∑ i, ‖p i‖) * momentumDensity ψ p)
  --> ⊢ ofReal κ * ∫⁻ (x : Fin N → Space), ofReal (pairSum (fun r => 1 / r) x) * ofReal (ψ x ^ 2) ≤ ofReal (∫ (p : Fin N → Space), (∑ i, ‖p i‖) * momentumDensity ψ p)
  have c := ENNReal.ofReal_le_ofReal (C ψ h.1 h.2)
  --> c : ofReal (κ * ∫ (x : Fin N → Space), pairSum (fun r => 1 / r) x * ψ x ^ 2) ≤ ofReal (∫ (p : Fin N → Space), (∑ i, ‖p i‖) * momentumDensity ψ p)
  rwa [ENNReal.ofReal_mul hκ, potentialN h, ENNReal.ofReal_toReal] at c
  --> c : ofReal κ * ofReal (∫⁻ (x : Fin N → Space), ofReal (pairSum (fun r => 1 / r) x) * ofReal (ψ x ^ 2)).toReal ≤ …
  --> ⊢ ∫⁻ (x : Fin N → Space), ofReal (pairSum (fun r => 1 / r) x) * ofReal (ψ x ^ 2) ≠ ∞
  intro e
  --> e : ∫⁻ (x : Fin N → Space), ofReal (pairSum (fun r => 1 / r) x) * ofReal (ψ x ^ 2) = ∞  ⊢ False
  rw [e, ENNReal.mul_top (by simpa)] at this
  --> this : ∞ ≤ ofReal (∫ (p : Fin N → Space), (∑ i, ‖p i‖) * momentumDensity ψ p)
  simp at this

end Collapse
end

/-! ## Removing the centre of mass -/
noncomputable section
namespace Collapse
open Set Filter Topology Real
open scoped ENNReal FourierTransform SchwartzMap
open ENNReal (ofReal)

lemma fatou_mul {X} [MeasurableSpace X] {μ : Measure X} {f : ℕ → X → ℝ≥0∞} {F : X → ℝ≥0∞} {b : ℕ → ℝ≥0∞} {B c}
    (hb : ∀ n, c * ∫⁻ x, f n x ∂μ ≤ b n) (hm : ∀ n, Measurable (f n)) (hB : Tendsto b atTop (𝓝 B))
    (h : ∀ᵐ x ∂μ, Tendsto (f · x) atTop (𝓝 (F x))) : c * ∫⁻ x, F x ∂μ ≤ B := by
  simpa using fatou (μ := c • μ) (by simpa using hb) hm hB (Measure.ae_smul_measure h c)

lemma contraction {f g : Space → ℝ} (hf : MemLp f 2) (hg : MemLp g 2) {e : ℝ} (he : 0 < e) :
    ofReal ((√((∫ c, f c ^ 2) + e) - √((∫ c, g c ^ 2) + e)) ^ 2) ≤ ∫⁻ c, ofReal ((f c - g c) ^ 2) := by
  rw [← ofReal_integral_eq_lintegral_ofReal (f := fun c => (f c - g c) ^ 2) (hf.sub hg).integrable_sq
    (ae_of_all _ fun _ => sq_nonneg _)]
  --> ⊢ … ≤ ofReal (∫ (x : Space), (f x - g x) ^ 2)
  apply ENNReal.ofReal_le_ofReal
  --> ⊢ (√((∫ (c : Space), f c ^ 2) + e) - √((∫ (c : Space), g c ^ 2) + e)) ^ 2 ≤ ∫ (x : Space), (f x - g x) ^ 2
  have ex (s t : ℝ) : ∫ c, (s * f c - t * g c) ^ 2 =
      s ^ 2 * (∫ c, f c ^ 2) + t ^ 2 * (∫ c, g c ^ 2) - 2 * s * t * ∫ c, f c * g c := by
    have a := hf.integrable_sq.const_mul (s ^ 2); have b := hg.integrable_sq.const_mul (t ^ 2)
    --> a : Integrable (fun x => s ^ 2 * f x ^ 2) volume;  b : Integrable (fun x => t ^ 2 * g x ^ 2) volume
    simp only [← integral_const_mul]
    --> ⊢ … = ((∫ (a : Space), s ^ 2 * f a ^ 2) + ∫ (a : Space), t ^ 2 * g a ^ 2) - ∫ (a : Space), 2 * s * t * (f a * g a)
    rw [← integral_add a b, ← integral_sub (a.fun_add b) (by exact (hf.integrable_mul hg).const_mul _)]
    --> ⊢ … = ∫ (a : Space), s ^ 2 * f a ^ 2 + t ^ 2 * g a ^ 2 - 2 * s * t * (f a * g a)
    congr 1; ext; /-> x✝ : Space  ⊢ (s * f x✝ - t * g x✝) ^ 2 = s ^ 2 * f x✝ ^ 2 + t ^ 2 * g x✝ ^ 2 - 2 * s * t * (f x✝ * g x✝) -/ ring
  have A : 0 < (∫ c, f c ^ 2) + e := by positivity
  have B : 0 < (∫ c, g c ^ 2) + e := by positivity
  have a2 := eq_sub_of_add_eq (sq_sqrt A.le).symm; have b2 := eq_sub_of_add_eq (sq_sqrt B.le).symm
  --> a2 : ∫ (c : Space), f c ^ 2 = √((∫ (c : Space), f c ^ 2) + e) ^ 2 - e
  --> b2 : ∫ (c : Space), g c ^ 2 = √((∫ (c : Space), g c ^ 2) + e) ^ 2 - e
  have ab := mul_pos (sqrt_pos.2 A) (sqrt_pos.2 B)
  --> ab : 0 < √((∫ (c : Space), f c ^ 2) + e) * √((∫ (c : Space), g c ^ 2) + e)
  generalize √((∫ c, f c ^ 2) + e) = a at *; generalize √((∫ c, g c ^ 2) + e) = b at *
  --> a : ℝ;  a2 : ∫ (c : Space), f c ^ 2 = a ^ 2 - e;  b : ℝ;  b2 : ∫ (c : Space), g c ^ 2 = b ^ 2 - e
  --> ab : 0 < a * b  ⊢ (a - b) ^ 2 ≤ ∫ (x : Space), (f x - g x) ^ 2
  have h1 := ex 1 1
  --> h1 : ∫ (c : Space), (1 * f c - 1 * g c) ^ 2 = ((1 ^ 2 * ∫ (c : Space), f c ^ 2) + 1 ^ 2 * ∫ (c : Space), g c ^ 2) - 2 * 1 * 1 * ∫ (c : Space), f c * g c
  have h2 := (integral_nonneg fun c => sq_nonneg (b * f c - a * g c)).trans_eq (ex b a)
  --> h2 : 0 ≤ ((b ^ 2 * ∫ (c : Space), f c ^ 2) + a ^ 2 * ∫ (c : Space), g c ^ 2) - 2 * b * a * ∫ (c : Space), f c * g c
  simp only [one_mul, a2, b2] at h1 h2
  --> h1 : ∫ (c : Space), (f c - g c) ^ 2 = 1 ^ 2 * (a ^ 2 - e) + 1 ^ 2 * (b ^ 2 - e) - …
  --> h2 : 0 ≤ b ^ 2 * (a ^ 2 - e) + a ^ 2 * (b ^ 2 - e) - 2 * b * a * ∫ (c : Space), f c * g c
  rw [h1]
  --> ⊢ (a - b) ^ 2 ≤ 1 ^ 2 * (a ^ 2 - e) + 1 ^ 2 * (b ^ 2 - e) - 2 * 1 * 1 * ∫ (c : Space), f c * g c
  refine le_of_mul_le_mul_left ?_ ab
  --> ⊢ a * b * (a - b) ^ 2 ≤ a * b * (… - …)
  linarith [mul_nonneg he.le (sq_nonneg (a - b))]

section
variable {E : Type} [NormedAddCommGroup E] [NormedSpace ℝ E] [FiniteDimensional ℝ E] [MeasureSpace E] [BorelSpace E]
  [(volume : Measure E).IsAddHaarMeasure] {n : ℕ} {κ : ℝ} {V : E → ℝ≥0∞} {A : Fin n → Space → E}

lemma ineq_equiv {F : Type} [NormedAddCommGroup F] [NormedSpace ℝ F] [FiniteDimensional ℝ F] [MeasureSpace F]
    [BorelSpace F] [(volume : Measure F).IsAddHaarMeasure] (L : F ≃L[ℝ] E) {W : F → ℝ≥0∞} {B : Fin n → Space → F}
    (hW : ∀ x, W x = V (L x)) (hB : ∀ i h, L (B i h) = A i h) (ψ : E → ℝ) :
    Ineq κ W B (fun x => ψ (L x)) ↔ Ineq κ V A ψ := by
  have h := Measure.isAddLeftInvariant_eq_smul (Measure.map L volume) volume
  --> h : Measure.map (⇑L) volume = (Measure.map (⇑L) volume).addHaarScalarFactor volume • volume
  have p := Measure.addHaarScalarFactor_pos_of_isAddHaarMeasure (Measure.map L volume) volume
  --> p : 0 < (Measure.map (⇑L) volume).addHaarScalarFactor volume
  generalize Measure.addHaarScalarFactor (Measure.map L volume) volume = c at h p
  --> c : NNReal;  h : Measure.map (⇑L) volume = c • volume;  p : 0 < c
  have e (G : E → ℝ≥0∞) : ∫⁻ x, G (L x) = c * ∫⁻ x, G x :=
    (L.toHomeomorph.measurableEmbedding.lintegral_map G).symm.trans (by
      --> G : E → ℝ≥0∞  ⊢ ∫⁻ (a : E), G a ∂Measure.map (⇑L.toHomeomorph) volume = ↑c * ∫⁻ (x : E), G x
      change ∫⁻ x, G x ∂Measure.map L volume = _
      --> ⊢ ∫⁻ (x : E), G x ∂Measure.map (⇑L) volume = ↑c * ∫⁻ (x : E), G x
      rw [h, lintegral_smul_measure]; /-> ⊢ c • ∫⁻ (a : E), G a = ↑c * ∫⁻ (x : E), G x -/ rfl)
  have d (i) : dir (B i) (fun x => ψ (L x)) = c * dir (A i) ψ := by
    simp only [dir, levy, map_add, hB, fun h => e fun x => ofReal ((ψ (x + A i h) - ψ x) ^ 2), mul_left_comm _ (c : ℝ≥0∞)]
    --> ⊢ ∫⁻ (h : Space), ↑c * (ofReal (1 / ‖h‖ ^ 4) * ∫⁻ (x : E), ofReal ((ψ (x + A i h) - ψ x) ^ 2)) = ↑c * ∫⁻ (h : Space), ofReal (1 / ‖h‖ ^ 4) * ∫⁻ (x : E), ofReal ((ψ (x + A i h) - ψ x) ^ 2)
    exact lintegral_const_mul' _ _ ENNReal.coe_ne_top
  simp only [Ineq, d, hW, e fun x => V x * ofReal (ψ x ^ 2), ← Finset.mul_sum, mul_left_comm _ (c : ℝ≥0∞)]
  --> ⊢ ↑c * (cD * ofReal κ * ∫⁻ (x : E), V x * ofReal (ψ x ^ 2)) ≤ ↑c * (ofReal (2 * π) * ∑ i, dir (A i) ψ) ↔ cD * ofReal κ * ∫⁻ (x : E), V x * ofReal (ψ x ^ 2) ≤ ofReal (2 * π) * ∑ i, dir (A i) ψ
  exact ENNReal.mul_le_mul_iff_right (by simpa using p.ne') ENNReal.coe_ne_top

lemma add_centre (mV : Measurable V) (H : ∀ χ, Test χ → Ineq κ V A χ) (B : Fin n → Space → Space)
    {ψ : E × Space → ℝ} (h : Test ψ) : Ineq κ (fun x => V x.1) (fun i h => (A i h, B i h)) ψ := by
  have cψ := h.1.continuous
  --> cψ : Continuous[PseudoMetricSpace.toUniformSpace.toTopologicalSpace, _] ψ
  have z2 (y c) (hc : c ∉ Prod.snd '' tsupport ψ) : ψ (y, c) = 0 := image_eq_zero_of_notMem_tsupport fun m => hc ⟨_, m, rfl⟩
  have z1 (y) (hy : y ∉ Prod.fst '' tsupport ψ) (c) : ψ (y, c) = 0 := image_eq_zero_of_notMem_tsupport fun m => hy ⟨_, m, rfl⟩
  have L2 (y) : MemLp (fun c => ψ (y, c)) 2 :=
    Continuous.memLp_of_hasCompactSupport (by fun_prop) (.intro (h.2.isCompact.image continuous_snd) (z2 y))
  let ρ (y) := ∫ c, ψ (y, c) ^ 2
  have ρ0 (y) : 0 ≤ ρ y := by positivity
  have sρ : ContDiff ℝ (⊤ : ℕ∞) ρ := by
    have := contDiffOn_convolution_right_with_param (μ := volume) (g := fun y c => ψ (y, c) ^ 2) (n := ⊤)
      (ContinuousLinearMap.lsmul ℝ ℝ) isOpen_univ (h.2.isCompact.image continuous_snd) (fun y c _ hc => by simp [z2 y c hc])
      (locallyIntegrable_const (1 : ℝ)) (ContDiff.contDiffOn (f := fun x => ψ x ^ 2) (h.1.pow 2))
    --> this : ContDiffOn ℝ (↑⊤) (fun q => convolution (fun x => 1) (fun c => ψ (q.1, c) ^ 2) (ContinuousLinearMap.lsmul ℝ ℝ) volume q.2) (univ ×ˢ univ)
    rw [univ_prod_univ, contDiffOn_univ] at this
    --> this : ContDiff ℝ ↑⊤ fun q => …
    convert this.comp (contDiff_prodMk_left 0) using 1
    --> ⊢ ρ = (fun q => convolution (fun x => 1) (fun c => ψ (q.1, c) ^ 2) (ContinuousLinearMap.lsmul ℝ ℝ) volume q.2) ∘ fun e => (e, 0)
    ext y
    --> y : E  ⊢ ρ y = (… ∘ fun e => (e, 0)) y
    simp [convolution_def, ρ, integral_neg_eq_self fun c => ψ (y, c) ^ 2]
  have cρ := sρ.continuous
  --> cρ : Continuous[PseudoMetricSpace.toUniformSpace.toTopologicalSpace, _] ρ
  have key {e : ℝ} (he : 0 < e) : cD * ofReal κ * ∫⁻ y, V y * ofReal ((√(ρ y + e) - √e) ^ 2) ≤
      ofReal (2 * π) * ∑ i, dir (fun h => (A i h, B i h)) ψ := by
    refine (H (fun y => √(ρ y + e) - √e) ⟨((sρ.add contDiff_const).sqrt fun y => by linarith [ρ0 y]).sub contDiff_const,
      .intro (h.2.isCompact.image continuous_fst) fun y hy => by simp [ρ, z1 y hy]⟩).trans ?_
    --> ⊢ (ofReal (2 * π) * ∑ i, dir (A i) fun y => √(ρ y + e) - √e) ≤ …
    unfold dir levy
    --> ⊢ ofReal (2 * π) * ∑ i, ∫⁻ (h : Space), ofReal (1 / ‖h‖ ^ 4) * (fun h => ∫⁻ (x : E), ofReal (((fun y => √(ρ y + e) - √e) (x + A i h) - (fun y => √(ρ y + e) - √e) x) ^ 2)) h ≤ ofReal (2 * π) * ∑ i, ∫⁻ (h : Space), ofReal (1 / ‖h‖ ^ 4) * (fun h => ∫⁻ (x : E × Space), ofReal ((ψ (x + (fun h => (A i h, B i h)) h) - ψ x) ^ 2)) h
    gcongr _ * ∑ i, ∫⁻ a, _ * ?_ with i _ a
    --> i : Fin n;  a✝ : i ∈ Finset.univ;  a : Space
    --> ⊢ ∫⁻ (x : E), ofReal (((fun y => √(ρ y + e) - √e) (x + A i a) - (fun y => √(ρ y + e) - √e) x) ^ 2) ≤ … a
    beta_reduce
    --> ⊢ ∫⁻ (x : E), ofReal ((√(ρ (x + A i a) + e) - √e - (√(ρ x + e) - √e)) ^ 2) ≤ ∫⁻ (x : E × Space), ofReal ((ψ (x + (A i a, B i a)) - ψ x) ^ 2)
    rw [Measure.volume_eq_prod, lintegral_prod _ (by fun_prop)]
    --> ⊢ … ≤ ∫⁻ (x : E) (y : Space), ofReal ((ψ ((x, y) + (A i a, B i a)) - ψ (x, y)) ^ 2)
    refine lintegral_mono fun y => ?_
    --> y : E
    --> ⊢ ofReal ((√(ρ (y + A i a) + e) - √e - (√(ρ y + e) - √e)) ^ 2) ≤ ∫⁻ (y_1 : Space), ofReal ((ψ ((y, y_1) + (A i a, B i a)) - ψ (y, y_1)) ^ 2)
    have := contraction ((L2 (y + A i a)).comp_measurePreserving (measurePreserving_add_right volume (B i a))) (L2 y) he
    --> this : ofReal ((√((∫ (c : Space), ((fun c => ψ (y + A i a, c)) ∘ fun x => x + B i a) c ^ 2) + e) - √((∫ (c : Space), ψ (y, c) ^ 2) + e)) ^ 2) ≤ ∫⁻ (c : Space), ofReal ((((fun c => ψ (y + A i a, c)) ∘ fun x => x + B i a) c - ψ (y, c)) ^ 2)
    simpa [ρ, integral_add_right_eq_self fun c => ψ (y + A i a, c) ^ 2] using this
  have e : ∫⁻ x, V x.1 * ofReal (ψ x ^ 2) = ∫⁻ y, V y * ofReal (ρ y) := by
    rw [Measure.volume_eq_prod, lintegral_prod _ (by fun_prop)]
    --> ⊢ ∫⁻ (x : E) (y : Space), V (x, y).1 * ofReal (ψ (x, y) ^ 2) = ∫⁻ (y : E), V y * ofReal (ρ y)
    refine lintegral_congr fun y => ?_
    --> y : E  ⊢ ∫⁻ (y_1 : Space), V (y, y_1).1 * ofReal (ψ (y, y_1) ^ 2) = V y * ofReal (ρ y)
    rw [ofReal_integral_eq_lintegral_ofReal (L2 y).integrable_sq (ae_of_all _ fun _ => sq_nonneg _),
      ← lintegral_const_mul _ (by fun_prop)]
  rw [Ineq, e]
  --> ⊢ cD * ofReal κ * ∫⁻ (y : E), V y * ofReal (ρ y) ≤ ofReal (2 * π) * ∑ i, dir (fun h => (A i h, B i h)) ψ
  refine fatou_mul (fun n => key (e := 1 / (n + 1)) (by positivity)) (fun n => by fun_prop) tendsto_const_nhds
    (ae_of_all _ fun y => ?_)
  --> y : E
  --> ⊢ Tendsto (fun x => V y * ofReal ((√(ρ y + 1 / (↑x + 1)) - √(1 / (↑x + 1))) ^ 2)) atTop (𝓝 (V y * ofReal (ρ y)))
  rcases (ρ0 y).eq_or_lt with z | z
  --> z : 0 = ρ y
  · simp [← z]
  --> z : 0 < ρ y
  refine ENNReal.Tendsto.const_mul (ENNReal.tendsto_ofReal ?_) (.inl (by simpa))
  --> ⊢ Tendsto (fun x => (√(ρ y + 1 / (↑x + 1)) - √(1 / (↑x + 1))) ^ 2) atTop (𝓝 (ρ y))
  have t := tendsto_one_div_add_atTop_nhds_zero_nat (𝕜 := ℝ)
  --> t : Tendsto (fun n => 1 / (↑n + 1)) atTop (𝓝 0)
  simpa [sq_sqrt (ρ0 y)] using ((t.const_add (ρ y)).sqrt.sub t.sqrt).pow 2

lemma cutoff_point {d x x' a a' b b' m : ℝ} (hd : 0 < d) (h1 : d ≤ 1) (ha : a ^ 2 ≤ 1) (ha' : a' ^ 2 ≤ 1)
    (hm : (a' - a) ^ 2 ≤ m) : (x' * a' * b' - x * a * b) ^ 2 ≤
      (1 + d) * ((x' - x) ^ 2 * b' ^ 2) + 4 / d * (x ^ 2 * (m * b' ^ 2 + (b' - b) ^ 2)) := by
  have k (u v w : ℝ) : (u + v + w) ^ 2 ≤ (1 + d) * u ^ 2 + 4 / d * (v ^ 2 + w ^ 2) := by
    field_simp
    --> ⊢ (u + v + w) ^ 2 * d ≤ u ^ 2 * d * (1 + d) + 4 * (v ^ 2 + w ^ 2)
    linarith [sq_nonneg (d * u - v - w), sq_nonneg (v - w), mul_le_mul_of_nonneg_right h1 (sq_nonneg (v + w))]
  calc _ ≤ (1 + d) * ((x' - x) ^ 2 * b' ^ 2 * a' ^ 2) + 4 / d * (x ^ 2 * ((a' - a) ^ 2 * b' ^ 2 + (b' - b) ^ 2 * a ^ 2)) :=
        le_of_eq_of_le (by ring) ((k ((x' - x) * a' * b') (x * (a' - a) * b') (x * a * (b' - b))).trans_eq (by ring))
    _ ≤ (1 + d) * ((x' - x) ^ 2 * b' ^ 2 * 1) + 4 / d * (x ^ 2 * (m * b' ^ 2 + (b' - b) ^ 2 * 1)) := by gcongr
    _ = _ := by simp

lemma drop_centre (mV : Measurable V) {B : Fin n → ℝ} (hA : ∀ i h, ‖A i h‖ ≤ ‖h‖) (mA : ∀ i, Measurable (A i))
    (hB : ∀ i, |B i| ≤ 1)
    (H : ∀ ψ : E × Space → ℝ, Test ψ → Ineq κ (fun x => V x.1) (fun i h => (A i h, B i • h)) ψ)
    {χ : E → ℝ} (sχ : ContDiff ℝ (⊤ : ℕ∞) χ) (fχ : ∫⁻ y, ofReal (χ y ^ 2) ≠ ∞) : Ineq κ V A χ := by
  obtain ⟨a⟩ : Nonempty (ContDiffBump (0 : E)) := inferInstance
  obtain ⟨b⟩ : Nonempty (ContDiffBump (0 : Space)) := inferInstance
  have mχ := sχ.continuous.measurable; have ma := a.continuous.measurable; have mb := b.continuous.measurable
  --> mχ : Measurable χ;  ma : Measurable ↑a;  mb : Measurable ↑b
  obtain ⟨C, hC⟩ := ContDiff.lipschitzWith_of_hasCompactSupport a.hasCompactSupport (a.contDiff (n := 1)) (by simp)
  --> C : NNReal;  hC : LipschitzWith C ↑a
  obtain ⟨f, hf⟩ := Test.schwartz ⟨b.contDiff, b.hasCompactSupport⟩
  --> f : 𝓢(Space, ℂ);  hf : ∀ (x : Space), f x = ↑(↑b x)
  set N := ∫⁻ c, ofReal (b c ^ 2) with eN
  have N1 : N ≠ ∞ := by simpa [hf] using (integrable_sq f).lintegral_lt_top.ne
  have N0 : N ≠ 0 := ((lintegral_pos_iff_support (by fun_prop)).2 ((Metric.measure_ball_pos volume 0 b.rOut_pos).trans_le
    (measure_mono fun c hc => by simpa using (b.pos_of_mem_ball hc).ne'))).ne'
  let ω (i) (h : Space) := ofReal (min 2 (C * ‖h‖) ^ 2) * N + ∫⁻ c, ofReal ((b (c + B i • h) - b c) ^ 2)
  have fω (i) : levy (ω i) ≠ ∞ := by
    have k := kinetic_fourier f (A := (B i • ·)) (B := (B i • ·)) (by fun_prop) (by simp [inner_smul_right, inner_smul_left])
    --> k : (levy fun h => ∫⁻ (x : Space), ofReal (‖f (x + B i • h) - f x‖ ^ 2)) = cD * ∫⁻ (p : Space), ofReal ‖B i • p‖ * ofReal (‖(𝓕 f) p‖ ^ 2)
    simp only [hf, ← Complex.ofReal_sub, Complex.norm_real, norm_eq_abs, sq_abs, levy] at k
    --> k : ∫⁻ (h : Space), ofReal (1 / ‖h‖ ^ 4) * ∫⁻ (x : Space), ofReal ((↑b (x + B i • h) - ↑b x) ^ 2) = …
    simp only [levy, ω, mul_add, ← mul_assoc]
    --> ⊢ ∫⁻ (h : Space), ofReal (1 / ‖h‖ ^ 4) * ofReal (min 2 (↑C * ‖h‖) ^ 2) * N + ofReal (1 / ‖h‖ ^ 4) * ∫⁻ (c : Space), ofReal ((↑b (c + B i • h) - ↑b c) ^ 2) ≠ ∞
    rw [lintegral_add_left (by fun_prop), k, lintegral_mul_const' _ _ N1]
    --> ⊢ (∫⁻ (a : Space), ofReal (1 / ‖a‖ ^ 4) * ofReal (min 2 (↑C * ‖a‖) ^ 2)) * N + cD * ∫⁻ (p : Space), ofReal ‖B i • p‖ * ofReal (‖(𝓕 f) p‖ ^ 2) ≠ ∞
    exact ENNReal.add_ne_top.2 ⟨ENNReal.mul_ne_top (levy_min C C.2) N1, ENNReal.mul_ne_top cD_ne_top
      (kinetic_finite _ fun p => by rw [norm_smul]; /-> p : Space  ⊢ ‖B i‖ * ‖p‖ ≤ ‖p‖ -/ exact mul_le_of_le_one_left (norm_nonneg _) (hB i))⟩
  set X := ∫⁻ y, ofReal (χ y ^ 2)
  have key {d : ℝ} (hd : 0 < d) (h1 : d ≤ 1) : N * (cD * ofReal κ) * ∫⁻ y, V y * ofReal ((χ y * a (d ^ 2 • y)) ^ 2) ≤
      ofReal (2 * π) * ∑ i, (ofReal (1 + d) * (N * dir (A i) χ) + ofReal (4 * d) * (X * levy (ω i))) := by
    have h2 := pow_pos hd 2
    --> h2 : 0 < d ^ 2
    have T := H (fun x => χ x.1 * a (d ^ 2 • x.1) * b (d ^ 2 • x.2)) ⟨((sχ.comp contDiff_fst).mul
      (a.contDiff.comp (by fun_prop))).mul (b.contDiff.comp (by fun_prop)),
      .intro ((a.hasCompactSupport.comp_smul h2.ne').isCompact.prod (b.hasCompactSupport.comp_smul h2.ne').isCompact) fun x hx => by
        --> x : E × Space;  hx : x ∉ (tsupport fun x => ↑a (d ^ 2 • x)) ×ˢ tsupport fun x => ↑b (d ^ 2 • x)
        --> ⊢ χ x.1 * ↑a (d ^ 2 • x.1) * ↑b (d ^ 2 • x.2) = 0
        rcases not_and_or.1 hx with h | h <;> simp [image_eq_zero_of_notMem_tsupport h]⟩
    --> T : Ineq κ (fun x => V x.1) (fun i h => (A i h, B i • h)) fun x => χ x.1 * ↑a (d ^ 2 • x.1) * ↑b (d ^ 2 • x.2)
    have sc {G : E × Space → ℝ≥0∞} (hG : Measurable G) :
        ofReal ((d ^ 2) ^ 3) * ∫⁻ x, G x = ∫⁻ y, ∫⁻ c, G (y, (d ^ 2)⁻¹ • c) := by
      rw [Measure.volume_eq_prod, lintegral_prod _ hG.aemeasurable, ← pull]
      --> ⊢ ∫⁻ (x : E), ofReal ((d ^ 2) ^ 3) * ∫⁻ (y : Space), G (x, y) ∂volume = …
      exact lintegral_congr fun y => by
        --> y : E
        --> ⊢ ofReal ((d ^ 2) ^ 3) * ∫⁻ (y_1 : Space), G (y, y_1) ∂volume = ∫⁻ (c : Space), G (y, (d ^ 2)⁻¹ • c)
        conv_rhs => rw [scale3 h2]
        --> ⊢ … = ofReal ((d ^ 2) ^ 3) * ∫⁻ (x : Space), G (y, (d ^ 2)⁻¹ • d ^ 2 • x)
        simp only [inv_smul_smul₀ h2.ne']
    refine le_of_eq_of_le ?_ ((mul_le_mul_right T (ofReal ((d ^ 2) ^ 3))).trans ?_)
    --> ⊢ … = ofReal ((d ^ 2) ^ 3) * (cD * ofReal κ * ∫⁻ (x : E × Space), (fun x => V x.1) x * ofReal ((fun x => χ x.1 * ↑a (d ^ 2 • x.1) * ↑b (d ^ 2 • x.2)) x ^ 2))
    · rw [mul_left_comm (ofReal _), sc (by fun_prop)]
      --> ⊢ … = cD * ofReal κ * ∫⁻ (y : E) (c : Space), (fun x => V x.1) (y, (d ^ 2)⁻¹ • c) * ofReal (… (y, (d ^ 2)⁻¹ • c) ^ 2)
      simp only [smul_inv_smul₀ h2.ne', mul_pow _ (b _), ENNReal.ofReal_mul (sq_nonneg _), ← mul_assoc (V _),
        lintegral_const_mul _ (show Measurable fun c => ofReal (b c ^ 2) by fun_prop), ← eN, lintegral_mul_const' _ _ N1]
      --> ⊢ … = cD * ofReal κ * ((∫⁻ (a_1 : E), V a_1 * ofReal ((χ a_1 * ↑a (d ^ 2 • a_1)) ^ 2)) * N)
      ring
    --> ⊢ ofReal ((d ^ 2) ^ 3) * (ofReal (2 * π) * ∑ i, dir ((fun i h => (A i h, B i • h)) i) fun x => χ x.1 * ↑a (d ^ 2 • x.1) * ↑b (d ^ 2 • x.2)) ≤ …
    rw [mul_left_comm, Finset.mul_sum]
    --> ⊢ (ofReal (2 * π) * ∑ i, ofReal ((d ^ 2) ^ 3) * …) ≤ …
    gcongr _ * ∑ i, ?_ with i
    --> i : Fin n;  a✝ : i ∈ Finset.univ
    --> ⊢ (ofReal ((d ^ 2) ^ 3) * …) ≤ ofReal (1 + d) * (N * dir (A i) χ) + ofReal (4 * d) * (X * levy (ω i))
    trans levy fun h => ofReal (1 + d) * N * (∫⁻ y, ofReal ((χ (y + A i h) - χ y) ^ 2)) + ofReal (4 / d) * X * ω i (d ^ 2 • h)
    --> ⊢ … ≤ levy fun h => (ofReal (1 + d) * N * ∫⁻ (y : E), ofReal ((χ (y + A i h) - χ y) ^ 2)) + ofReal (4 / d) * X * ω i (d ^ 2 • h)
    · rw [dir, levy, ← pull]
      --> ⊢ ∫⁻ (x : Space), ofReal ((d ^ 2) ^ 3) * (ofReal (1 / ‖x‖ ^ 4) * ∫⁻ (x_1 : E × Space), ofReal ((χ (x_1 + (fun i h => (A i h, B i • h)) i x).1 * ↑a (d ^ 2 • (x_1 + (fun i h => (A i h, B i • h)) i x).1) * ↑b (d ^ 2 • (x_1 + (fun i h => (A i h, B i • h)) i x).2) - χ x_1.1 * ↑a (d ^ 2 • x_1.1) * ↑b (d ^ 2 • x_1.2)) ^ 2)) ≤ …
      refine lintegral_mono fun h => ?_
      --> h : Space
      --> ⊢ ofReal ((d ^ 2) ^ 3) * (ofReal (1 / ‖h‖ ^ 4) * ∫⁻ (x : E × Space), ofReal ((χ (x + (fun i h => (A i h, B i • h)) i h).1 * ↑a (d ^ 2 • (x + (fun i h => (A i h, B i • h)) i h).1) * ↑b (d ^ 2 • (x + (fun i h => (A i h, B i • h)) i h).2) - χ x.1 * ↑a (d ^ 2 • x.1) * ↑b (d ^ 2 • x.2)) ^ 2)) ≤ ofReal (1 / ‖h‖ ^ 4) * (fun h => …) h
      rw [mul_left_comm, sc (by fun_prop)]
      --> ⊢ ofReal (1 / ‖h‖ ^ 4) * ∫⁻ (y : E) (c : Space), ofReal ((χ ((y, (d ^ 2)⁻¹ • c) + (fun i h => (A i h, B i • h)) i h).1 * ↑a (d ^ 2 • ((y, (d ^ 2)⁻¹ • c) + (fun i h => (A i h, B i • h)) i h).1) * ↑b (d ^ 2 • ((y, (d ^ 2)⁻¹ • c) + (fun i h => (A i h, B i • h)) i h).2) - χ (y, (d ^ 2)⁻¹ • c).1 * ↑a (d ^ 2 • (y, (d ^ 2)⁻¹ • c).1) * ↑b (d ^ 2 • (y, (d ^ 2)⁻¹ • c).2)) ^ 2) ≤ …
      refine mul_le_mul_right ?_ _
      simp only [Prod.mk_add_mk, smul_add, smul_inv_smul₀ h2.ne', smul_comm (d ^ 2) (B i)]
      --> ⊢ ∫⁻ (y : E) (c : Space), ofReal ((χ (y + A i h) * ↑a (d ^ 2 • y + d ^ 2 • A i h) * ↑b (c + B i • d ^ 2 • h) - χ y * ↑a (d ^ 2 • y) * ↑b c) ^ 2) ≤ …
      have sq1 (y) : a y ^ 2 ≤ 1 := pow_le_one₀ a.nonneg a.le_one
      refine (lintegral_mono fun y => lintegral_mono fun c => ENNReal.ofReal_le_ofReal
        (cutoff_point (m := min 2 (C * ‖d ^ 2 • h‖) ^ 2) hd h1 (sq1 _) (sq1 _) ?_)).trans_eq ?_
      --> y : E;  c : Space
      --> ⊢ (↑a (d ^ 2 • y + d ^ 2 • A i h) - ↑a (d ^ 2 • y)) ^ 2 ≤ min 2 (↑C * ‖d ^ 2 • h‖) ^ 2
      · rw [← sq_abs]; gcongr
        --> ⊢ |↑a (d ^ 2 • y + d ^ 2 • A i h) - ↑a (d ^ 2 • y)| ≤ min 2 (↑C * ‖d ^ 2 • h‖)
        refine le_min ((abs_sub_le_of_nonneg_of_le a.nonneg a.le_one a.nonneg a.le_one).trans one_le_two)
          ((hC.dist_le_mul _ _).trans ?_)
        --> ⊢ ↑C * dist (d ^ 2 • y + d ^ 2 • A i h) (d ^ 2 • y) ≤ ↑C * ‖d ^ 2 • h‖
        rw [dist_self_add_left, norm_smul, norm_smul]; gcongr; /-> ⊢ ‖A i h‖ ≤ ‖h‖ -/ exact hA i h
      --> ⊢ ∫⁻ (a : E), ∫⁻ (a_1 : Space), ofReal ((1 + d) * ((χ (a + A i h) - χ a) ^ 2 * ↑b (a_1 + B i • d ^ 2 • h) ^ 2) + 4 / d * (χ a ^ 2 * (min 2 (↑C * ‖d ^ 2 • h‖) ^ 2 * ↑b (a_1 + B i • d ^ 2 • h) ^ 2 + (↑b (a_1 + B i • d ^ 2 • h) - ↑b a_1) ^ 2))) ∂volume = …
      · simp (disch := positivity) only [ENNReal.ofReal_add (p := _ * _), ENNReal.ofReal_mul]
        --> ⊢ ∫⁻ (a : E), ∫⁻ (a_1 : Space), ofReal (1 + d) * (ofReal ((χ (a + A i h) - χ a) ^ 2) * ofReal (↑b (a_1 + B i • d ^ 2 • h) ^ 2)) + ofReal (4 / d) * (ofReal (χ a ^ 2) * (ofReal (min 2 (↑C * ‖d ^ 2 • h‖) ^ 2) * ofReal (↑b (a_1 + B i • d ^ 2 • h) ^ 2) + ofReal (… ^ 2))) ∂volume = …
        simp (disch := fun_prop) only [lintegral_add_left, pull, lintegral_add_right_eq_self fun c => ofReal (b c ^ 2),
          lintegral_mul_const, ω, ← eN]
        --> ⊢ ofReal (1 + d) * ((∫⁻ (a : E), ofReal ((χ (a + A i h) - χ a) ^ 2)) * N) + ofReal (4 / d) * ((∫⁻ (a : E), ofReal (χ a ^ 2)) * (… * N + ∫⁻ (a : Space), ofReal ((↑b (a + B i • d ^ 2 • h) - ↑b a) ^ 2) ∂volume)) = (ofReal (1 + d) * N * ∫⁻ (a : E), ofReal ((χ (a + A i h) - χ a) ^ 2)) + ofReal (4 / d) * X * (ofReal (min 2 (↑C * ‖d ^ 2 • h‖) ^ 2) * N + ∫⁻ (c : Space), ofReal ((↑b (c + B i • d ^ 2 • h) - ↑b c) ^ 2))
        ring
    --> ⊢ (levy fun h => (ofReal (1 + d) * N * ∫⁻ (y : E), ofReal ((χ (y + A i h) - χ y) ^ 2)) + ofReal (4 / d) * X * ω i (d ^ 2 • h)) ≤ …
    · have := mA i
      --> this : Measurable (A i)
      rw [show 4 * d = 4 / d * d ^ 2 by field_simp, ENNReal.ofReal_mul' h2.le, mul_mul_mul_comm, ← levy_scale h2, ← mul_assoc]
      --> ⊢ … ≤ ofReal (1 + d) * N * dir (A i) χ + ofReal (4 / d) * X * levy fun h => ω i (d ^ 2 • h)
      simp only [dir, levy]
      --> ⊢ ∫⁻ (h : Space), ofReal (1 / ‖h‖ ^ 4) * (… + …) ≤ (ofReal (1 + d) * N * ∫⁻ (h : Space), ofReal (1 / ‖h‖ ^ 4) * ∫⁻ (x : E), ofReal ((χ (x + A i h) - χ x) ^ 2)) + ofReal (4 / d) * X * ∫⁻ (h : Space), ofReal (1 / ‖h‖ ^ 4) * ω i (d ^ 2 • h)
      rw [← lintegral_const_mul' (_ * N) _ (by finiteness), ← lintegral_const_mul' (_ * X) _ (by finiteness), ← lintegral_add_left (by fun_prop)]
      --> ⊢ … ≤ ∫⁻ (a : Space), ofReal (1 + d) * N * (ofReal (1 / ‖a‖ ^ 4) * ∫⁻ (x : E), ofReal ((χ (x + A i a) - χ x) ^ 2)) + ofReal (4 / d) * X * (ofReal (1 / ‖a‖ ^ 4) * ω i (d ^ 2 • a))
      exact le_of_eq (lintegral_congr fun h => by ring)
  rw [Ineq, ← ENNReal.mul_le_mul_iff_right N0 N1, ← mul_assoc, mul_left_comm N (ofReal _), Finset.mul_sum]
  --> ⊢ N * (cD * ofReal κ) * ∫⁻ (x : E), V x * ofReal (χ x ^ 2) ≤ ofReal (2 * π) * ∑ i, N * dir (A i) χ
  have t := tendsto_one_div_add_atTop_nhds_zero_nat (𝕜 := ℝ)
  --> t : Tendsto (fun n => 1 / (↑n + 1)) atTop (𝓝 0)
  refine fatou_mul (fun n => key (d := 1 / (n + 1)) (by positivity) (by rw [div_le_one] <;> linarith [n.cast_nonneg (α := ℝ)]))
    (fun n => by fun_prop) (ENNReal.Tendsto.const_mul (tendsto_finsetSum _ fun i _ => ?_) (.inr ENNReal.ofReal_ne_top))
    (ae_of_all _ fun y => tendsto_const_nhds.congr' ?_)
  --> i : Fin n;  x✝ : i ∈ Finset.univ
  --> ⊢ Tendsto (fun n => ofReal (1 + 1 / (↑n + 1)) * (N * dir (A i) χ) + ofReal (4 * (1 / (↑n + 1))) * (X * levy (ω i))) atTop (𝓝 (N * dir (A i) χ))
  · simpa using (ENNReal.Tendsto.mul_const (b := N * dir (A i) χ) (ENNReal.tendsto_ofReal (t.const_add 1)) (by simp)).add
      (ENNReal.Tendsto.mul_const (ENNReal.tendsto_ofReal (t.const_mul 4)) (.inr (ENNReal.mul_ne_top fχ (fω i))))
  --> y : E
  --> ⊢ (fun x => V y * ofReal (χ y ^ 2)) =ᶠ[atTop] fun x => V y * ofReal ((χ y * ↑a ((1 / (↑x + 1)) ^ 2 • y)) ^ 2)
  · have := (t.pow 2).smul_const y
    --> this : Tendsto (fun x => (1 / (↑x + 1)) ^ 2 • y) atTop (𝓝 (0 ^ 2 • y))
    rw [zero_pow two_ne_zero, zero_smul] at this
    --> this : Tendsto (fun x => (1 / (↑x + 1)) ^ 2 • y) atTop (𝓝 0)
    filter_upwards [this.eventually a.eventuallyEq_one] with n hn
    --> A : Fin n✝ → Space → E;  B : Fin n✝ → ℝ;  hA : ∀ (i : Fin n✝) (h : Space), ‖A i h‖ ≤ ‖h‖
    --> mA : ∀ (i : Fin n✝), Measurable (A i);  hB : ∀ (i : Fin n✝), |B i| ≤ 1;  ω : Fin n✝ → Space → ℝ≥0∞
    --> fω : ∀ (i : Fin n✝), levy (ω i) ≠ ∞;  hn : ↑a ((1 / (↑n + 1)) ^ 2 • y) = 1 ((1 / (↑n + 1)) ^ 2 • y)
    --> ⊢ V y * ofReal (χ y ^ 2) = V y * ofReal ((χ y * ↑a ((1 / (↑n + 1)) ^ 2 • y)) ^ 2)
    rw [hn]; /-> ⊢ V y * ofReal (χ y ^ 2) = V y * ofReal ((χ y * 1 ((1 / (↑n + 1)) ^ 2 • y)) ^ 2) -/ simp

end

instance : (volume : Measure (Space × Space)).IsNegInvariant :=
  ⟨((Measure.measurePreserving_neg volume).prod (Measure.measurePreserving_neg volume)).map_eq⟩
instance : (volume : Measure H6).IsNegInvariant := ⟨(LinearIsometryEquiv.neg ℝ (E := H6)).measurePreserving.map_eq⟩

lemma mom_limit {κ} {Ψ : ℕ → Space × Space → ℝ≥0∞} {Φ} {b : ℕ → ℝ≥0∞} (M : ∀ n, MomIneq κ (Ψ n))
    (hm : ∀ n, Measurable (Ψ n)) (hb : ∀ n, kin6 (Ψ n) ≤ b n) (hB : Tendsto b atTop (𝓝 (kin6 Φ))) (mΦ : Measurable Φ)
    (h : ∀ᵐ p, Φ p ≠ ∞ ∧ Tendsto (Ψ · p) atTop (𝓝 (Φ p))) : MomIneq κ Φ := by
  let G (a b : ℝ) (Φ : Space × Space → ℝ≥0∞) (z : Space × Space × Space) :=
    ofReal (ker z.1) * (Φ z.2 * Φ (z.2 + (a • z.1, b • z.1)))
  have mG (a b) {Φ} (m : Measurable Φ) : Measurable (G a b Φ) := by fun_prop
  have e {Φ} (m : Measurable Φ) : MomIneq κ Φ ↔
      ofReal κ * ∫⁻ z, G 0 1 Φ z + G 1 0 Φ z + G 1 1 Φ z ∂volume.prod volume ≤ kin6 Φ := by
    rw [lintegral_add_right _ (mG _ _ m), lintegral_add_right _ (mG _ _ m)]
    --> ⊢ MomIneq κ Φ ↔ ofReal κ * (∫⁻ (a : Space × Space × Space), G 0 1 Φ a ∂volume.prod volume + ∫⁻ (a : Space × Space × Space), G 1 0 Φ a ∂volume.prod volume + ∫⁻ (a : Space × Space × Space), G 1 1 Φ a ∂volume.prod volume) ≤ kin6 Φ
    simp only [lintegral_prod _ (mG _ _ m).aemeasurable]
    --> ⊢ MomIneq κ Φ ↔ ofReal κ * (∫⁻ (x : Space), ∫⁻ (y : Space × Space), G 0 1 Φ (x, y) ∂volume ∂volume + ∫⁻ (x : Space), ∫⁻ (y : Space × Space), G 1 0 Φ (x, y) ∂volume ∂volume + ∫⁻ (x : Space), ∫⁻ (y : Space × Space), G 1 1 Φ (x, y) ∂volume ∂volume) ≤ kin6 Φ
    simp only [G, pull, MomIneq, pot6]
  have t (a b : ℝ) : ∀ᵐ z ∂volume.prod volume, Tendsto (fun n => G a b (Ψ n) z) atTop (𝓝 (G a b Φ z)) := by
    have q : Measure.QuasiMeasurePreserving (fun z : Space × Space × Space => z.2 + (a • z.1, b • z.1)) (volume.prod volume) volume :=
      QuasiMeasurePreserving.prod_of_right (by fun_prop)
        (ae_of_all _ fun l => (measurePreserving_add_right volume (a • l, b • l)).quasiMeasurePreserving)
    filter_upwards [Measure.quasiMeasurePreserving_snd.ae h, q.ae h] with z h1 h2
    --> z : Space × Space × Space;  h1 : Φ z.2 ≠ ∞ ∧ Tendsto (fun x => Ψ x z.2) atTop (𝓝 (Φ z.2))
    --> h2 : Φ (z.2 + (a • z.1, b • z.1)) ≠ ∞ ∧ Tendsto (fun x => Ψ x (z.2 + (a • z.1, b • z.1))) atTop (𝓝 (Φ (z.2 + (a • z.1, b • z.1))))
    exact ENNReal.Tendsto.const_mul (ENNReal.Tendsto.mul h1.2 (.inr h2.1) h2.2 (.inr h1.1)) (.inr ENNReal.ofReal_ne_top)
  refine (e mΦ).2 (fatou_mul (fun n => ((e (hm n)).1 (M n)).trans (hb n))
    (fun n => ((mG _ _ (hm n)).add (mG _ _ (hm n))).add (mG _ _ (hm n))) hB ?_)
  --> ⊢ ∀ᵐ (x : Space × Space × Space) ∂volume.prod volume, Tendsto (fun x_1 => G 0 1 (Ψ x_1) x + G 1 0 (Ψ x_1) x + G 1 1 (Ψ x_1) x) atTop (𝓝 (G 0 1 Φ x + G 1 0 Φ x + G 1 1 Φ x))
  filter_upwards [t 0 1, t 1 0, t 1 1] with z a b c using (a.add b).add c

lemma mom_of_ineq {κ} (H : ∀ χ, ContDiff ℝ (⊤ : ℕ∞) χ → ∫⁻ y, ofReal (χ y ^ 2) ≠ ∞ → Ineq κ V6 A6 χ)
    (Φ) (mΦ : Measurable Φ) (ev : ∀ p, Φ (-p) = Φ p) : MomIneq κ Φ := by
  have smooth {g : Space × Space → ℝ} (h : Test g) (h0 : ∀ p, 0 ≤ g p) (ev : ∀ p, g (-p) = g p) :
      MomIneq κ fun p => ofReal (g p) := by
    obtain ⟨f, hf⟩ : ∃ f : 𝓢(H6, ℂ), ∀ x, f x = g x.ofLp := (h.comp (WithLp.prodContinuousLinearEquiv 2 ℝ _ _)).schwartz
    have re (y) : 𝓕⁻ f y = (𝓕⁻ f y).re := by
      refine (Complex.conj_eq_iff_re.1 ?_).symm
      --> ⊢ (starRingEnd ℂ) ((𝓕⁻ f) y) = (𝓕⁻ f) y
      rw [SchwartzMap.fourierInv_coe, fourierInv_eq', ← integral_conj, ← integral_neg_eq_self]
      --> ⊢ ∫ (x : H6), (starRingEnd ℂ) (Complex.exp (↑(2 * π * inner ℝ (-x) y) * Complex.I) • f (-x)) = ∫ (v : H6), Complex.exp (↑(2 * π * inner ℝ v y) * Complex.I) • f v
      simp only [smul_eq_mul, map_mul, ← Complex.exp_conj, hf, Complex.conj_ofReal, WithLp.ofLp_neg, ev, inner_neg_left,
        Complex.conj_I]
      --> ⊢ ∫ (x : H6), Complex.exp (↑(2 * π * -inner ℝ x y) * -Complex.I) * ↑(g x.ofLp) = ∫ (v : H6), … * ↑(g v.ofLp)
      simp only [mul_neg, Complex.ofReal_neg, neg_mul, neg_neg]
    have := (six κ (𝓕⁻ f) fun y => re _).2 (by simp [hf, abs_of_nonneg (h0 _)])
      (H _ (Complex.reCLM.contDiff.comp (((𝓕⁻ f).smooth ⊤).comp (WithLp.prodContinuousLinearEquiv 2 ℝ Space Space).symm.contDiff)) ?_)
    --> this : MomIneq κ fun p => ofReal ‖(𝓕 (𝓕⁻ f)) (WithLp.toLp 2 p)‖
    · simpa [hf, abs_of_nonneg (h0 _), -ofReal_norm] using this
    --> ⊢ ∫⁻ (y : Space × Space), ofReal (((𝓕⁻ f) (WithLp.toLp 2 y)).re ^ 2) ≠ ∞
    · refine ne_of_eq_of_ne ?_ (integrable_sq (𝓕⁻ f)).lintegral_lt_top.ne
      --> ⊢ ∫⁻ (y : Space × Space), ofReal (((𝓕⁻ f) (WithLp.toLp 2 y)).re ^ 2) = ∫⁻ (x : H6), ofReal (‖(𝓕⁻ f) x‖ ^ 2)
      rw [lint6]; congr 1; ext y; /-> y : Space × Space  ⊢ ofReal (((𝓕⁻ f) (WithLp.toLp 2 y)).re ^ 2) = ofReal (‖(𝓕⁻ f) (WithLp.toLp 2 y)‖ ^ 2) -/ conv_rhs => rw [re, Complex.norm_real, norm_eq_abs, sq_abs]
  have bounded {g : Space × Space → ℝ} (mg : Measurable g) (R : ℝ) (h0 : ∀ p, 0 ≤ g p) (h1 : ∀ p, g p ≤ R)
      (h2 : ∀ p, R < ‖p‖ → g p = 0) (ev : ∀ p, g (-p) = g p) : MomIneq κ fun p => ofReal (g p) := by
    let φ (n : ℕ) : ContDiffBump (0 : Space × Space) := ⟨1 / (n + 1) / 2, 1 / (n + 1), by positivity, half_lt_self (by positivity)⟩
    let G (n) := convolution ((φ n).normed volume) g (ContinuousLinearMap.lsmul ℝ ℝ) volume
    have li : LocallyIntegrable g := (memLp_top_of_bound mg.aestronglyMeasurable R
      (ae_of_all _ fun p => by rw [norm_of_nonneg (h0 p)]; exact h1 p)).locallyIntegrable le_top
    have sG (n) : ContDiff ℝ (⊤ : ℕ∞) (G n) := (φ n).hasCompactSupport_normed.contDiff_convolution_left _ (φ n).contDiff_normed li
    have lim := ContDiffBump.ae_convolution_tendsto_right_of_locallyIntegrable (φ := φ) (K := 2)
      tendsto_one_div_add_atTop_nhds_zero_nat (.of_forall fun n => by simp only [φ]; linarith) li
    --> lim : ∀ᵐ (x₀ : Space × Space), Tendsto (fun i => convolution ((φ i).normed volume) g (ContinuousLinearMap.lsmul ℝ ℝ) volume x₀) atTop (𝓝 (g x₀))
    have near (n p) {e : ℝ} (h : ∀ x, dist x p < 1 → g x ≤ e) : |G n p| ≤ e := by
      simpa using dist_convolution_le (z₀ := 0) (x₀ := p) ((h0 p).trans (h p (by simp))) (φ n).support_normed_eq.subset
        (φ n).nonneg_normed ((φ n).integral_normed (μ := volume)) mg.aestronglyMeasurable fun x hx => by
          --> x : Space × Space;  hx : x ∈ Metric.ball p (φ n).rOut  ⊢ dist (g x) 0 ≤ e
          simpa [abs_of_nonneg (h0 x)] using h x (lt_of_lt_of_le hx (by
            --> ⊢ (φ n).rOut ≤ 1
            simp only [φ]; /-> ⊢ 1 / (↑n + 1) ≤ 1 -/ rw [div_le_one] <;> linarith [n.cast_nonneg (α := ℝ)]))
    have far (n p) (h : p ∉ Metric.closedBall 0 (R + 1)) : G n p = 0 := abs_nonpos_iff.1 (near n p fun x hx => (h2 x (by
      --> n : ℕ;  p : Space × Space;  h : p ∉ Metric.closedBall 0 (R + 1);  x : Space × Space
      --> hx : dist x p < 1  ⊢ R < ‖x‖
      rw [mem_closedBall_zero_iff] at h; rw [dist_comm, dist_eq_norm] at hx; linarith [norm_sub_norm_le p x])).le)
    refine mom_limit (Ψ := fun n p => ofReal (G n p)) (fun n => smooth ⟨sG n, .intro (isCompact_closedBall _ _) (far n)⟩
      (fun p => integral_nonneg fun x => mul_nonneg ((φ n).nonneg_normed x) (h0 _))
      fun p => convolution_neg_of_neg_eq _ (ae_of_all _ (φ n).normed_neg) (ae_of_all _ ev))
      (fun n => (sG n).continuous.measurable.ennreal_ofReal) (fun n => le_rfl) ?_ mg.ennreal_ofReal
      (lim.mono fun p hp => ⟨ENNReal.ofReal_ne_top, ENNReal.tendsto_ofReal hp⟩)
    --> ⊢ Tendsto (fun n => kin6 fun p => ofReal (G n p)) atTop (𝓝 (kin6 fun p => ofReal (g p)))
    refine tendsto_lintegral_of_dominated_convergence ((Metric.closedBall 0 (R + 1)).indicator fun _ => ofReal (4 * (R + 1)) * ofReal R ^ 2)
      (fun n => by have := (sG n).continuous.measurable; fun_prop) (fun n => ae_of_all _ fun p => ?_) ?_
      (lim.mono fun p hp => ENNReal.Tendsto.const_mul (ENNReal.Tendsto.pow (ENNReal.tendsto_ofReal hp)) (.inr ENNReal.ofReal_ne_top))
    --> n : ℕ;  p : Space × Space
    --> ⊢ (fun p => ofReal (‖p.2‖ + ‖p.2 - p.1‖ + ‖p.1‖) * (fun p => ofReal (G n p)) p ^ 2) p ≤ (Metric.closedBall 0 (R + 1)).indicator (fun x => ofReal (4 * (R + 1)) * ofReal R ^ 2) p
    · by_cases h : p ∈ Metric.closedBall 0 (R + 1)
      swap; /-> h : p ∉ Metric.closedBall 0 (R + 1) -/ · simp [far n p h]
      --> h : p ∈ Metric.closedBall 0 (R + 1)
      rw [indicator_of_mem h]; rw [mem_closedBall_zero_iff] at h
      --> h : ‖p‖ ≤ R + 1  ⊢ … ≤ ofReal (4 * (R + 1)) * ofReal R ^ 2
      beta_reduce
      --> ⊢ ofReal (‖p.2‖ + ‖p.2 - p.1‖ + ‖p.1‖) * ofReal (G n p) ^ 2 ≤ ofReal (4 * (R + 1)) * ofReal R ^ 2
      gcongr
      --> ⊢ ‖p.2‖ + ‖p.2 - p.1‖ + ‖p.1‖ ≤ 4 * (R + 1)
      · linarith [norm_fst_le p, norm_snd_le p, norm_sub_le p.2 p.1]
      --> ⊢ G n p ≤ R
      · exact (le_abs_self _).trans (near n p fun x _ => h1 x)
    --> ⊢ ∫⁻ (a : Space × Space), (Metric.closedBall 0 (R + 1)).indicator (fun x => ofReal (4 * (R + 1)) * ofReal R ^ 2) a ≠ ∞
    · rw [lintegral_indicator_const Metric.isClosed_closedBall.measurableSet]
      --> ⊢ ofReal (4 * (R + 1)) * ofReal R ^ 2 * volume (Metric.closedBall 0 (R + 1)) ≠ ∞
      exact ENNReal.mul_ne_top (by finiteness) measure_closedBall_lt_top.ne
  by_cases top : kin6 Φ = ∞
  --> top : kin6 Φ = ∞
  · simp [MomIneq, top]
  --> top : ¬kin6 Φ = ∞
  let g (n : ℕ) (p) := if max ‖p‖ (Φ p).toReal ≤ n then (Φ p).toReal else 0
  have mg (n) : Measurable (g n) := Measurable.ite (measurableSet_le (by fun_prop) measurable_const) (by fun_prop) measurable_const
  refine mom_limit (fun n => bounded (mg n) n (fun p => by positivity) (fun p => by simp only [g]; /-> n : ℕ;  p : Space × Space  ⊢ (if max ‖p‖ (Φ p).toReal ≤ ↑n then (Φ p).toReal else 0) ≤ ↑n -/ split_ifs <;> simp_all)
    (fun p hp => by simp [g, hp.not_ge]) (by simp [g, ev, -Prod.forall])) (fun n => (mg n).ennreal_ofReal) (fun n => ?_) tendsto_const_nhds mΦ ?_
  --> n : ℕ  ⊢ (kin6 fun p => ofReal (g n p)) ≤ kin6 Φ
  · unfold kin6; gcongr; simp only [g]; /-> p : Space × Space  ⊢ ofReal (if max ‖p‖ (Φ p).toReal ≤ ↑n then (Φ p).toReal else 0) ≤ Φ p -/ split_ifs <;> simp [ENNReal.ofReal_toReal_le]
  --> ⊢ ∀ᵐ (p : Space × Space), Φ p ≠ ∞ ∧ Tendsto (fun x => ofReal (g x p)) atTop (𝓝 (Φ p))
  · filter_upwards [ae_lt_top (by fun_prop) top, (Measure.quasiMeasurePreserving_fst (ν := (volume : Measure Space))).ae (ae_ne3 0)] with p h1 h2
    --> p : Space × Space;  h1 : ofReal (‖p.2‖ + ‖p.2 - p.1‖ + ‖p.1‖) * Φ p ^ 2 < ∞;  h2 : p.1 ≠ 0
    have : Φ p ≠ ∞ := fun e => by
      --> e : Φ p = ∞  ⊢ False
      have := norm_pos_iff.2 h2
      --> this : 0 < ‖p.1‖
      rw [e, ENNReal.top_pow two_ne_zero, ENNReal.mul_top (ENNReal.ofReal_pos.2 (by positivity)).ne'] at h1
      --> h1 : ∞ < ∞
      exact h1.false
    refine ⟨this, tendsto_const_nhds.congr' ?_⟩
    --> ⊢ (fun x => Φ p) =ᶠ[atTop] fun x => ofReal (g x p)
    filter_upwards [tendsto_natCast_atTop_atTop.eventually_ge_atTop (max ‖p‖ (Φ p).toReal)] with n hn
    --> n : ℕ;  hn : max ‖p‖ (Φ p).toReal ≤ ↑n  ⊢ Φ p = ofReal (g n p)
    simp only [g, if_pos hn, ENNReal.ofReal_toReal this]

instance : (volume : Measure ((Space × Space) × Space)).IsAddHaarMeasure := Measure.prod.instIsAddHaarMeasure _ _

def jacobi : (Fin 3 → Space) ≃L[ℝ] (Space × Space) × Space := LinearEquiv.toContinuousLinearEquiv
  { toFun := fun x => ((x 1 - x 2, x 0 - x 1), x 2)
    invFun := fun y => ![y.1.2 + (y.1.1 + y.2), y.1.1 + y.2, y.2]
    map_add' := fun x y => by simp [add_sub_add_comm]
    map_smul' := fun c x => by simp [smul_sub]
    left_inv := fun x => by ext1 i; /-> i : Fin (Nat.succ 2)  ⊢ (fun y => ![y.1.2 + (y.1.1 + y.2), y.1.1 + y.2, y.2]) ((fun x => ((x 1 - x 2, x 0 - x 1), x 2)) x) i = x i -/ fin_cases i <;> simp
    right_inv := fun y => by simp }

lemma jacobi_ineq (κ ψ) : Ineq κ (fun x => ofReal (pairSum (fun r => 1 / r) x)) (fun i h => Pi.single i h) (fun x => ψ (jacobi x)) ↔
    Ineq κ (fun x => V6 x.1) (fun i h => (A6 i h, (![0, 0, 1] : Fin 3 → ℝ) i • h)) ψ := by
  have j (x) : jacobi x = ((x 1 - x 2, x 0 - x 1), x 2) := rfl
  refine ineq_equiv jacobi (fun x => ?_) (fun i h => by fin_cases i <;> simp [j, A6, ca, cb]) ψ
  --> x : Fin 3 → Space  ⊢ ofReal (pairSum (fun r => 1 / r) x) = V6 (jacobi x).1
  simp (disch := positivity) only [V6, j, ← ENNReal.ofReal_add]
  --> ⊢ ofReal (pairSum (fun r => 1 / r) x) = ofReal (1 / ‖x 0 - x 1‖ + 1 / ‖x 1 - x 2‖ + 1 / ‖x 1 - x 2 + (x 0 - x 1)‖)
  congr 1
  --> ⊢ pairSum (fun r => 1 / r) x = 1 / ‖x 0 - x 1‖ + 1 / ‖x 1 - x 2‖ + 1 / ‖x 1 - x 2 + (x 0 - x 1)‖
  simp [pairSum, Fin.sum_univ_three, show Finset.Iio (0 : Fin 3) = ∅ by decide, show Finset.Iio (1 : Fin 3) = {0} by decide,
    show Finset.Iio (2 : Fin 3) = {0, 1} by decide, norm_sub_rev]
  --> ⊢ ‖x 0 - x 1‖⁻¹ + (‖x 0 - x 2‖⁻¹ + ‖x 1 - x 2‖⁻¹) = ‖x 0 - x 1‖⁻¹ + ‖x 1 - x 2‖⁻¹ + ‖x 0 - x 2‖⁻¹
  ring

theorem ShapeIneq.pos {κ} (S : ShapeIneq κ) : PosIneq 3 κ := fun ψ h => by
  --> ⊢ Ineq κ (fun x => ofReal (pairSum (fun r => 1 / r) x)) (fun i h => Pi.single i h) ψ
  have := (jacobi_ineq κ _).2 (add_centre measurable_V6 (fun χ hχ => ?_) _ (h.comp jacobi.symm))
  --> this : Ineq κ (fun x => ofReal (pairSum (fun r => 1 / r) x)) (fun i h => Pi.single i h) fun x => ψ (jacobi.symm (jacobi x))
  · simpa using this
  --> χ : Space × Space → ℝ;  hχ : Test χ  ⊢ Ineq κ V6 A6 χ
  obtain ⟨f, hf⟩ : ∃ f : 𝓢(H6, ℂ), ∀ x, f x = χ x.ofLp := (hχ.comp (WithLp.prodContinuousLinearEquiv 2 ℝ _ _)).schwartz
  have := (𝓕 f).continuous.measurable
  --> this : Measurable ⇑(𝓕 f)
  exact (six κ f fun y => hf _).1 (mom_of_shape S (by fun_prop))

theorem PosIneq.shape {κ} (P : PosIneq 3 κ) : ShapeIneq κ :=
  shape_of_mom (mom_of_ineq fun _ => drop_centre measurable_V6 (fun i h => by fin_cases i <;> simp [A6, ca, cb])
    (fun i => by unfold A6; fun_prop) (fun i => by fin_cases i <;> simp) fun ψ h => (jacobi_ineq κ ψ).1 (P _ (h.comp jacobi)))

end Collapse
end

/-! ## Bounded holomorphic extensions, and the error of a quadrature rule -/
noncomputable section
namespace Collapse
open Set Filter Topology Real

/-- On `I`, `f` agrees with a function that is holomorphic and at most `M` on `Ω`. -/
def Ext (Ω : Set ℂ) (I : Set ℝ) (f : ℝ → ℝ) (M : ℝ) : Prop :=
  ∃ F : ℂ → ℂ, (∀ z ∈ Ω, DifferentiableAt ℂ F z ∧ ‖F z‖ ≤ M) ∧ ∀ x ∈ I, F x = f x

namespace Ext
variable {Ω : Set ℂ} {I : Set ℝ} {f g : ℝ → ℝ} {M N : ℝ}

lemma mono (h : Ext Ω I f M) (e : ∀ x ∈ I, f x = g x) (b : M ≤ N) : Ext Ω I g N :=
  let ⟨F, h1, h2⟩ := h
  ⟨F, fun z hz => ⟨(h1 z hz).1, (h1 z hz).2.trans b⟩, fun x hx => by rw [h2 x hx, e x hx]⟩
lemma const (c : ℝ) : Ext Ω I (fun _ => c) |c| := ⟨fun _ => c, by simp, by simp⟩
lemma add (h : Ext Ω I f M) (k : Ext Ω I g N) : Ext Ω I (fun x => f x + g x) (M + N) :=
  let ⟨F, h1, h2⟩ := h; let ⟨G, k1, k2⟩ := k
  ⟨F + G, fun z hz => ⟨(h1 z hz).1.add (k1 z hz).1, norm_add_le_of_le (h1 z hz).2 (k1 z hz).2⟩,
    fun x hx => by simp [h2 x hx, k2 x hx]⟩
lemma mul (h : Ext Ω I f M) (k : Ext Ω I g N) : Ext Ω I (fun x => f x * g x) (M * N) :=
  let ⟨F, h1, h2⟩ := h; let ⟨G, k1, k2⟩ := k
  ⟨F * G, fun z hz => ⟨(h1 z hz).1.mul (k1 z hz).1, norm_mul_le_of_le (h1 z hz).2 (k1 z hz).2⟩,
    fun x hx => by simp [h2 x hx, k2 x hx]⟩
lemma smul (h : Ext Ω I f M) (c : ℝ) : Ext Ω I (fun x => c * f x) (|c| * M) := (const c).mul h
lemma sub (h : Ext Ω I f M) (k : Ext Ω I g N) : Ext Ω I (fun x => f x - g x) (M + N) :=
  (h.add (k.smul (-1))).mono (fun _ _ => by ring) (by simp)
lemma bound (h : Ext Ω I f M) {x : ℝ} (h1 : x ∈ I) (h2 : (x : ℂ) ∈ Ω) : |f x| ≤ M := by
  obtain ⟨F, a, b⟩ := h
  --> F : ℂ → ℂ;  a : ∀ z ∈ Ω, DifferentiableAt ℂ F z ∧ ‖F z‖ ≤ M;  b : ∀ x ∈ I, F ↑x = ↑(f x)
  simpa [b x h1] using (a x h2).2

lemma integrable {a b : ℝ} (h : Ext Ω (Ioo a b) f M) (hab : a ≤ b) (h2 : ∀ x ∈ Icc a b, (x : ℂ) ∈ Ω) :
    IntervalIntegrable f volume a b := by
  obtain ⟨F, h1, e⟩ := h
  --> F : ℂ → ℂ;  h1 : ∀ z ∈ Ω, DifferentiableAt ℂ F z ∧ ‖F z‖ ≤ M;  e : ∀ x ∈ Ioo a b, F ↑x = ↑(f x)
  have : ContinuousOn (fun x : ℝ => (F x).re) (Icc a b) := fun x hx => (Complex.continuous_re.continuousAt.comp
    ((h1 _ (h2 x hx)).1.continuousAt.comp Complex.continuous_ofReal.continuousAt)).continuousWithinAt
  rw [intervalIntegrable_iff_integrableOn_Ioo_of_le hab]
  --> ⊢ IntegrableOn f (Ioo a b) volume
  exact (this.integrableOn_Icc.mono_set Ioo_subset_Icc_self).congr_fun (fun x hx => by simp [e x hx]) measurableSet_Ioo

end Ext

/-- A rule for `[-1, 1]`, and the number of powers on which its error is computed. -/
structure Rule where
  n : ℕ
  x : ℕ → ℝ
  w : ℕ → ℝ
  K : ℕ

def Rule.Ok (R : Rule) : Prop := ∀ i < R.n, |R.x i| < 1 ∧ 0 < R.w i
def Rule.sum (R : Rule) (f : ℝ → ℝ) : ℝ := ∑ i ∈ Finset.range R.n, R.w i * f (R.x i)
def Rule.err (R : Rule) (q : ℝ) : ℝ :=
  ∑ k ∈ Finset.range R.K, |(1 + (-1) ^ k) / (k + 1) - R.sum (· ^ k)| * q ^ k + (2 + R.sum fun _ => 1) * (q ^ R.K / (1 - q))

lemma Rule.disc {R : Rule} (hR : R.Ok) {Ω f M} (h : Ext Ω (Ioo (-1) 1) f M) {q : ℝ} (h0 : 0 < q) (h1 : q < 1)
    (hΩ : ∀ z : ℂ, ‖z‖ ≤ q⁻¹ → z ∈ Ω) : |(∫ x in -1..1, f x) - R.sum f| ≤ M * R.err q := by
  have q1 : 1 < q⁻¹ := one_lt_inv_iff₀.2 ⟨h0, h1⟩
  have fi := h.integrable (by norm_num) fun x hx => hΩ _ (by simpa using (abs_le.2 hx).trans q1.le)
  --> fi : IntervalIntegrable f volume (-1) 1
  obtain ⟨F, hF, e⟩ := h
  --> F : ℂ → ℂ;  hF : ∀ z ∈ Ω, DifferentiableAt ℂ F z ∧ ‖F z‖ ≤ M;  e : ∀ x ∈ Ioo (-1) 1, F ↑x = ↑(f x)
  have d : DifferentiableOn ℂ F (Metric.closedBall 0 q⁻¹) := fun z hz => (hF z (hΩ z (by simpa using hz))).1.differentiableWithinAt
  let a (k : ℕ) := ((k.factorial : ℂ)⁻¹ * iteratedDeriv k F 0).re
  have ba (k) : |a k| ≤ M * q ^ k := by
    have := Complex.norm_iteratedDeriv_le_of_forall_mem_sphere_norm_le k (inv_pos.2 h0) (d.diffContOnCl_ball le_rfl)
      fun z hz => (hF z (hΩ z (mem_sphere_zero_iff_norm.1 hz).le)).2
    --> this : ‖iteratedDeriv k F 0‖ ≤ ↑k.factorial * M / q⁻¹ ^ k
    refine (Complex.abs_re_le_norm _).trans ?_
    --> ⊢ ‖(↑k.factorial)⁻¹ * iteratedDeriv k F 0‖ ≤ M * q ^ k
    rw [norm_mul, norm_inv, Complex.norm_natCast, inv_mul_le_iff₀ (by positivity)]
    --> ⊢ ‖iteratedDeriv k F 0‖ ≤ ↑k.factorial * (M * q ^ k)
    simpa [mul_assoc] using this
  let P (x : ℝ) := ∑ k ∈ Finset.range R.K, a k * x ^ k
  have rem {x : ℝ} (hx : |x| < 1) : |f x - P x| ≤ M * q ^ R.K / (1 - q) := by
    have s := Complex.hasSum_re (Complex.hasSum_taylorSeries_on_ball (d.mono Metric.ball_subset_closedBall) (z := x)
      (by simpa using hx.trans q1))
    --> s : HasSum (fun x_1 => ((↑x_1.factorial)⁻¹ • (↑x - 0) ^ x_1 • iteratedDeriv x_1 F 0).re) (F ↑x).re
    simp only [e x (abs_lt.1 hx), Complex.ofReal_re, sub_zero, smul_eq_mul, mul_left_comm _ ((x : ℂ) ^ _)] at s
    --> s : HasSum (fun x_1 => (↑x ^ x_1 * ((↑x_1.factorial)⁻¹ * iteratedDeriv x_1 F 0)).re) (f x)
    simp only [← Complex.ofReal_pow, Complex.re_ofReal_mul, mul_comm (x ^ _)] at s
    --> s : HasSum (fun x_1 => ((↑x_1.factorial)⁻¹ * iteratedDeriv x_1 F 0).re * x ^ x_1) (f x)
    rw [abs_sub_comm]
    --> ⊢ |P x - f x| ≤ M * q ^ R.K / (1 - q)
    refine norm_sub_le_of_geometric_bound_of_hasSum h1 (fun k => ?_) s R.K
    --> k : ℕ  ⊢ ‖((↑k.factorial)⁻¹ * iteratedDeriv k F 0).re * x ^ k‖ ≤ M * q ^ k
    rw [norm_mul, norm_pow]
    --> ⊢ ‖((↑k.factorial)⁻¹ * iteratedDeriv k F 0).re‖ * ‖x‖ ^ k ≤ M * q ^ k
    exact (mul_le_of_le_one_right (norm_nonneg _) (pow_le_one₀ (norm_nonneg _) hx.le)).trans (ba k)
  have i1 : |∫ x in -1..1, f x - P x| ≤ M * q ^ R.K / (1 - q) * |1 - -1| :=
    intervalIntegral.norm_integral_le_of_norm_le_const_ae (E := ℝ) ((Measure.ae_ne volume 1).mono fun x h1 hx => rem (by
      --> x : ℝ;  h1 : x ≠ 1;  hx : x ∈ uIoc (-1) 1  ⊢ |x| < 1
      rw [uIoc_of_le (by norm_num)] at hx; /-> hx : x ∈ Ioc (-1) 1 -/ exact abs_lt.2 ⟨hx.1, hx.2.lt_of_ne h1⟩))
  rw [intervalIntegral.integral_sub fi (Continuous.intervalIntegrable (by fun_prop) _ _), show |(1 : ℝ) - -1| = 2 by norm_num] at i1
  --> i1 : |(∫ (x : ℝ) in -1..1, f x) - ∫ (x : ℝ) in -1..1, P x| ≤ M * q ^ R.K / (1 - q) * 2
  have i2 : |R.sum f - R.sum P| ≤ (R.sum fun _ => 1) * (M * q ^ R.K / (1 - q)) := by
    simp only [Rule.sum, ← Finset.sum_sub_distrib, ← mul_sub, Finset.sum_mul, mul_one]
    --> ⊢ |∑ x ∈ Finset.range R.n, R.w x * (f (R.x x) - P (R.x x))| ≤ ∑ i ∈ Finset.range R.n, R.w i * (M * q ^ R.K / (1 - q))
    exact norm_sum_le_of_le (E := ℝ) _ fun i hi =>
      let h := hR i (Finset.mem_range.1 hi); norm_mul_le_of_le (abs_of_pos h.2).le (rem h.1)
  --> i2 : |R.sum f - R.sum P| ≤ (R.sum fun x => 1) * (M * q ^ R.K / (1 - q))
  have i3 : |(∫ x in -1..1, P x) - R.sum P| ≤ M * ∑ k ∈ Finset.range R.K, |(1 + (-1) ^ k) / (k + 1) - R.sum (· ^ k)| * q ^ k := by
    have : R.sum P = ∑ k ∈ Finset.range R.K, a k * R.sum (· ^ k) := by
      simp only [Rule.sum, P, Finset.mul_sum, mul_left_comm (a _)]; /-> ⊢ ∑ x ∈ Finset.range R.n, ∑ i ∈ Finset.range R.K, R.w x * (a i * R.x x ^ i) = ∑ x ∈ Finset.range R.K, ∑ x_1 ∈ Finset.range R.n, R.w x_1 * (a x * R.x x_1 ^ x) -/ exact Finset.sum_comm
    rw [this, intervalIntegral.integral_finsetSum fun k _ => Continuous.intervalIntegrable (by fun_prop) _ _,
      ← Finset.sum_sub_distrib, Finset.mul_sum]
    --> ⊢ |∑ x ∈ Finset.range R.K, ((∫ (x_1 : ℝ) in -1..1, a x * x_1 ^ x) - a x * R.sum fun x_1 => x_1 ^ x)| ≤ ∑ i ∈ Finset.range R.K, M * (|(1 + (-1) ^ i) / (↑i + 1) - R.sum fun x => x ^ i| * q ^ i)
    refine norm_sum_le_of_le (E := ℝ) _ fun k _ => ?_
    --> k : ℕ;  x✝ : k ∈ Finset.range R.K
    --> ⊢ ‖(∫ (x : ℝ) in -1..1, a k * x ^ k) - a k * R.sum fun x => x ^ k‖ ≤ M * (|(1 + (-1) ^ k) / (↑k + 1) - R.sum fun x => x ^ k| * q ^ k)
    rw [intervalIntegral.integral_const_mul, integral_pow, ← mul_sub, mul_comm |_|, ← mul_assoc]
    --> ⊢ ‖a k * ((1 ^ (k + 1) - (-1) ^ (k + 1)) / (↑k + 1) - R.sum fun x => x ^ k)‖ ≤ M * q ^ k * …
    exact norm_mul_le_of_le (ba k) (by simp [pow_succ])
  rw [Rule.err]; rw [mul_div_assoc] at i1 i2; rw [abs_le] at i1 i2 i3 ⊢
  --> i1 : -(M * (q ^ R.K / (1 - q)) * 2) ≤ … ∧ (∫ (x : ℝ) in -1..1, f x) - ∫ (x : ℝ) in -1..1, P x ≤ M * (q ^ R.K / (1 - q)) * 2
  --> i2 : -((R.sum fun x => 1) * (M * (q ^ R.K / (1 - q)))) ≤ R.sum f - R.sum P ∧ R.sum f - R.sum P ≤ (R.sum fun x => 1) * (M * (q ^ R.K / (1 - q)))
  --> i3 : -(M * …) ≤ (∫ (x : ℝ) in -1..1, P x) - R.sum P ∧ (∫ (x : ℝ) in -1..1, P x) - R.sum P ≤ M * ∑ k ∈ Finset.range R.K, |(1 + (-1) ^ k) / (↑k + 1) - R.sum fun x => x ^ k| * q ^ k
  --> ⊢ -(M * (∑ k ∈ Finset.range R.K, |(1 + (-1) ^ k) / (↑k + 1) - R.sum fun x => x ^ k| * q ^ k + (2 + R.sum fun x => 1) * (q ^ R.K / (1 - q)))) ≤ (∫ (x : ℝ) in -1..1, f x) - R.sum f ∧ (∫ (x : ℝ) in -1..1, f x) - R.sum f ≤ M * (∑ k ∈ Finset.range R.K, |(1 + (-1) ^ k) / (↑k + 1) - R.sum fun x => x ^ k| * q ^ k + (2 + R.sum fun x => 1) * (q ^ R.K / (1 - q)))
  constructor <;> linarith [i1.1, i1.2, i2.1, i2.2, i3.1, i3.2]

/-- A part of the right half plane. -/
def lens (d : ℝ) : Set ℂ := {z | d ≤ z.re ∧ d ≤ z⁻¹.re}

lemma lens_norm {d z} (hd : 0 < d) (h : z ∈ lens d) : d ≤ ‖z‖ ∧ ‖z‖ ≤ d⁻¹ := by
  have a := h.1.trans (Complex.re_le_norm _); have b := h.2.trans (Complex.re_le_norm _)
  --> a : d ≤ ‖z‖;  b : d ≤ ‖z⁻¹‖
  rw [norm_inv] at b
  --> b : d ≤ ‖z‖⁻¹
  exact ⟨a, le_inv_of_le_inv₀ hd b⟩

lemma cayley {r : ℝ} {w : ℂ} (hw : ‖w‖ ≤ r) (hr : r < 1) : 1 - r ≤ ‖1 - w‖ ∧ (1 - r) / (1 + r) ≤ ((1 + w) / (1 - w)).re := by
  have a : 1 - r ≤ ‖1 - w‖ := by linarith [norm_sub_norm_le 1 w, norm_one (α := ℂ)]
  have b : ‖1 - w‖ ≤ 1 + ‖w‖ := by simpa using norm_sub_le 1 w
  have n := norm_nonneg w
  --> n : 0 ≤ ‖w‖
  have : 0 < ‖1 - w‖ := by linarith
  refine ⟨a, ?_⟩
  --> ⊢ (1 - r) / (1 + r) ≤ ((1 + w) / (1 - w)).re
  calc _ ≤ (1 - ‖w‖) / (1 + ‖w‖) := by gcongr; /-> ⊢ 0 ≤ 1 - ‖w‖ -/ linarith
    _ = (1 - ‖w‖ ^ 2) / (1 + ‖w‖) ^ 2 := by field_simp; /-> ⊢ (1 - ‖w‖) * (1 + ‖w‖) = 1 - ‖w‖ ^ 2 -/ ring
    _ ≤ (1 - ‖w‖ ^ 2) / ‖1 - w‖ ^ 2 := by gcongr; /-> ⊢ 0 ≤ 1 - ‖w‖ ^ 2 -/ nlinarith
    _ = _ := by rw [Complex.div_re, ← add_div, Complex.sq_norm, Complex.sq_norm]; congr 1; simp [Complex.normSq_apply]; /-> ⊢ 1 - (w.re * w.re + w.im * w.im) = (1 + w.re) * (1 - w.re) + -(w.im * w.im) -/ ring

def mob (m t x : ℝ) : ℝ := m * ((1 + t * x) / (1 - t * x))
def mob' (m t x : ℝ) : ℝ := 2 * m * t / (1 - t * x) ^ 2
def mid (a b : ℝ) : ℝ := √a * √b
def skew (a b : ℝ) : ℝ := (√b - √a) / (√b + √a)

lemma mob_spec {a b : ℝ} (ha : 0 < a) (hab : a < b) : 0 < mid a b ∧ 0 < skew a b ∧ skew a b < 1 ∧
    mob (mid a b) (skew a b) (-1) = a ∧ mob (mid a b) (skew a b) 1 = b := by
  have h1 := sqrt_pos.2 ha; have h2 := sqrt_lt_sqrt ha.le hab; have h3 := h1.trans h2
  --> h1 : 0 < √a;  h2 : √a < √b;  h3 : 0 < √b
  refine ⟨mul_pos h1 h3, div_pos (by linarith) (by linarith), (div_lt_one (by linarith)).2 (by linarith), ?_⟩
  --> ⊢ mob (mid a b) (skew a b) (-1) = a ∧ mob (mid a b) (skew a b) 1 = b
  have e1 : 1 + skew a b = 2 * √b / (√b + √a) := by unfold skew; field_simp; /-> ⊢ √b + √a + (√b - √a) = √b * 2 -/ ring
  have e2 : 1 - skew a b = 2 * √a / (√b + √a) := by unfold skew; field_simp; /-> ⊢ √b + √a - (√b - √a) = √a * 2 -/ ring
  simp only [mob, mid, mul_neg, mul_one, ← sub_eq_add_neg, sub_neg_eq_add, e1, e2]
  --> ⊢ √a * √b * (2 * √a / (√b + √a) / (2 * √b / (√b + √a))) = a ∧ √a * √b * (2 * √b / (√b + √a) / (2 * √a / (√b + √a))) = b
  constructor <;> field_simp <;> exact sq_sqrt (by linarith)

lemma mob_mem {a b x : ℝ} (ha : 0 < a) (hab : a < b) (hx : x ∈ Ioo (-1) 1) : mob (mid a b) (skew a b) x ∈ Ioo a b := by
  obtain ⟨hm, t0, t1, e1, e2⟩ := mob_spec ha hab
  --> hm : 0 < mid a b;  t0 : 0 < skew a b;  t1 : skew a b < 1;  e1 : mob (mid a b) (skew a b) (-1) = a
  --> e2 : mob (mid a b) (skew a b) 1 = b
  obtain ⟨_, _⟩ := hx
  --> left✝ : -1 < x;  right✝ : x < 1
  refine ⟨e1.symm.trans_lt ?_, lt_of_lt_of_eq ?_ e2⟩ <;>
    refine mul_lt_mul_of_pos_left ((div_lt_div_iff₀ ?_ ?_).2 ?_) hm <;> nlinarith

/-- The rule, moved to `[a, b]` by the Möbius map from a disc to the right half plane. -/
def Rule.on (R : Rule) (a b : ℝ) (f : ℝ → ℝ) : ℝ :=
  R.sum fun x => mob' (mid a b) (skew a b) x * f (mob (mid a b) (skew a b) x)
def Rule.errOn (R : Rule) (a b r : ℝ) : ℝ := 2 * mid a b / (1 - r) ^ 2 * R.err (skew a b / r)
def depth (a b r : ℝ) : ℝ := min (mid a b) (1 / mid a b) * ((1 - r) / (1 + r))
def Panel (R : Rule) (a b r : ℝ) : Prop := R.Ok ∧ 0 < a ∧ a < b ∧ skew a b < r ∧ r < 1

lemma Panel.depth {R a b r} (P : Panel R a b r) : 0 < depth a b r ∧ depth a b r ≤ 1 := by
  obtain ⟨_, ha, hab, r0, r1⟩ := P
  --> left✝ : R.Ok;  ha : 0 < a;  hab : a < b;  r0 : skew a b < r;  r1 : r < 1
  obtain ⟨hm, t0, _⟩ := mob_spec ha hab
  --> hm : 0 < mid a b;  t0 : 0 < skew a b
  --> right✝ : skew a b < 1 ∧ mob (mid a b) (skew a b) (-1) = a ∧ mob (mid a b) (skew a b) 1 = b
  have : 0 < (1 - r) / (1 + r) := div_pos (by linarith) (by linarith)
  refine ⟨mul_pos (by positivity) this, mul_le_one₀ ?_ this.le ((div_le_one (by linarith)).2 (by linarith))⟩
  --> ⊢ min (mid a b) (1 / mid a b) ≤ 1
  rw [min_le_iff, div_le_one hm]; /-> ⊢ mid a b ≤ 1 ∨ 1 ≤ mid a b -/ exact le_total _ _

lemma Panel.error {R a b r f M} (P : Panel R a b r) (h : Ext (lens (Collapse.depth a b r)) (Ioo a b) f M) :
    |(∫ x in a..b, f x) - R.on a b f| ≤ M * R.errOn a b r := by
  obtain ⟨hR, ha, hab, r0, r1⟩ := P
  --> hR : R.Ok;  ha : 0 < a;  hab : a < b;  r0 : skew a b < r;  r1 : r < 1
  obtain ⟨hm, t0, t1, e1, e2⟩ := mob_spec ha hab
  --> hm : 0 < mid a b;  t0 : 0 < skew a b;  t1 : skew a b < 1;  e1 : mob (mid a b) (skew a b) (-1) = a
  --> e2 : mob (mid a b) (skew a b) 1 = b
  have mem := fun x => mob_mem (x := x) ha hab
  --> mem : ∀ x ∈ Ioo (-1) 1, mob (mid a b) (skew a b) x ∈ Ioo a b
  obtain ⟨F, hF, e⟩ := h
  --> F : ℂ → ℂ;  hF : ∀ z ∈ lens (Collapse.depth a b r), DifferentiableAt ℂ F z ∧ ‖F z‖ ≤ M
  --> e : ∀ x ∈ Ioo a b, F ↑x = ↑(f x)
  unfold Rule.on Rule.errOn; unfold Collapse.depth at hF
  --> hF : ∀ z ∈ lens (min (mid a b) (1 / mid a b) * ((1 - r) / (1 + r))), DifferentiableAt ℂ F z ∧ ‖F z‖ ≤ M
  --> ⊢ |(∫ (x : ℝ) in a..b, f x) - R.sum fun x => mob' (mid a b) (skew a b) x * f (mob (mid a b) (skew a b) x)| ≤ M * (2 * mid a b / (1 - r) ^ 2 * R.err (skew a b / r))
  generalize mid a b = m at *; generalize skew a b = t at *
  --> m : ℝ;  hm : 0 < m
  --> hF : ∀ z ∈ lens (min m (1 / m) * ((1 - r) / (1 + r))), DifferentiableAt ℂ F z ∧ ‖F z‖ ≤ M;  t : ℝ
  --> r0 : t < r;  t0 : 0 < t;  t1 : t < 1;  e1 : mob m t (-1) = a;  e2 : mob m t 1 = b
  --> mem : ∀ x ∈ Ioo (-1) 1, mob m t x ∈ Ioo a b
  --> ⊢ |(∫ (x : ℝ) in a..b, f x) - R.sum fun x => mob' m t x * f (mob m t x)| ≤ M * (2 * m / (1 - r) ^ 2 * R.err (t / r))
  have D (x) (hx : x ≤ 1) : HasDerivAt (mob m t) (mob' m t x) x := by
    have : 0 < 1 - t * x := by nlinarith
    have l := (hasDerivAt_id' x).const_mul t
    --> l : HasDerivAt (fun y => t * y) (t * 1) x
    exact (((l.const_add 1).fun_div (l.const_sub 1) this.ne').const_mul m).congr_deriv (by unfold mob'; field_simp; /-> ⊢ 1 - t * x - -(1 + t * x) = 2 -/ ring)
  have s := intervalIntegral.integral_comp_mul_deriv_of_deriv_nonneg (a := -1) (b := 1) (g := f)
    (fun x hx => (D x (by simpa using hx.2)).continuousAt.continuousWithinAt) (fun x hx => D x (by simpa using hx.2.le))
    fun x _ => by unfold mob'; /-> x : ℝ;  x✝ : x ∈ Ioo (min (-1) 1) (max (-1) 1)  ⊢ 0 ≤ 2 * m * t / (1 - t * x) ^ 2 -/ positivity
  --> s : ∫ (x : ℝ) in -1..1, (f ∘ mob m t) x * mob' m t x = ∫ (u : ℝ) in mob m t (-1)..mob m t 1, f u
  rw [e1, e2] at s
  --> s : ∫ (x : ℝ) in -1..1, (f ∘ mob m t) x * mob' m t x = ∫ (u : ℝ) in a..b, f u
  simp only [← s, Function.comp, mul_comm (f _), ← mul_assoc M]
  --> ⊢ |(∫ (x : ℝ) in -1..1, mob' m t x * f (mob m t x)) - …| ≤ M * (2 * m / (1 - r) ^ 2) * R.err (t / r)
  refine Rule.disc hR (Ω := {z | ‖t * z‖ ≤ r}) ⟨fun z => F (m * ((1 + t * z) / (1 - t * z))) * (2 * m * t / (1 - t * z) ^ 2),
    fun z (hz : _ ≤ r) => ?_, fun x hx => ?_⟩ (div_pos t0 (t0.trans r0)) ((div_lt_one (t0.trans r0)).2 r0) fun z hz => ?_
  --> z : ℂ;  hz : ‖↑t * z‖ ≤ r
  --> ⊢ DifferentiableAt ℂ (fun z => F (↑m * ((1 + ↑t * z) / (1 - ↑t * z))) * (2 * ↑m * ↑t / (1 - ↑t * z) ^ 2)) z ∧ ‖(fun z => F (↑m * ((1 + ↑t * z) / (1 - ↑t * z))) * (2 * ↑m * ↑t / (1 - ↑t * z) ^ 2)) z‖ ≤ M * (2 * m / (1 - r) ^ 2)
  · obtain ⟨c1, c2⟩ := cayley hz r1
    --> c1 : 1 - r ≤ ‖1 - ↑t * z‖;  c2 : (1 - r) / (1 + r) ≤ ((1 + ↑t * z) / (1 - ↑t * z)).re
    have c3 := (cayley (w := -(t * z)) (by rwa [norm_neg]) r1).2
    --> c3 : (1 - r) / (1 + r) ≤ ((1 + -(↑t * z)) / (1 - -(↑t * z))).re
    rw [← sub_eq_add_neg, sub_neg_eq_add] at c3
    --> c3 : (1 - r) / (1 + r) ≤ ((1 - ↑t * z) / (1 + ↑t * z)).re
    have nz : 1 - t * z ≠ 0 := norm_pos_iff.1 (by linarith)
    have p : 0 ≤ (1 - r) / (1 + r) := div_nonneg (by linarith) (by linarith)
    obtain ⟨f1, f2⟩ := hF (m * ((1 + t * z) / (1 - t * z))) ⟨by rw [Complex.re_ofReal_mul]; gcongr; /-> ⊢ min m (1 / m) ≤ m -/ simp,
      by rw [mul_inv, ← Complex.ofReal_inv, Complex.re_ofReal_mul, inv_div]; gcongr; /-> ⊢ min m (1 / m) ≤ m⁻¹ -/ simp⟩
    --> f1 : DifferentiableAt ℂ F (↑m * ((1 + ↑t * z) / (1 - ↑t * z)))
    --> f2 : ‖F (↑m * ((1 + ↑t * z) / (1 - ↑t * z)))‖ ≤ M
    refine ⟨(f1.comp z (f := fun z : ℂ => m * ((1 + t * z) / (1 - t * z))) (by fun_prop (disch := assumption))).mul
      (by fun_prop (disch := simpa)), norm_mul_le_of_le f2 ?_⟩
    --> ⊢ ‖2 * ↑m * ↑t / (1 - ↑t * z) ^ 2‖ ≤ 2 * m / (1 - r) ^ 2
    have := sub_pos.2 r1
    --> this : 0 < 1 - r
    rw [norm_div, norm_pow]; gcongr
    --> ⊢ ‖2 * ↑m * ↑t‖ ≤ 2 * m
    simp [abs_of_pos, hm, t0, t1.le]
  --> x : ℝ;  hx : x ∈ Ioo (-1) 1
  --> ⊢ (fun z => F (↑m * ((1 + ↑t * z) / (1 - ↑t * z))) * (2 * ↑m * ↑t / (1 - ↑t * z) ^ 2)) ↑x = ↑(mob' m t x * f (mob m t x))
  · simpa [mob, mob', mul_comm _ (f _ : ℂ)] using congrArg (· * (mob' m t x : ℂ)) (e _ (mem x hx))
  --> z : ℂ;  hz : ‖z‖ ≤ (t / r)⁻¹  ⊢ z ∈ {z | ‖↑t * z‖ ≤ r}
  · rw [inv_div, le_div_iff₀' t0] at hz; /-> hz : t * ‖z‖ ≤ r -/ simpa [abs_of_pos t0] using hz

end Collapse
end

/-! ## Superpositions of point sources, and the powers `(1 + √Z / b) ^ (-s)` -/
noncomputable section
namespace Collapse
open Set Filter Topology Complex
open scoped Real ComplexConjugate

lemma stieltjes_deriv {ν : Measure ℝ} {μ : ℝ → ℂ} {q w : ℝ → ℝ} (mμ : Measurable μ) (mq : Measurable q) (n : ℕ)
    (hw : ∀ y, 1 ≤ w y) (hi : Integrable (fun y => ‖μ y‖ / w y ^ (n + 1)) ν) {Z : ℂ} {δ : ℝ} (hδ : 0 < δ)
    (hZ : ∀ y, δ * w y ≤ ‖Z + q y‖) :
    Integrable (fun y => μ y / (Z + q y) ^ (n + 1)) ν ∧
    ‖∫ y, μ y / (Z + q y) ^ (n + 1) ∂ν‖ ≤ (∫ y, ‖μ y‖ / w y ^ (n + 1) ∂ν) / δ ^ (n + 1) ∧
    Integrable (fun y => -((n + 1) * μ y / (Z + q y) ^ (n + 2))) ν ∧
    HasDerivAt (fun Z => ∫ y, μ y / (Z + q y) ^ (n + 1) ∂ν) (∫ y, -((n + 1) * μ y / (Z + q y) ^ (n + 2)) ∂ν) Z := by
  have b (y) : ‖μ y / (Z + q y) ^ (n + 1)‖ ≤ ‖μ y‖ / w y ^ (n + 1) / δ ^ (n + 1) := by
    have := hw y
    --> this : 1 ≤ w y
    rw [norm_div, norm_pow, div_div, ← mul_pow, mul_comm]; gcongr; /-> ⊢ δ * w y ≤ ‖Z + ↑(q y)‖ -/ exact hZ y
  have i := (hi.div_const _).mono' (Measurable.aestronglyMeasurable (by fun_prop)) (ae_of_all _ b)
  --> i : Integrable (fun a => μ a / (Z + ↑(q a)) ^ (n + 1)) ν
  have near (y) (x) (hx : x ∈ Metric.ball Z (δ / 2)) : δ / 2 * w y ≤ ‖x + q y‖ := by
    have := norm_sub_norm_le (Z + q y) (x + q y)
    --> this : ‖Z + ↑(q y)‖ - ‖x + ↑(q y)‖ ≤ ‖Z + ↑(q y) - (x + ↑(q y))‖
    rw [add_sub_add_right_eq_sub] at this
    --> this : ‖Z + ↑(q y)‖ - ‖x + ↑(q y)‖ ≤ ‖Z - x‖
    nlinarith [mem_ball_iff_norm'.1 hx, hZ y, hw y]
  refine ⟨i, (norm_integral_le_of_norm_le (hi.div_const _) (ae_of_all _ b)).trans_eq (integral_div _ _), ?_⟩
  --> ⊢ Integrable (fun y => -((↑n + 1) * μ y / (Z + ↑(q y)) ^ (n + 2))) ν ∧ HasDerivAt (fun Z => ∫ (y : ℝ), μ y / (Z + ↑(q y)) ^ (n + 1) ∂ν) (∫ (y : ℝ), -((↑n + 1) * μ y / (Z + ↑(q y)) ^ (n + 2)) ∂ν) Z
  refine hasDerivAt_integral_of_dominated_loc_of_deriv_le (F := fun Z y => μ y / (Z + q y) ^ (n + 1))
    (F' := fun Z y => -((n + 1) * μ y / (Z + q y) ^ (n + 2))) (Metric.ball_mem_nhds Z (half_pos hδ))
    (.of_forall fun _ => Measurable.aestronglyMeasurable (by fun_prop)) i (Measurable.aestronglyMeasurable (by fun_prop))
    (ae_of_all _ fun y x hx => ?_) (hi.const_mul (‖(n + 1 : ℂ)‖ / (δ / 2) ^ (n + 2))) (ae_of_all _ fun y x hx => ?_)
  --> y : ℝ;  x : ℂ;  hx : x ∈ Metric.ball Z (δ / 2)
  --> ⊢ ‖-((↑n + 1) * μ y / (x + ↑(q y)) ^ (n + 2))‖ ≤ ‖↑n + 1‖ / (δ / 2) ^ (n + 2) * (‖μ y‖ / w y ^ (n + 1))
  · have := hw y; have := near y x hx
    --> this✝ : 1 ≤ w y;  this : δ / 2 * w y ≤ ‖x + ↑(q y)‖
    rw [norm_neg, norm_div, norm_mul, norm_pow, div_mul_div_comm]; gcongr
    --> ⊢ (δ / 2) ^ (n + 2) * w y ^ (n + 1) ≤ ‖x + ↑(q y)‖ ^ (n + 2)
    calc _ ≤ (δ / 2) ^ (n + 2) * w y ^ (n + 2) := by gcongr; /-> ⊢ 1 ≤ 2 -/ omega
      _ ≤ _ := by rw [← mul_pow]; /-> ⊢ (δ / 2 * w y) ^ (n + 2) ≤ ‖x + ↑(q y)‖ ^ (n + 2) -/ gcongr
  --> y : ℝ;  x : ℂ;  hx : x ∈ Metric.ball Z (δ / 2)
  --> ⊢ HasDerivAt (fun x => μ y / (x + ↑(q y)) ^ (n + 1)) (-((↑n + 1) * μ y / (x + ↑(q y)) ^ (n + 2))) x
  · have := hw y
    --> this : 1 ≤ w y
    have nz : x + q y ≠ 0 := norm_pos_iff.1 (lt_of_lt_of_le (by positivity) (near y x hx))
    exact ((hasDerivAt_const x (μ y)).fun_div (((hasDerivAt_id' x).add_const _).fun_pow (n + 1)) (pow_ne_zero _ nz)).congr_deriv
      (by simp; generalize x + q y = v at *; field_simp; /-> v : ℂ;  nz : v ≠ 0  ⊢ -(μ y * v ^ n * v ^ (n + 2)) = -(μ y * (v ^ (n + 1)) ^ 2) -/ ring)

/-- `u` and `U` are superpositions of the point sources `2 a / (ξ + a²)²` and `1 / (ξ + a²)`. -/
def Sources (M : ℝ) (u U : ℝ → ℝ) : Prop := ∃ (ν : Measure ℝ) (μ : ℝ → ℂ) (a : ℝ → ℝ), SFinite ν ∧ Measurable μ ∧
  Measurable a ∧ (∀ y, 1 / 2 ≤ a y) ∧ Integrable (fun y => ‖μ y‖ / (a y ^ 2 + 3 / 4)) ν ∧
  2 * ∫ y, ‖μ y‖ / (a y ^ 2 + 3 / 4) ∂ν ≤ M ∧
  ∀ ξ : ℝ, 0 < ξ → ∫ y, μ y / (ξ + a y ^ 2) ∂ν = (U ξ : ℂ) ∧ ∫ y, (2 * a y * μ y / (ξ + a y ^ 2) ^ 2 : ℂ) ∂ν = (u ξ : ℂ)

/-- Cauchy's formula in the right half plane, through the Cayley transform. -/
lemma half_plane {f : ℂ → ℂ} (hd : ∀ S, 0 ≤ S.re → DifferentiableAt ℂ f S) (h0 : f 0 = 0)
    (hl : Tendsto f (Bornology.cobounded ℂ ⊓ 𝓟 {S | 0 ≤ S.re}) (𝓝 0)) :
    ∃ y : ℝ → ℝ, Measurable y ∧ ∀ S : ℂ, 0 < S.re →
      f S / S = ∫ θ : ℝ in Ioc 0 (2 * π), (f (y θ * I) * (1 + y θ ^ 2) / (2 * π) / (S ^ 2 + y θ ^ 2) : ℂ) := by
  let ζ (w : ℂ) := (1 + w) / (1 - w)
  have reζ (w) : (ζ w).re = (1 - ‖w‖ ^ 2) / normSq (1 - w) := by
    rw [div_re, ← add_div, Complex.sq_norm]; congr 1; simp [normSq_apply]; /-> ⊢ (1 + w.re) * (1 - w.re) + -(w.im * w.im) = 1 - (w.re * w.re + w.im * w.im) -/ ring
  have pos {w} (h : w ∈ Metric.closedBall (0 : ℂ) 1) : 0 ≤ (ζ w).re := by
    rw [reζ]; /-> ⊢ 0 ≤ (1 - ‖w‖ ^ 2) / normSq (1 - w) -/ exact div_nonneg (sub_nonneg.2 (pow_le_one₀ (norm_nonneg _) (by simpa using h))) (normSq_nonneg _)
  have d {w} (h : w ∈ Metric.closedBall (0 : ℂ) 1) (h1 : w ≠ 1) : DifferentiableAt ℂ (fun w => f (ζ w)) w :=
    (hd _ (pos h)).comp w (by have := sub_ne_zero.2 h1.symm; /-> w : ℂ;  h : w ∈ Metric.closedBall 0 1;  h1 : w ≠ 1;  this : 1 - w ≠ 0  ⊢ DifferentiableAt ℂ ζ w -/ fun_prop (disch := assumption))
  have F : DiffContOnCl ℂ (fun w => f (ζ w)) (Metric.ball 0 1) := by
    refine .mk_ball (fun w hw => (d (Metric.ball_subset_closedBall hw) (by rintro rfl; simp at hw)).differentiableWithinAt) fun w hw => ?_
    --> w : ℂ;  hw : w ∈ Metric.closedBall 0 1
    --> ⊢ ContinuousWithinAt (fun w => f (ζ w)) (Metric.closedBall 0 1) w
    rcases ne_or_eq w 1 with h1 | rfl
    --> h1 : w ≠ 1
    · exact (d hw h1).continuousAt.continuousWithinAt
    --> hw : 1 ∈ Metric.closedBall 0 1  ⊢ ContinuousWithinAt (fun w => f (ζ w)) (Metric.closedBall 0 1) 1
    rw [← continuousWithinAt_sdiff_self, ContinuousWithinAt, show f (ζ 1) = 0 by simp [ζ, h0]]
    --> ⊢ Tendsto (fun w => f (ζ w)) (𝓝[Metric.closedBall 0 1 \ {1}] 1) (𝓝 0)
    refine hl.comp (tendsto_inf.2 ⟨?_, tendsto_principal.2 (eventually_nhdsWithin_of_forall fun w hw => pos hw.1)⟩)
    --> ⊢ Tendsto ζ (𝓝[Metric.closedBall 0 1 \ {1}] 1) (Bornology.cobounded ℂ)
    rw [← tendsto_norm_atTop_iff_cobounded]
    --> ⊢ Tendsto (fun x => ‖ζ x‖) (𝓝[Metric.closedBall 0 1 \ {1}] 1) atTop
    simp only [ζ, norm_div, norm_sub_rev (1 : ℂ)]
    --> ⊢ Tendsto (fun x => ‖1 + x‖ / ‖x - 1‖) (𝓝[Metric.closedBall 0 1 \ {1}] 1) atTop
    exact (Tendsto.pos_mul_atTop (C := ‖(1 + 1 : ℂ)‖) (by norm_num) (tendsto_nhdsWithin_of_tendsto_nhds
      (Continuous.tendsto (f := fun w : ℂ => ‖1 + w‖) (by fun_prop) 1))
      (tendsto_norm_sub_self_nhdsNE (1 : ℂ)).inv_tendsto_nhdsGT_zero).mono_left (nhdsWithin_mono _ fun w hw => hw.2)
  refine ⟨fun θ => (ζ (circleMap 0 1 θ)).im, by fun_prop, fun S hS => ?_⟩
  --> S : ℂ;  hS : 0 < S.re
  --> ⊢ f S / S = ∫ (θ : ℝ) in Ioc 0 (2 * π), f (↑((fun θ => (ζ (circleMap 0 1 θ)).im) θ) * I) * (1 + ↑((fun θ => (ζ (circleMap 0 1 θ)).im) θ) ^ 2) / (2 * ↑π) / (S ^ 2 + ↑((fun θ => (ζ (circleMap 0 1 θ)).im) θ) ^ 2)
  have lt : ‖S - 1‖ < ‖S + 1‖ := by
    rw [← sq_lt_sq₀ (norm_nonneg _) (norm_nonneg _), Complex.sq_norm, Complex.sq_norm]; simp [normSq_apply]; /-> ⊢ (S.re - 1) * (S.re - 1) < (S.re + 1) * (S.re + 1) -/ linarith
  have S1 : S + 1 ≠ 0 := norm_pos_iff.1 ((norm_nonneg _).trans_lt lt)
  obtain ⟨p, hp, rfl⟩ : ∃ p, ‖p‖ < 1 ∧ ζ p = S := ⟨(S - 1) / (S + 1), by rwa [norm_div, div_lt_one (norm_pos_iff.2 S1)],
    by simp only [ζ]; field_simp; /-> ⊢ S + 1 + (S - 1) = S * (S + 1 - (S - 1)) -/ ring⟩
  --> ⊢ f (ζ p) / ζ p = ∫ (θ : ℝ) in Ioc 0 (2 * π), … / (ζ p ^ 2 + …)
  have nz {w : ℂ} (h : ‖w‖ ≤ 1) : 1 - w * p ≠ 0 := sub_ne_zero.2 fun e => by
    --> w : ℂ;  h : ‖w‖ ≤ 1;  e : 1 = w * p  ⊢ False
    have := congrArg norm e; rw [norm_one, norm_mul] at this; /-> this : 1 = ‖w‖ * ‖p‖ -/ nlinarith [norm_nonneg p]
  have p1 : 1 - p ≠ 0 := by simpa using nz (w := 1) (by simp)
  have p2 : 1 + p ≠ 0 := by simpa using nz (w := -1) (by simp)
  have G : DiffContOnCl ℂ (fun w => (1 - p) ^ 2 / (1 - w * p)) (Metric.ball 0 1) := DifferentiableOn.diffContOnCl_ball
    (DifferentiableOn.div (by fun_prop) (by fun_prop) fun w hw => nz (by simpa using hw)) le_rfl
  have C := DiffContOnCl.circleAverage_smul_div (R := 1) (c := 0) (w := p) (by simpa using G.smul F) (by simpa using hp)
  --> C : Real.circleAverage (fun z => ((z - 0) / (z - p)) • ((1 - p) ^ 2 / (1 - z * p) * f (ζ z))) 0 1 = (1 - p) ^ 2 / (1 - p * p) * f (ζ p)
  rw [Real.circleAverage_def, intervalIntegral.integral_of_le (by positivity), ← integral_smul] at C
  --> C : ∫ (a : ℝ) in Ioc 0 (2 * π), (2 * π)⁻¹ • ((circleMap 0 1 a - 0) / (circleMap 0 1 a - p)) • ((1 - p) ^ 2 / (1 - circleMap 0 1 a * p) * f (ζ (circleMap 0 1 a))) ∂volume = (1 - p) ^ 2 / (1 - p * p) * f (ζ p)
  refine Eq.trans ?_ (C.symm.trans (integral_congr_ae (ae_of_all _ fun θ => ?_)))
  --> ⊢ f (ζ p) / ζ p = (1 - p) ^ 2 / (1 - p * p) * f (ζ p)
  · generalize f (ζ p) = v; rw [show 1 - p * p = (1 - p) * (1 + p) by ring]; simp only [ζ]; /-> v : ℂ  ⊢ v / ((1 + p) / (1 - p)) = (1 - p) ^ 2 / ((1 - p) * (1 + p)) * v -/ field_simp
  --> θ : ℝ
  --> ⊢ (fun a => (2 * π)⁻¹ • ((circleMap 0 1 a - 0) / (circleMap 0 1 a - p)) • ((1 - p) ^ 2 / (1 - circleMap 0 1 a * p) * f (ζ (circleMap 0 1 a)))) θ = (fun θ => …) θ
  have hw : ‖circleMap 0 1 θ‖ = 1 := by simp
  beta_reduce
  --> ⊢ (2 * π)⁻¹ • ((circleMap 0 1 θ - 0) / (circleMap 0 1 θ - p)) • ((1 - p) ^ 2 / (1 - circleMap 0 1 θ * p) * f (ζ (circleMap 0 1 θ))) = f (↑(ζ (circleMap 0 1 θ)).im * I) * (1 + ↑(ζ (circleMap 0 1 θ)).im ^ 2) / (2 * ↑π) / (ζ p ^ 2 + ↑(ζ (circleMap 0 1 θ)).im ^ 2)
  generalize circleMap 0 1 θ = w at hw
  --> w : ℂ;  hw : ‖w‖ = 1
  --> ⊢ (2 * π)⁻¹ • ((w - 0) / (w - p)) • ((1 - p) ^ 2 / (1 - w * p) * f (ζ w)) = f (↑(ζ w).im * I) * (1 + ↑(ζ w).im ^ 2) / (2 * ↑π) / (ζ p ^ 2 + ↑(ζ w).im ^ 2)
  have e : (ζ w).im * I = ζ w := Complex.ext (by simp [reζ, hw]) (by simp)
  rw [e, show ((ζ w).im : ℂ) ^ 2 = -ζ w ^ 2 by nth_rw 2 [← e]; /-> ⊢ ↑(ζ w).im ^ 2 = -(↑(ζ w).im * I) ^ 2 -/ simp [mul_pow]]
  --> ⊢ … = f (ζ w) * (1 + -ζ w ^ 2) / (2 * ↑π) / (ζ p ^ 2 + -ζ w ^ 2)
  rcases eq_or_ne 1 w with rfl | w1
  --> hw : ‖1‖ = 1;  e : ↑(ζ 1).im * I = ζ 1
  --> ⊢ (2 * π)⁻¹ • ((1 - 0) / (1 - p)) • ((1 - p) ^ 2 / (1 - 1 * p) * f (ζ 1)) = f (ζ 1) * (1 + -ζ 1 ^ 2) / (2 * ↑π) / (ζ p ^ 2 + -ζ 1 ^ 2)
  · simp [ζ, h0]
  --> w1 : 1 ≠ w
  have w1 := sub_ne_zero.2 w1; have w2 := nz hw.le
  --> w1 : 1 - w ≠ 0;  w2 : 1 - w * p ≠ 0
  have w3 : w - p ≠ 0 := sub_ne_zero.2 (by rintro rfl; linarith)
  rw [show ζ p ^ 2 + -ζ w ^ 2 = -4 * (w - p) * (1 - w * p) / ((1 - p) * (1 - w)) ^ 2 by simp only [ζ]; field_simp; /-> ⊢ (1 + p) ^ 2 * (1 - w) ^ 2 + -((1 - p) ^ 2 * (1 + w) ^ 2) = -(4 * (w - p) * (1 - p * w)) -/ ring]
  --> ⊢ … = f (ζ w) * (1 + -ζ w ^ 2) / (2 * ↑π) / (-4 * (w - p) * (1 - w * p) / ((1 - p) * (1 - w)) ^ 2)
  generalize f (ζ w) = v; generalize 1 - w * p = A at *
  --> v A : ℂ;  w2 : A ≠ 0
  --> ⊢ (2 * π)⁻¹ • ((w - 0) / (w - p)) • ((1 - p) ^ 2 / A * v) = v * (1 + -ζ w ^ 2) / (2 * ↑π) / (-4 * (w - p) * A / ((1 - p) * (1 - w)) ^ 2)
  simp only [ζ, real_smul, smul_eq_mul]; push_cast; field_simp; /-> ⊢ (w - 0) * v * 4 = -(v * ((1 - w) ^ 2 + -(1 + w) ^ 2)) -/ ring

def logY (b : ℝ) (Z : ℂ) : ℂ := log (1 + exp (log Z / 2) / b)
def power (b s : ℝ) (Z : ℂ) : ℂ := exp (-s * logY b Z)
def slope (b : ℝ) (Z : ℂ) : ℂ := (2 * exp (log Z / 2) * (b + exp (log Z / 2)))⁻¹
def tailU (a b s ξ : ℝ) : ℝ := -(power b s (a + √ξ * I)).im / √ξ
def tailu (a b s ξ : ℝ) : ℝ := s * (-(slope b (a + √ξ * I) * power b s (a + √ξ * I)).im / √ξ)

lemma root_spec {Z : ℂ} (h : 0 < Z.re) : exp (log Z / 2) ^ 2 = Z ∧ 0 < (exp (log Z / 2)).re := by
  refine ⟨by rw [sq, ← exp_add, add_halves, exp_log (ne_zero_of_re_pos h)], ?_⟩
  --> ⊢ 0 < (cexp (log Z / 2)).re
  have := abs_lt.1 (abs_arg_lt_pi_div_two_iff.2 (.inl h))
  --> this : -(π / 2) < Z.arg ∧ Z.arg < π / 2
  rw [exp_re]
  --> ⊢ 0 < rexp (log Z / 2).re * Real.cos (log Z / 2).im
  exact mul_pos (Real.exp_pos _) (Real.cos_pos_of_mem_Ioo (by simp only [div_ofNat_im, log_im]; /-> ⊢ Z.arg / 2 ∈ Ioo (-(π / 2)) (π / 2) -/ constructor <;> linarith [this.1, this.2]))

lemma tail_sources {a b s : ℝ} (ha : 1 / 2 ≤ a) (hb : 0 < b) (hs : 1 < s) : Sources (2 * b) (tailu a b s) (tailU a b s) := by
  let f (S : ℂ) := S * exp (-s * log (1 + S / b))
  have b0 : (b : ℂ) ≠ 0 := by exact_mod_cast hb.ne'
  have re1 {S : ℂ} (h : 0 ≤ S.re) : 1 ≤ (1 + S / b).re := by simp; /-> ⊢ 0 ≤ S.re / b -/ positivity
  have sl {S : ℂ} (h : 0 ≤ S.re) : 1 + S / b ∈ slitPlane := .inl (one_pos.trans_le (re1 h))
  have big {S : ℂ} (h : 0 ≤ S.re) : ‖S‖ ≤ b * ‖1 + S / b‖ := by
    rw [← Complex.norm_of_nonneg hb.le, ← norm_mul, Complex.norm_of_nonneg hb.le, mul_add, mul_div_cancel₀ _ b0,
      ← sq_le_sq₀ (norm_nonneg _) (norm_nonneg _), Complex.sq_norm, Complex.sq_norm]
    --> ⊢ normSq S ≤ normSq (↑b * 1 + S)
    simp [normSq_apply]; /-> ⊢ S.re * S.re ≤ (b + S.re) * (b + S.re) -/ nlinarith
  have bf {S : ℂ} (h : 0 ≤ S.re) : ‖f S‖ ≤ b * ‖1 + S / b‖ ^ (-(s - 1)) := by
    have p := one_pos.trans_le ((re1 h).trans (re_le_norm _))
    --> p : 0 < ‖1 + S / ↑b‖
    rw [neg_sub, sub_eq_add_neg, Real.rpow_add p, Real.rpow_one, ← mul_assoc]
    --> ⊢ ‖f S‖ ≤ b * ‖1 + S / ↑b‖ * ‖1 + S / ↑b‖ ^ (-s)
    exact norm_mul_le_of_le (big h) (by simp [norm_exp, log_re, Real.rpow_def_of_pos p, mul_comm])
  obtain ⟨y, my, rep⟩ := half_plane (f := f) (fun S h => differentiableAt_id.mul
    (((DifferentiableAt.clog (f := fun S : ℂ => 1 + S / b) (by fun_prop) (sl h)).const_mul _).cexp)) (by simp [f]) (by
      --> ⊢ Tendsto f (Bornology.cobounded ℂ ⊓ 𝓟 {S | 0 ≤ S.re}) (𝓝 0)
      have ev : ∀ᶠ S in Bornology.cobounded ℂ ⊓ 𝓟 {S : ℂ | 0 ≤ S.re}, 0 ≤ S.re := eventually_inf_principal.2 (.of_forall fun _ => id)
      refine squeeze_zero_norm' (ev.mono fun S => bf) ?_
      --> ⊢ Tendsto (fun S => b * ‖1 + S / ↑b‖ ^ (-(s - 1))) (Bornology.cobounded ℂ ⊓ 𝓟 {S | 0 ≤ S.re}) (𝓝 0)
      rw [← mul_zero b]
      --> ⊢ Tendsto (fun S => b * ‖1 + S / ↑b‖ ^ (-(s - 1))) (Bornology.cobounded ℂ ⊓ 𝓟 {S | b * 0 ≤ S.re}) (𝓝 (b * 0))
      exact ((tendsto_rpow_neg_atTop (sub_pos.2 hs)).comp (tendsto_atTop_mono' _ (by
        --> ⊢ (fun x => ‖x‖ / b) ≤ᶠ[Bornology.cobounded ℂ ⊓ 𝓟 {S | b * 0 ≤ S.re}] fun S => ‖1 + S / ↑b‖
        simpa using! ev.mono fun S h => (div_le_iff₀' hb).2 (big h))
        ((tendsto_norm_cobounded_atTop.mono_left inf_le_left).atTop_div_const hb))).const_mul b)
  --> y : ℝ → ℝ;  my : Measurable y
  --> rep : ∀ (S : ℂ), 0 < S.re → f S / S = ∫ (θ : ℝ) in Ioc 0 (2 * π), f (↑(y θ) * I) * (1 + ↑(y θ) ^ 2) / (2 * ↑π) / (S ^ 2 + ↑(y θ) ^ 2)
  obtain ⟨μ, eμ⟩ : ∃ μ : ℝ → ℂ, ∀ θ, μ θ = f (y θ * I) * (1 + y θ ^ 2) / (2 * π) := ⟨_, fun _ => rfl⟩
  simp only [← eμ] at rep
  --> rep : ∀ (S : ℂ), 0 < S.re → f S / S = ∫ (θ : ℝ) in Ioc 0 (2 * π), μ θ / (S ^ 2 + ↑(y θ) ^ 2)
  have mμ : Measurable μ := by rw [funext eμ]; /-> ⊢ Measurable fun x => f (↑(y x) * I) * (1 + ↑(y x) ^ 2) / (2 * ↑π) -/ fun_prop
  have bμ (θ) : ‖μ θ‖ ≤ b / (2 * π) * (1 + y θ ^ 2) := by
    rw [eμ, mul_div_right_comm]
    --> ⊢ ‖f (↑(y θ) * I) / (2 * ↑π) * (1 + ↑(y θ) ^ 2)‖ ≤ b / (2 * π) * (1 + y θ ^ 2)
    refine norm_mul_le_of_le ?_ (by norm_cast; /-> ⊢ ‖1 + y θ ^ 2‖ ≤ 1 + y θ ^ 2 -/ exact (abs_of_pos (by positivity)).le)
    --> ⊢ ‖f (↑(y θ) * I) / (2 * ↑π)‖ ≤ b / (2 * π)
    rw [norm_div]; gcongr
    --> ⊢ ‖f (↑(y θ) * I)‖ ≤ b
    · exact (bf (by simp)).trans (mul_le_of_le_one_right hb.le
        (Real.rpow_le_one_of_one_le_of_nonpos ((re1 (by simp)).trans (re_le_norm _)) (by linarith)))
    --> ⊢ 2 * π ≤ ‖2 * ↑π‖
    · simp [le_abs_self]
  have mass {w : ℝ → ℝ} (mw : Measurable w) (hw : ∀ θ, 1 + y θ ^ 2 ≤ w θ) :
      IntegrableOn (fun θ => ‖μ θ‖ / w θ) (Ioc 0 (2 * π)) ∧ ∫ θ in Ioc 0 (2 * π), ‖μ θ‖ / w θ ≤ b := by
    have le (θ) : ‖‖μ θ‖ / w θ‖ ≤ b / (2 * π) := by
      have p : 0 < w θ := lt_of_lt_of_le (by positivity) (hw θ)
      rw [Real.norm_of_nonneg (by positivity), div_le_iff₀ p]; /-> ⊢ ‖μ θ‖ ≤ b / (2 * π) * w θ -/ exact (bμ θ).trans (by gcongr; /-> ⊢ 1 + y θ ^ 2 ≤ w θ -/ exact hw θ)
    refine ⟨(integrable_const _).mono' (Measurable.aestronglyMeasurable (by fun_prop)) (ae_of_all _ le),
      (le_abs_self _).trans ((norm_integral_le_of_norm_le_const (ae_of_all _ le)).trans_eq (by simp [Real.pi_pos.le]))⟩
  have M := mass (w := fun θ => (a + y θ ^ 2) ^ 2 + 3 / 4) (by fun_prop) fun θ => by nlinarith [sq_nonneg (y θ), sq_nonneg (y θ ^ 2)]
  --> M : IntegrableOn (fun θ => ‖μ θ‖ / ((a + y θ ^ 2) ^ 2 + 3 / 4)) (Ioc 0 (2 * π)) volume ∧ ∫ (θ : ℝ) in Ioc 0 (2 * π), ‖μ θ‖ / ((a + y θ ^ 2) ^ 2 + 3 / 4) ≤ b
  refine ⟨volume.restrict (Ioc 0 (2 * π)), μ, fun θ => a + y θ ^ 2, inferInstance, mμ, by fun_prop,
    fun θ => by linarith [sq_nonneg (y θ)], M.1, by linarith [M.2], fun ξ hξ => ?_⟩
  --> ξ : ℝ;  hξ : 0 < ξ
  --> ⊢ ∫ (y_1 : ℝ) in Ioc 0 (2 * π), μ y_1 / (↑ξ + ↑((fun θ => a + y θ ^ 2) y_1) ^ 2) ∂volume = ↑(tailU a b s ξ) ∧ ∫ (y_1 : ℝ) in Ioc 0 (2 * π), 2 * ↑((fun θ => a + y θ ^ 2) y_1) * μ y_1 / (↑ξ + ↑((fun θ => a + y θ ^ 2) y_1) ^ 2) ^ 2 ∂volume = ↑(tailu a b s ξ)
  have val {Z : ℂ} (h : 0 < Z.re) : ∫ θ in Ioc 0 (2 * π), μ θ / (Z + y θ ^ 2) = power b s Z := by
    have := rep _ (root_spec h).2
    --> this : f (cexp (log Z / 2)) / cexp (log Z / 2) = ∫ (θ : ℝ) in Ioc 0 (2 * π), μ θ / (cexp (log Z / 2) ^ 2 + ↑(y θ) ^ 2)
    rw [(root_spec h).1] at this
    --> this : f (cexp (log Z / 2)) / cexp (log Z / 2) = ∫ (θ : ℝ) in Ioc 0 (2 * π), μ θ / (Z + ↑(y θ) ^ 2)
    rw [← this]; /-> ⊢ f (cexp (log Z / 2)) / cexp (log Z / 2) = power b s Z -/ exact mul_div_cancel_left₀ _ (exp_ne_zero _)
  have der {Z : ℂ} (h : Z.re = a) : IntegrableOn (fun θ => μ θ / (Z + y θ ^ 2)) (Ioc 0 (2 * π)) ∧
      IntegrableOn (fun θ => -(μ θ / (Z + y θ ^ 2) ^ 2)) (Ioc 0 (2 * π)) ∧
      ∫ θ in Ioc 0 (2 * π), -(μ θ / (Z + y θ ^ 2) ^ 2) = -s * (slope b Z * power b s Z) := by
    have p : 0 < Z.re := by linarith
    obtain ⟨i1, -, i2, D⟩ := stieltjes_deriv (q := fun θ => y θ ^ 2) (w := fun θ => 1 + y θ ^ 2) (Z := Z) mμ (by fun_prop) 0
      (by simp [sq_nonneg]) (mass (by fun_prop) (by simp)).1 one_half_pos fun θ => le_trans (by
        --> θ : ℝ  ⊢ 1 / 2 * (1 + y θ ^ 2) ≤ (Z + ↑(y θ ^ 2)).re
        rw [add_re, ofReal_re]; linarith [sq_nonneg (y θ)]) (re_le_norm _)
    --> i1 : Integrable (fun y_1 => μ y_1 / (Z + ↑(y y_1 ^ 2)) ^ (0 + 1)) (volume.restrict (Ioc 0 (2 * π)))
    --> i2 : Integrable (fun y_1 => -((↑0 + 1) * μ y_1 / (Z + ↑(y y_1 ^ 2)) ^ (0 + 2))) (volume.restrict (Ioc 0 (2 * π)))
    --> D : HasDerivAt (fun Z => ∫ (y_1 : ℝ) in Ioc 0 (2 * π), μ y_1 / (Z + ↑(y y_1 ^ 2)) ^ (0 + 1) ∂volume) (∫ (y_1 : ℝ) in Ioc 0 (2 * π), -((↑0 + 1) * μ y_1 / (Z + ↑(y y_1 ^ 2)) ^ (0 + 2)) ∂volume) Z
    simp only [zero_add, pow_one, Nat.cast_zero, one_mul, ofReal_pow] at i1 i2 D
    --> i1 : Integrable (fun y_1 => μ y_1 / (Z + ↑(y y_1) ^ 2)) (volume.restrict (Ioc 0 (2 * π)))
    --> i2 : Integrable (fun y_1 => -(μ y_1 / (Z + ↑(y y_1) ^ 2) ^ 2)) (volume.restrict (Ioc 0 (2 * π)))
    --> D : HasDerivAt (fun Z => ∫ (y_1 : ℝ) in Ioc 0 (2 * π), μ y_1 / (Z + ↑(y y_1) ^ 2) ∂volume) (∫ (y_1 : ℝ) in Ioc 0 (2 * π), -(μ y_1 / (Z + ↑(y y_1) ^ 2) ^ 2) ∂volume) Z
    refine ⟨i1, i2, (D.congr_of_eventuallyEq (((continuous_re.tendsto Z).eventually_const_lt p).mono
      fun Z h => (val h).symm)).unique ?_⟩
    --> ⊢ HasDerivAt (power b s) (-↑s * (slope b Z * power b s Z)) Z
    have n := slitPlane_ne_zero (sl (root_spec p).2.le)
    --> n : 1 + cexp (log Z / 2) / ↑b ≠ 0
    refine (((((((hasDerivAt_log (.inl p)).div_const 2).cexp.div_const (b : ℂ)).const_add 1).clog
      (sl (root_spec p).2.le)).const_mul (-s : ℂ)).cexp).congr_deriv ?_
    --> ⊢ cexp (-↑s * log (1 + cexp (log Z / 2) / ↑b)) * (-↑s * (cexp (log Z / 2) * (Z⁻¹ / 2) / ↑b / (1 + cexp (log Z / 2) / ↑b))) = -↑s * (slope b Z * power b s Z)
    rw [show Z⁻¹ = (exp (log Z / 2) ^ 2)⁻¹ by rw [(root_spec p).1], slope, power, logY]
    --> ⊢ … * (-↑s * (cexp (log Z / 2) * ((cexp (log Z / 2) ^ 2)⁻¹ / 2) / ↑b / (1 + cexp (log Z / 2) / ↑b))) = -↑s * ((2 * cexp (log Z / 2) * (↑b + cexp (log Z / 2)))⁻¹ * cexp (-↑s * log (1 + cexp (log Z / 2) / ↑b)))
    generalize exp (-s * _) = v
    --> v : ℂ  ⊢ v * … = -↑s * (… * v)
    field_simp
  have r0 : (√ξ : ℂ) ≠ 0 := by exact_mod_cast (Real.sqrt_pos.2 hξ).ne'
  have r2 : (ξ : ℂ) = (√ξ : ℂ) ^ 2 := by exact_mod_cast (Real.sq_sqrt hξ.le).symm
  rw [r2, tailU, tailu]; generalize √ξ = r at r0
  --> r : ℝ;  r0 : ↑r ≠ 0
  --> ⊢ ∫ (y_1 : ℝ) in Ioc 0 (2 * π), μ y_1 / (↑r ^ 2 + ↑((fun θ => a + y θ ^ 2) y_1) ^ 2) ∂volume = ↑(-(power b s (↑a + ↑r * I)).im / r) ∧ ∫ (y_1 : ℝ) in Ioc 0 (2 * π), … / (↑r ^ 2 + ↑((fun θ => a + y θ ^ 2) y_1) ^ 2) ^ 2 ∂volume = ↑(s * (-(slope b (↑a + ↑r * I) * power b s (↑a + ↑r * I)).im / r))
  set Z := a + r * I with eZ
  --> ⊢ … = ↑(-(power b s Z).im / r) ∧ … = ↑(s * (-(slope b Z * power b s Z).im / r))
  have h1 : Z.re = a := by simp [Z]
  have h2 : (conj Z).re = a := h1
  have p : 0 < Z.re := by linarith
  have cS : exp (log (conj Z) / 2) = conj (exp (log Z / 2)) := by
    rw [log_conj _ (slitPlane_arg_ne_pi (.inl p)), ← exp_conj, map_div₀, map_ofNat]
  have cP : power b s (conj Z) = conj (power b s Z) := by
    simp only [power, logY, cS]
    --> ⊢ cexp (-↑s * log (1 + (starRingEnd ℂ) (cexp (log Z / 2)) / ↑b)) = (starRingEnd ℂ) (cexp (-↑s * log (1 + cexp (log Z / 2) / ↑b)))
    rw [← exp_conj (_ * _), map_mul, ← log_conj _ (slitPlane_arg_ne_pi (sl (root_spec p).2.le))]; /-> ⊢ … = cexp ((starRingEnd ℂ) (-↑s) * log ((starRingEnd ℂ) (1 + cexp (log Z / 2) / ↑b))) -/ simp
  have cD : slope b (conj Z) = conj (slope b Z) := by simp [slope, cS, map_ofNat]
  have n1 (t : ℝ) : Z + t ^ 2 ≠ 0 := ne_zero_of_re_pos (by rw [add_re, ← ofReal_pow, ofReal_re]; /-> t : ℝ  ⊢ 0 < Z.re + t ^ 2 -/ positivity)
  have n2 (t : ℝ) : conj Z + t ^ 2 ≠ 0 := ne_zero_of_re_pos (by rw [add_re, ← ofReal_pow, ofReal_re, conj_re]; positivity)
  have pr (t : ℝ) : (r : ℂ) ^ 2 + (a + t ^ 2) ^ 2 = (Z + t ^ 2) * (conj Z + t ^ 2) := by
    simp [Z]; /-> ⊢ ↑r ^ 2 + (↑a + ↑t ^ 2) ^ 2 = (↑a + ↑r * I + ↑t ^ 2) * (↑a + -(↑r * I) + ↑t ^ 2) -/ linear_combination (r : ℂ) ^ 2 * I_sq
  have su (t : ℝ) : 2 * (a + t ^ 2 : ℂ) = (Z + t ^ 2) + (conj Z + t ^ 2) := by simp [Z]; /-> ⊢ 2 * (↑a + ↑t ^ 2) = ↑a + ↑r * I + ↑t ^ 2 + (↑a + -(↑r * I) + ↑t ^ 2) -/ ring
  have di : Z - conj Z = 2 * r * I := by simp [Z]; /-> ⊢ ↑r * I + ↑r * I = 2 * ↑r * I -/ ring
  have d0 : Z - conj Z ≠ 0 := by rw [di]; /-> ⊢ 2 * ↑r * I ≠ 0 -/ exact mul_ne_zero (mul_ne_zero two_ne_zero r0) I_ne_zero
  push_cast
  --> ⊢ ∫ (y_1 : ℝ) in Ioc 0 (2 * π), μ y_1 / (↑r ^ 2 + (↑a + ↑(y y_1) ^ 2) ^ 2) ∂volume = -↑(power b s Z).im / ↑r ∧ ∫ (y_1 : ℝ) in Ioc 0 (2 * π), 2 * (↑a + ↑(y y_1) ^ 2) * μ y_1 / (↑r ^ 2 + (↑a + ↑(y y_1) ^ 2) ^ 2) ^ 2 ∂volume = ↑s * (-↑(slope b Z * power b s Z).im / ↑r)
  simp only [pr, su, im_eq_sub_conj]
  clear_value Z
  constructor
  --> ⊢ ∫ (y_1 : ℝ) in Ioc 0 (2 * π), μ y_1 / ((Z + ↑(y y_1) ^ 2) * ((starRingEnd ℂ) Z + ↑(y y_1) ^ 2)) ∂volume = -((power b s Z - (starRingEnd ℂ) (power b s Z)) / (2 * I)) / ↑r
  · trans (∫ θ in Ioc 0 (2 * π), μ θ / (conj Z + y θ ^ 2) - μ θ / (Z + y θ ^ 2)) / (Z - conj Z)
    --> ⊢ … = (∫ (θ : ℝ) in Ioc 0 (2 * π), μ θ / ((starRingEnd ℂ) Z + ↑(y θ) ^ 2) - μ θ / (Z + ↑(y θ) ^ 2)) / (Z - (starRingEnd ℂ) Z)
    · rw [← integral_div]; congr 1; ext θ; have := n1 (y θ); have := n2 (y θ); field_simp; /-> θ : ℝ;  this✝ : Z + ↑(y θ) ^ 2 ≠ 0;  this : (starRingEnd ℂ) Z + ↑(y θ) ^ 2 ≠ 0  ⊢ μ θ * (Z - (starRingEnd ℂ) Z) = μ θ * (Z + ↑(y θ) ^ 2 - ((starRingEnd ℂ) Z + ↑(y θ) ^ 2)) -/ ring
    --> ⊢ (∫ (θ : ℝ) in Ioc 0 (2 * π), μ θ / ((starRingEnd ℂ) Z + ↑(y θ) ^ 2) - μ θ / (Z + ↑(y θ) ^ 2)) / (Z - (starRingEnd ℂ) Z) = …
    · rw [integral_sub (der h2).1 (der h1).1, val p, val (Z := conj Z) p, cP, di]; field_simp; /-> ⊢ (starRingEnd ℂ) (power b s Z) - power b s Z = -(power b s Z - (starRingEnd ℂ) (power b s Z)) -/ ring
  --> ⊢ ∫ (y_1 : ℝ) in Ioc 0 (2 * π), (Z + ↑(y y_1) ^ 2 + ((starRingEnd ℂ) Z + ↑(y y_1) ^ 2)) * μ y_1 / ((Z + ↑(y y_1) ^ 2) * ((starRingEnd ℂ) Z + ↑(y y_1) ^ 2)) ^ 2 ∂volume = ↑s * (-((slope b Z * power b s Z - (starRingEnd ℂ) (slope b Z * power b s Z)) / (2 * I)) / ↑r)
  · trans (∫ θ in Ioc 0 (2 * π), -(μ θ / (Z + y θ ^ 2) ^ 2) - -(μ θ / (conj Z + y θ ^ 2) ^ 2)) / (Z - conj Z)
    --> ⊢ … = (∫ (θ : ℝ) in Ioc 0 (2 * π), -(μ θ / (Z + ↑(y θ) ^ 2) ^ 2) - -(μ θ / ((starRingEnd ℂ) Z + ↑(y θ) ^ 2) ^ 2)) / (Z - (starRingEnd ℂ) Z)
    · rw [← integral_div]; congr 1; ext θ; have := n1 (y θ); have := n2 (y θ); field_simp; /-> θ : ℝ;  this✝ : Z + ↑(y θ) ^ 2 ≠ 0;  this : (starRingEnd ℂ) Z + ↑(y θ) ^ 2 ≠ 0  ⊢ (Z + ↑(y θ) ^ 2 + ((starRingEnd ℂ) Z + ↑(y θ) ^ 2)) * μ θ * (Z - (starRingEnd ℂ) Z) = μ θ * (-… - -(Z + ↑(y θ) ^ 2) ^ 2) -/ ring
    --> ⊢ (∫ (θ : ℝ) in Ioc 0 (2 * π), -(μ θ / (Z + ↑(y θ) ^ 2) ^ 2) - -(μ θ / ((starRingEnd ℂ) Z + ↑(y θ) ^ 2) ^ 2)) / (Z - (starRingEnd ℂ) Z) = …
    · rw [integral_sub (der h1).2.1 (der h2).2.1, (der h1).2.2, (der h2).2.2, cP, cD, di, map_mul]; field_simp; /-> ⊢ ↑s * (-(slope b Z * power b s Z) - -((starRingEnd ℂ) (slope b Z) * (starRingEnd ℂ) (power b s Z))) = -(↑s * (slope b Z * power b s Z - (starRingEnd ℂ) (slope b Z) * (starRingEnd ℂ) (power b s Z))) -/ ring

/-- `log (p + exp w)`, continued to the whole half plane where `exp w` is larger than `p`. -/
def lae (p : ℝ) (w : ℂ) : ℂ := w + log (1 + p / exp w)

lemma lae_real {p : ℝ} {w : ℂ} (hp : 0 ≤ p) (h : |w.im| ≤ π / 2) : lae p w = log (p + exp w) := by
  have : 0 < (1 + p / exp w).re := by
    have := Real.cos_nonneg_of_mem_Icc (abs_le.1 h)
    --> this : 0 ≤ Real.cos w.im
    rw [div_eq_mul_inv, ← exp_neg, add_re, re_ofReal_mul, exp_re, neg_im, Real.cos_neg, one_re]; /-> ⊢ 0 < 1 + p * (rexp (-w).re * Real.cos w.im) -/ positivity
  have a := abs_lt.1 (abs_arg_lt_pi_div_two_iff.2 (.inl this)); have h := abs_le.1 h
  --> a : -(π / 2) < (1 + ↑p / cexp w).arg ∧ (1 + ↑p / cexp w).arg < π / 2
  --> h : -(π / 2) ≤ w.im ∧ w.im ≤ π / 2
  rw [← log_exp (x := lae p w) (by rw [lae, add_im, log_im]; linarith) (by rw [lae, add_im, log_im]; linarith), lae, exp_add,
    exp_log (ne_zero_of_re_pos this)]
  --> ⊢ log (cexp w * (1 + ↑p / cexp w)) = log (↑p + cexp w)
  congr 1; field_simp; /-> ⊢ cexp w + ↑p = ↑p + cexp w -/ ring

lemma lae_far {p : ℝ} {w : ℂ} (hp : 0 ≤ p) (h : p < ‖exp w‖) :
    DifferentiableAt ℂ (lae p) w ∧ ‖exp w‖ - p ≤ ‖exp (lae p w)‖ := by
  have : 1 + p / exp w ∈ slitPlane := mem_slitPlane_of_norm_lt_one (by
    --> ⊢ ‖↑p / cexp w‖ < 1
    rwa [norm_div, Complex.norm_of_nonneg hp, div_lt_one (hp.trans_lt h)])
  refine ⟨differentiableAt_id.add (.clog (by fun_prop (disch := simp)) this), ?_⟩
  --> ⊢ ‖cexp w‖ - p ≤ ‖cexp (lae p w)‖
  rw [lae, exp_add, exp_log (slitPlane_ne_zero this), mul_add, mul_one, mul_div_cancel₀ _ (exp_ne_zero _)]
  --> ⊢ ‖cexp w‖ - p ≤ ‖cexp w + ↑p‖
  simpa [abs_of_nonneg hp] using norm_sub_norm_le (exp w) (-p)

/-- As a function of the logarithm of the distance, `f` decays at least at the rate `k` in a half plane. -/
def Far (R k M : ℝ) (f : ℝ → ℝ) : Prop :=
  Ext {z | R ≤ Real.exp z.re} univ (fun x => Real.exp (k * x) * f (Real.exp x ^ 2)) M

lemma ext_im {R M : ℝ} {F : ℂ → ℂ} {f : ℝ → ℝ} (h : ∀ z : ℂ, R ≤ Real.exp z.re → DifferentiableAt ℂ F z ∧ ‖F z‖ ≤ M)
    (e : ∀ x : ℝ, (F x).im = f x) : Ext {z | R ≤ Real.exp z.re} univ f M := by
  refine ⟨fun z => (F z - conj (F (conj z))) / (2 * I), fun z hz => ⟨((h z hz).1.sub ?_).div_const _, ?_⟩, fun x _ => ?_⟩
  --> z : ℂ;  hz : z ∈ {z | R ≤ rexp z.re}
  --> ⊢ DifferentiableAt ℂ (fun z => (starRingEnd ℂ) (F ((starRingEnd ℂ) z))) z
  · simpa only [Complex.conj_conj] using! (h (conj z) hz).1.conj_conj
  --> z : ℂ;  hz : z ∈ {z | R ≤ rexp z.re}
  --> ⊢ ‖(fun z => (F z - (starRingEnd ℂ) (F ((starRingEnd ℂ) z))) / (2 * I)) z‖ ≤ M
  · have := norm_sub_le_of_le (h z hz).2 ((norm_conj _).trans_le (h (conj z) hz).2)
    --> this : ‖F z - (starRingEnd ℂ) (F ((starRingEnd ℂ) z))‖ ≤ M + M
    simp only [norm_div, norm_mul, norm_I, norm_ofNat]; /-> ⊢ ‖F z - (starRingEnd ℂ) (F ((starRingEnd ℂ) z))‖ / (2 * 1) ≤ M -/ linarith
  --> x : ℝ;  x✝ : x ∈ univ
  --> ⊢ (fun z => (F z - (starRingEnd ℂ) (F ((starRingEnd ℂ) z))) / (2 * I)) ↑x = ↑(f x)
  · simp only [conj_ofReal, ← im_eq_sub_conj, e]

lemma tail_far {R a b s : ℝ} (hR : 5.4 ≤ R) (hRb : 4 * b ^ 2 + a ≤ R) (ha : 0 < a) (ha' : a ≤ 1) (hb : 0 < b) (hb' : b ≤ 3 / 2) (hs : 9 / 8 ≤ s) :
    Far R (41 / 16) (20 * s) (tailu a b s) ∧ Far R (25 / 16) (20 * s) (tailU a b s) := by
  let W (z : ℂ) := lae a (z + π / 2 * I) / 2
  let Y (z : ℂ) := lae 1 (W z - Real.log b)
  let P (z : ℂ) := exp ((9 / 16 : ℝ) * z + -s * Y z)
  have eb (w) : exp (w - Real.log b) = exp w / b := by rw [exp_sub, ← ofReal_exp, Real.exp_log hb]
  have rW (x : ℝ) : W x = log (a + Real.exp x * I) / 2 := by
    simp only [W]; rw [lae_real ha.le (by simp [abs_of_pos, Real.pi_pos]), exp_add]; /-> ⊢ log (↑a + cexp ↑x * cexp (↑π / 2 * I)) / 2 = log (↑a + ↑(rexp x) * I) / 2 -/ simp
  have rP (x : ℝ) : P x = Real.exp (9 / 16 * x) * power b s (a + Real.exp x * I) := by
    simp only [P, Y]; rw [lae_real zero_le_one, eb, rW, exp_add]
    --> ⊢ cexp (↑(9 / 16) * ↑x) * cexp (-↑s * log (↑1 + cexp (log (↑a + ↑(rexp x) * I) / 2) / ↑b)) = …
    · simp [power, logY]
    --> ⊢ |(W ↑x - ↑(Real.log b)).im| ≤ π / 2
    · rw [rW, sub_im, ofReal_im, sub_zero, div_ofNat_im, log_im, abs_div, abs_two]; gcongr; /-> ⊢ |(↑a + ↑(rexp x) * I).arg| ≤ π -/ exact abs_arg_le_pi _
  have far (z : ℂ) (h : R ≤ Real.exp z.re) : DifferentiableAt ℂ W z ∧ DifferentiableAt ℂ P z ∧ ‖P z‖ ≤ 10 ∧
      Real.exp z.re ≤ 2 * ‖2 * exp (W z) * (b + exp (W z))‖ := by
    have n : ‖exp (z + π / 2 * I)‖ = Real.exp z.re := by simp [norm_exp]
    obtain ⟨d1, n1⟩ := lae_far (w := z + π / 2 * I) ha.le (by linarith)
    --> d1 : DifferentiableAt ℂ (lae a) (z + ↑π / 2 * I)
    --> n1 : ‖cexp (z + ↑π / 2 * I)‖ - a ≤ ‖cexp (lae a (z + ↑π / 2 * I))‖
    rw [n, show exp (lae a _) = exp (W z) ^ 2 by rw [sq, ← exp_add, add_halves], norm_pow] at n1
    --> n1 : rexp z.re - a ≤ ‖cexp (W z)‖ ^ 2
    have s2 : 2 * b ≤ ‖exp (W z)‖ := by nlinarith [norm_nonneg (exp (W z))]
    have s3 : ‖exp (W z)‖ / (3 / 2) ≤ ‖exp (W z - Real.log b)‖ := by
      rw [eb, norm_div, Complex.norm_of_nonneg hb.le]; /-> ⊢ ‖cexp (W z)‖ / (3 / 2) ≤ ‖cexp (W z)‖ / b -/ gcongr
    have s4 : 2 ≤ ‖exp (W z - Real.log b)‖ := by rwa [eb, norm_div, Complex.norm_of_nonneg hb.le, le_div_iff₀ hb]
    obtain ⟨d2, n2⟩ := lae_far (w := W z - Real.log b) zero_le_one (by linarith)
    --> d2 : DifferentiableAt ℂ (lae 1) (W z - ↑(Real.log b))
    --> n2 : ‖cexp (W z - ↑(Real.log b))‖ - 1 ≤ ‖cexp (lae 1 (W z - ↑(Real.log b)))‖
    have dW : DifferentiableAt ℂ W z := (d1.comp z (differentiableAt_id.add_const _)).div_const 2
    have dY : DifferentiableAt ℂ Y z := d2.comp z (f := fun z => W z - Real.log b) (dW.sub_const _)
    rw [norm_exp (lae _ _)] at n2; change _ ≤ Real.exp (Y z).re at n2
    --> n2 : ‖cexp (W z - ↑(Real.log b))‖ - 1 ≤ rexp (Y z).re
    refine ⟨dW, by fun_prop, ?_, ?_⟩
    --> ⊢ ‖P z‖ ≤ 10
    · have y0 : 0 ≤ (Y z).re := Real.one_le_exp_iff.1 (by linarith)
      have y1 : z.re ≤ Real.log (2 ^ 4) + (Y z).re + (Y z).re := by
        rw [← Real.exp_le_exp, Real.exp_add, Real.exp_add, Real.exp_log (by norm_num)]; /-> ⊢ rexp z.re ≤ 2 ^ 4 * rexp (Y z).re * rexp (Y z).re -/ nlinarith
      have y2 := Real.log_le_log (x := 2 ^ 3) (y := 10) (by norm_num) (by norm_num)
      --> y2 : Real.log (2 ^ 3) ≤ Real.log 10
      rw [Real.log_pow] at y1 y2; push_cast at y1 y2
      --> y1 : z.re ≤ 4 * Real.log 2 + (Y z).re + (Y z).re;  y2 : 3 * Real.log 2 ≤ Real.log 10
      rw [norm_exp, ← Real.le_log_iff_exp_le (by norm_num), add_re, ← ofReal_neg, re_ofReal_mul, re_ofReal_mul]
      --> ⊢ 9 / 16 * z.re + -s * (Y z).re ≤ Real.log 10
      nlinarith [Real.log_nonneg (x := 2) (by norm_num)]
    --> ⊢ rexp z.re ≤ 2 * ‖2 * cexp (W z) * (↑b + cexp (W z))‖
    · have := norm_sub_le (b + exp (W z)) b
      --> this : ‖↑b + cexp (W z) - ↑b‖ ≤ ‖↑b + cexp (W z)‖ + ‖↑b‖
      rw [add_sub_cancel_left, Complex.norm_of_nonneg hb.le] at this
      --> this : ‖cexp (W z)‖ ≤ ‖↑b + cexp (W z)‖ + b
      rw [norm_mul, norm_mul, norm_ofNat]; /-> ⊢ rexp z.re ≤ 2 * (2 * ‖cexp (W z)‖ * ‖↑b + cexp (W z)‖) -/ nlinarith
  constructor
  --> ⊢ Far R (41 / 16) (20 * s) (tailu a b s)
  · refine ext_im (F := fun z => -(exp z / (2 * exp (W z) * (b + exp (W z))) * P z * s)) (fun z h => ?_) fun x => ?_
    --> z : ℂ;  h : R ≤ rexp z.re
    --> ⊢ DifferentiableAt ℂ (fun z => -(cexp z / (2 * cexp (W z) * (↑b + cexp (W z))) * P z * ↑s)) z ∧ ‖-(cexp z / (2 * cexp (W z) * (↑b + cexp (W z))) * P z * ↑s)‖ ≤ 20 * s
    · obtain ⟨dW, dP, b1, b2⟩ := far z h
      --> dW : DifferentiableAt ℂ W z;  dP : DifferentiableAt ℂ P z;  b1 : ‖P z‖ ≤ 10
      --> b2 : rexp z.re ≤ 2 * ‖2 * cexp (W z) * (↑b + cexp (W z))‖
      have nz : 0 < ‖2 * exp (W z) * (b + exp (W z))‖ := by linarith
      refine ⟨(((DifferentiableAt.fun_div (by fun_prop) ((dW.cexp.const_mul 2).fun_mul (dW.cexp.const_add _))
        (norm_pos_iff.1 nz)).mul dP).mul_const _).neg, ?_⟩
      --> ⊢ ‖-(cexp z / (2 * cexp (W z) * (↑b + cexp (W z))) * P z * ↑s)‖ ≤ 20 * s
      rw [norm_neg, show (20 : ℝ) = 2 * 10 by norm_num]
      --> ⊢ ‖cexp z / (2 * cexp (W z) * (↑b + cexp (W z))) * P z * ↑s‖ ≤ 2 * 10 * s
      exact norm_mul_le_of_le (norm_mul_le_of_le (by rwa [norm_div, div_le_iff₀ nz, norm_exp]) b1)
        (Complex.norm_of_nonneg (by linarith)).le
    --> x : ℝ
    --> ⊢ (-(cexp ↑x / (2 * cexp (W ↑x) * (↑b + cexp (W ↑x))) * P ↑x * ↑s)).im = rexp (41 / 16 * x) * tailu a b s (rexp x ^ 2)
    · rw [tailu, Real.sqrt_sq (Real.exp_pos x).le, rP, rW, div_eq_mul_inv (exp x), ← slope, ← ofReal_exp, mul_mul_mul_comm,
        ← ofReal_mul, neg_im, im_mul_ofReal, im_ofReal_mul, show 41 / 16 * x = 9 / 16 * x + x + x by ring, Real.exp_add, Real.exp_add]
      --> ⊢ -(rexp x * rexp (9 / 16 * x) * (slope b (↑a + ↑(rexp x) * I) * power b s (↑a + ↑(rexp x) * I)).im * s) = rexp (9 / 16 * x) * rexp x * rexp x * (s * (-(slope b (↑a + ↑(rexp x) * I) * power b s (↑a + ↑(rexp x) * I)).im / rexp x))
      field_simp
  --> ⊢ Far R (25 / 16) (20 * s) (tailU a b s)
  · refine ext_im (F := fun z => -P z) (fun z h => ⟨(far z h).2.1.neg, by rw [norm_neg]; linarith [(far z h).2.2.1]⟩) fun x => ?_
    --> x : ℝ  ⊢ (-P ↑x).im = rexp (25 / 16 * x) * tailU a b s (rexp x ^ 2)
    rw [tailU, Real.sqrt_sq (Real.exp_pos x).le, rP, neg_im, im_ofReal_mul, show 25 / 16 * x = 9 / 16 * x + x by ring, Real.exp_add]
    --> ⊢ -(rexp (9 / 16 * x) * (power b s (↑a + ↑(rexp x) * I)).im) = rexp (9 / 16 * x) * rexp x * (-(power b s (↑a + ↑(rexp x) * I)).im / rexp x)
    field_simp

lemma point_sources {a : ℝ} (ha : 1 / 2 ≤ a) : Sources 2 (fun ξ => 2 * a / (ξ + a ^ 2) ^ 2) fun ξ => 1 / (ξ + a ^ 2) :=
  ⟨.dirac 0, fun _ => 1, fun _ => a, inferInstance, measurable_const, measurable_const, fun _ => ha, by exact integrable_const _,
    by simp; exact inv_le_one_of_one_le₀ (by nlinarith), fun ξ _ => by simp⟩

lemma point_far {R a : ℝ} (ha : 1 / 2 ≤ a) (hR : 5.4 ≤ R) (h : 1.08 * a ≤ R) :
    Far R (41 / 16) 128 (fun ξ => 2 * a / (ξ + a ^ 2) ^ 2) ∧ Far R (25 / 16) 128 fun ξ => 1 / (ξ + a ^ 2) := by
  have low (z : ℂ) (hz : R ≤ Real.exp z.re) : Real.exp z.re ^ 2 / 8 ≤ ‖exp z ^ 2 + a ^ 2‖ := by
    have := norm_sub_le (exp z ^ 2 + a ^ 2) (a ^ 2)
    --> this : ‖cexp z ^ 2 + ↑a ^ 2 - ↑a ^ 2‖ ≤ ‖cexp z ^ 2 + ↑a ^ 2‖ + ‖↑a ^ 2‖
    rw [add_sub_cancel_right, norm_pow, norm_pow, norm_exp, Complex.norm_of_nonneg (by linarith)] at this
    --> this : rexp z.re ^ 2 ≤ ‖cexp z ^ 2 + ↑a ^ 2‖ + a ^ 2
    nlinarith
  have nz (z : ℂ) (hz : R ≤ Real.exp z.re) : exp z ^ 2 + a ^ 2 ≠ 0 := norm_pos_iff.1 (lt_of_lt_of_le (by positivity) (low z hz))
  have up (z : ℂ) (hz : R ≤ Real.exp z.re) (k : ℝ) (n : ℕ) (h : k ≤ n) : ‖exp (k * z)‖ ≤ Real.exp z.re ^ n := by
    have : 0 ≤ z.re := Real.one_le_exp_iff.1 (by linarith)
    rw [norm_exp, re_ofReal_mul, ← Real.exp_nat_mul]; /-> ⊢ rexp (k * z.re) ≤ rexp (↑n * z.re) -/ gcongr
  refine ⟨⟨fun z => exp ((41 / 16 : ℝ) * z) * (2 * a / (exp z ^ 2 + a ^ 2) ^ 2), fun z (hz : R ≤ _) => ?_, by simp⟩,
    ⟨fun z => exp ((25 / 16 : ℝ) * z) * (1 / (exp z ^ 2 + a ^ 2)), fun z hz => ?_, by simp⟩⟩ <;>
    have := nz z hz <;> have := low z hz <;> refine ⟨by fun_prop (disch := simpa), ?_⟩
  --> z : ℂ;  hz : R ≤ rexp z.re;  this✝ : cexp z ^ 2 + ↑a ^ 2 ≠ 0
  --> this : rexp z.re ^ 2 / 8 ≤ ‖cexp z ^ 2 + ↑a ^ 2‖
  --> ⊢ ‖(fun z => cexp (↑(41 / 16) * z) * (2 * ↑a / (cexp z ^ 2 + ↑a ^ 2) ^ 2)) z‖ ≤ 128
  · rw [norm_mul, norm_div, norm_pow]
    --> ⊢ ‖cexp (↑(41 / 16) * z)‖ * (‖2 * ↑a‖ / ‖cexp z ^ 2 + ↑a ^ 2‖ ^ 2) ≤ 128
    calc _ ≤ Real.exp z.re ^ 3 * (2 * Real.exp z.re / (Real.exp z.re ^ 2 / 8) ^ 2) := by
          gcongr
          --> ⊢ ‖cexp (↑(41 / 16) * z)‖ ≤ rexp z.re ^ 3
          · exact up z hz _ _ (by norm_num)
          --> ⊢ ‖2 * ↑a‖ ≤ 2 * rexp z.re
          · rw [norm_mul, Complex.norm_of_nonneg (by linarith), Complex.norm_ofNat]; /-> ⊢ 2 * a ≤ 2 * rexp z.re -/ linarith
      _ = _ := by field_simp; /-> ⊢ 2 * 8 ^ 2 = 128 -/ norm_num
  --> z : ℂ;  hz : z ∈ {z | R ≤ rexp z.re};  this✝ : cexp z ^ 2 + ↑a ^ 2 ≠ 0
  --> this : rexp z.re ^ 2 / 8 ≤ ‖cexp z ^ 2 + ↑a ^ 2‖
  --> ⊢ ‖(fun z => cexp (↑(25 / 16) * z) * (1 / (cexp z ^ 2 + ↑a ^ 2))) z‖ ≤ 128
  · rw [norm_mul, norm_div, norm_one]
    --> ⊢ ‖cexp (↑(25 / 16) * z)‖ * (1 / ‖cexp z ^ 2 + ↑a ^ 2‖) ≤ 128
    calc _ ≤ Real.exp z.re ^ 2 * (1 / (Real.exp z.re ^ 2 / 8)) := by gcongr; /-> ⊢ ‖cexp (↑(25 / 16) * z)‖ ≤ rexp z.re ^ 2 -/ exact up z hz _ _ (by norm_num)
      _ ≤ _ := by field_simp; /-> ⊢ 8 ≤ 128 -/ norm_num

end Collapse
end

/-! ## Sums of basis functions, and their continuation to complex triangles -/
noncomputable section
namespace Collapse
open Set Filter Topology Real

/-- The squares of the sides of a nondegenerate triangle. -/
def Proper (x y z : ℝ) : Prop := 0 < x ∧ 0 < y ∧ 0 < z ∧ x ^ 2 + y ^ 2 + z ^ 2 < 2 * (x * y + y * z + z * x)
lemma Proper.perm {x y z} (h : Proper x y z) : Proper y x z ∧ Proper y z x :=
  let ⟨a, b, c, d⟩ := h; ⟨⟨b, a, c, by linarith⟩, b, c, a, by linarith⟩
lemma proper_sides {k t : ℝ} (hk : 1 / 2 < k) (ht : |t| < 1 / 2) : Proper ((k + t) ^ 2) ((k - t) ^ 2) 1 := by
  obtain ⟨_, _⟩ := abs_lt.1 ht
  --> left✝ : -(1 / 2) < t;  right✝ : t < 1 / 2
  exact ⟨pow_pos (by linarith) _, pow_pos (by linarith) _, one_pos,
    by linarith [mul_pos (show 0 < 4 * k ^ 2 - 1 by nlinarith) (show 0 < 1 - 4 * t ^ 2 by nlinarith)]⟩

def xi (c x y z : ℝ) : ℝ := ((1 - c) * x + c * y) / z - c * (1 - c)
lemma Proper.xi {x y z} (h : Proper x y z) (c) : 0 < xi c x y z := by
  obtain ⟨_, _, hz, d⟩ := h
  --> left✝¹ : 0 < x;  left✝ : 0 < y;  hz : 0 < z;  d : x ^ 2 + y ^ 2 + z ^ 2 < 2 * (x * y + y * z + z * x)
  rw [Collapse.xi, sub_pos, lt_div_iff₀ hz]
  --> ⊢ c * (1 - c) * z < (1 - c) * x + c * y
  refine lt_of_mul_lt_mul_left ?_ hz.le
  --> ⊢ z * (c * (1 - c) * z) < z * ((1 - c) * x + c * y)
  linarith [sq_nonneg (2 * z * c + y - x - z)]

def Frame (X Y Z : Space → ℝ) : Prop := Measurable X ∧ Measurable Y ∧ Measurable Z ∧ ∀ᵐ k, Proper (X k) (Y k) (Z k) ∧
  ∀ α ≥ 0, ∀ β ≥ 0, ∀ γ ≥ 0, ∀ a > 0, a ^ 2 = α * β + β * γ + γ * α →
    PotAt (fun l => 2 * a / (α * X l + β * Y l + γ * Z l) ^ 2) k (1 / (α * X k + β * Y k + γ * Z k))

lemma Frame.perm {X Y Z} (h : Frame X Y Z) : Frame Y X Z ∧ Frame Y Z X := by
  obtain ⟨a, b, c, h⟩ := h
  --> a : Measurable X;  b : Measurable Y;  c : Measurable Z
  --> h : ∀ᵐ (k : Space), Proper (X k) (Y k) (Z k) ∧ ∀ α ≥ 0, ∀ β ≥ 0, ∀ γ ≥ 0, ∀ a > 0, a ^ 2 = α * β + β * γ + γ * α → PotAt (fun l => 2 * a / (α * X l + β * Y l + γ * Z l) ^ 2) k (1 / (α * X k + β * Y k + γ * Z k))
  refine ⟨⟨b, a, c, h.mono fun k h => ⟨h.1.perm.1, fun α hα β hβ γ hγ a ha e => ?_⟩⟩,
    b, c, a, h.mono fun k h => ⟨h.1.perm.2, fun α hα β hβ γ hγ a ha e => ?_⟩⟩
  --> k : Space
  --> h : Proper (X k) (Y k) (Z k) ∧ ∀ α ≥ 0, ∀ β ≥ 0, ∀ γ ≥ 0, ∀ a > 0, a ^ 2 = α * β + β * γ + γ * α → PotAt (fun l => 2 * a / (α * X l + β * Y l + γ * Z l) ^ 2) k (1 / (α * X k + β * Y k + γ * Z k))
  --> α : ℝ;  hα : α ≥ 0;  β : ℝ;  hβ : β ≥ 0;  γ : ℝ;  hγ : γ ≥ 0;  a : ℝ;  ha : a > 0
  --> e : a ^ 2 = α * β + β * γ + γ * α
  --> ⊢ PotAt (fun l => 2 * a / (α * Y l + β * X l + γ * Z l) ^ 2) k (1 / (α * Y k + β * X k + γ * Z k))
  · simpa only [add_comm (β * X _)] using h.2 β hβ α hα γ hγ a ha (by linarith)
  --> k : Space
  --> h : Proper (X k) (Y k) (Z k) ∧ ∀ α ≥ 0, ∀ β ≥ 0, ∀ γ ≥ 0, ∀ a > 0, a ^ 2 = α * β + β * γ + γ * α → PotAt (fun l => 2 * a / (α * X l + β * Y l + γ * Z l) ^ 2) k (1 / (α * X k + β * Y k + γ * Z k))
  --> α : ℝ;  hα : α ≥ 0;  β : ℝ;  hβ : β ≥ 0;  γ : ℝ;  hγ : γ ≥ 0;  a : ℝ;  ha : a > 0
  --> e : a ^ 2 = α * β + β * γ + γ * α
  --> ⊢ PotAt (fun l => 2 * a / (α * Y l + β * Z l + γ * X l) ^ 2) k (1 / (α * Y k + β * Z k + γ * X k))
  · simpa only [add_rotate (γ * X _)] using h.2 γ hγ α hα β hβ a ha (by linarith)

lemma frame : Frame (fun k => ‖k‖ ^ 2) (fun k => ‖k - e0‖ ^ 2) fun _ => 1 := by
  refine ⟨by fun_prop, by fun_prop, by fun_prop, ?_⟩
  --> ⊢ ∀ᵐ (k : Space), Proper ((fun k => ‖k‖ ^ 2) k) ((fun k => ‖k - e0‖ ^ 2) k) ((fun x => 1) k) ∧ ∀ α ≥ 0, ∀ β ≥ 0, ∀ γ ≥ 0, ∀ a > 0, a ^ 2 = α * β + β * γ + γ * α → PotAt (fun l => 2 * a / (α * (fun k => ‖k‖ ^ 2) l + β * (fun k => ‖k - e0‖ ^ 2) l + γ * (fun x => 1) l) ^ 2) k (1 / (α * (fun k => ‖k‖ ^ 2) k + β * (fun k => ‖k - e0‖ ^ 2) k + γ * (fun x => 1) k))
  have : ∀ᵐ k : Space, k 1 ≠ 0 := (PiLp.volume_preserving_ofLp (Fin 3)).quasiMeasurePreserving.ae (Measure.ae_eval_ne _ 1 0)
  filter_upwards [this] with k hk
  --> k : Space;  hk : k.ofLp 1 ≠ 0
  --> ⊢ Proper (‖k‖ ^ 2) (‖k - e0‖ ^ 2) 1 ∧ ∀ α ≥ 0, ∀ β ≥ 0, ∀ γ ≥ 0, ∀ a > 0, a ^ 2 = α * β + β * γ + γ * α → PotAt (fun l => 2 * a / (α * ‖l‖ ^ 2 + β * ‖l - e0‖ ^ 2 + γ * 1) ^ 2) k (1 / (α * ‖k‖ ^ 2 + β * ‖k - e0‖ ^ 2 + γ * 1))
  have ne (c : ℝ) : k ≠ c • e0 := by rintro rfl; /-> hk : (c • e0).ofLp 1 ≠ 0  ⊢ False -/ simp [e0] at hk
  refine ⟨⟨pow_pos (by simpa using ne 0) _, pow_pos (by simpa [sub_eq_zero] using ne 1) _, one_pos, ?_⟩, fun α hα β hβ γ hγ a ha e => ?_⟩
  --> ⊢ (‖k‖ ^ 2) ^ 2 + (‖k - e0‖ ^ 2) ^ 2 + 1 ^ 2 < 2 * (‖k‖ ^ 2 * ‖k - e0‖ ^ 2 + ‖k - e0‖ ^ 2 * 1 + 1 * ‖k‖ ^ 2)
  · simp [EuclideanSpace.norm_sq_eq, Fin.sum_univ_three, e0]
    --> ⊢ (k.ofLp 0 ^ 2 + k.ofLp 1 ^ 2 + k.ofLp 2 ^ 2) ^ 2 + ((k.ofLp 0 - 1) ^ 2 + k.ofLp 1 ^ 2 + k.ofLp 2 ^ 2) ^ 2 + 1 < 2 * ((k.ofLp 0 ^ 2 + k.ofLp 1 ^ 2 + k.ofLp 2 ^ 2) * ((k.ofLp 0 - 1) ^ 2 + k.ofLp 1 ^ 2 + k.ofLp 2 ^ 2) + ((k.ofLp 0 - 1) ^ 2 + k.ofLp 1 ^ 2 + k.ofLp 2 ^ 2) + (k.ofLp 0 ^ 2 + k.ofLp 1 ^ 2 + k.ofLp 2 ^ 2))
    linarith [sq_pos_of_ne_zero hk, sq_nonneg (k 2)]
  --> α : ℝ;  hα : α ≥ 0;  β : ℝ;  hβ : β ≥ 0;  γ : ℝ;  hγ : γ ≥ 0;  a : ℝ;  ha : a > 0
  --> e : a ^ 2 = α * β + β * γ + γ * α
  have s : 0 < α + β := by
    by_contra n
    --> n : ¬0 < α + β  ⊢ False
    rw [show α = 0 by linarith, show β = 0 by linarith] at e; /-> e : a ^ 2 = 0 * 0 + 0 * γ + γ * 0 -/ nlinarith
  have d (l : Space) : α * ‖l‖ ^ 2 + β * ‖l - e0‖ ^ 2 + γ * 1 = (α + β) * (‖l - (β / (α + β)) • e0‖ ^ 2 + (a / (α + β)) ^ 2) := by
    rw [stewart l (β / _), div_pow, e]; field_simp; /-> ⊢ (α * ‖l‖ ^ 2 + β * ‖l - e0‖ ^ 2 + γ) * (α + β) = (α + β) * (‖l‖ ^ 2 * (α + β - β) + β * ‖l - e0‖ ^ 2) - β * (α + β - β) + (β * (α + γ) + α * γ) -/ ring
  have p := (PotAt.of (source (div_pos ha s) (ne (β / (α + β)))) (by fun_prop) (fun _ => by positivity) (by positivity)).mul (α + β)⁻¹
  --> p : PotAt (fun l => (α + β)⁻¹ * (2 * (a / (α + β)) / (‖l - (β / (α + β)) • e0‖ ^ 2 + (a / (α + β)) ^ 2) ^ 2)) k ((α + β)⁻¹ * (1 / (‖k - (β / (α + β)) • e0‖ ^ 2 + (a / (α + β)) ^ 2)))
  simp only [d]
  --> ⊢ PotAt (fun l => 2 * a / ((α + β) * (‖l - (β / (α + β)) • e0‖ ^ 2 + (a / (α + β)) ^ 2)) ^ 2) k (1 / ((α + β) * (‖k - (β / (α + β)) • e0‖ ^ 2 + (a / (α + β)) ^ 2)))
  convert p using 2 with l <;> field_simp

def Hol (Ω : Set ℂ) (I : Set ℝ) (f : ℝ → ℝ) (F : ℂ → ℂ) : Prop := (∀ z ∈ Ω, DifferentiableAt ℂ F z) ∧ ∀ x ∈ I, F x = f x

def Near (Ω : Set ℂ) (I : Set ℝ) (d : ℝ) (x y z : ℝ → ℝ) : Prop := ∃ X Y Z, Hol Ω I x X ∧ Hol Ω I y Y ∧ Hol Ω I z Z ∧ 0 < d ∧
  (∀ t ∈ I, Proper (x t) (y t) (z t)) ∧ ∀ w ∈ Ω, ∀ α β γ : ℝ, 0 ≤ α → 0 ≤ β → 0 ≤ γ → d * (α + β + γ) ≤ ‖α * X w + β * Y w + γ * Z w‖

lemma Near.perm {Ω I d x y z} (h : Near Ω I d x y z) : Near Ω I d y x z ∧ Near Ω I d y z x := by
  obtain ⟨X, Y, Z, a, b, c, hd, p, h⟩ := h
  --> X Y Z : ℂ → ℂ;  a : Hol Ω I x X;  b : Hol Ω I y Y;  c : Hol Ω I z Z;  hd : 0 < d
  --> p : ∀ t ∈ I, Proper (x t) (y t) (z t)
  --> h : ∀ w ∈ Ω, ∀ (α β γ : ℝ), 0 ≤ α → 0 ≤ β → 0 ≤ γ → d * (α + β + γ) ≤ ‖↑α * X w + ↑β * Y w + ↑γ * Z w‖
  refine ⟨⟨Y, X, Z, b, a, c, hd, fun t ht => (p t ht).perm.1, fun w hw α β γ h1 h2 h3 => ?_⟩,
    Y, Z, X, b, c, a, hd, fun t ht => (p t ht).perm.2, fun w hw α β γ h1 h2 h3 => ?_⟩
  --> w : ℂ;  hw : w ∈ Ω;  α β γ : ℝ;  h1 : 0 ≤ α;  h2 : 0 ≤ β;  h3 : 0 ≤ γ
  --> ⊢ d * (α + β + γ) ≤ ‖↑α * Y w + ↑β * X w + ↑γ * Z w‖
  · convert h w hw β α γ h2 h1 h3 using 2 <;> ring
  --> w : ℂ;  hw : w ∈ Ω;  α β γ : ℝ;  h1 : 0 ≤ α;  h2 : 0 ≤ β;  h3 : 0 ≤ γ
  --> ⊢ d * (α + β + γ) ≤ ‖↑α * Y w + ↑β * Z w + ↑γ * X w‖
  · convert h w hw γ α β h3 h1 h2 using 2 <;> ring

/-- A family of thin complex triangles, whose long sides are about `exp σ` times a constant. -/
structure Chart where
  Ω : Set ℂ
  I : Set ℝ
  σ : ℝ → ℝ
  S : ℂ → ℂ
  hol : Hol Ω I σ S
  re : ∀ z ∈ Ω, 0 ≤ (S z).re
  pos : ∀ x ∈ I, 0 ≤ σ x

/-- Decay at the rate `r`. -/
def Dec (C : Chart) (r M : ℝ) (f : ℝ → ℝ) : Prop := Ext C.Ω C.I (fun s => exp (r * C.σ s) * f s) M

lemma Dec.mul {C r r' M N f g} (h : Dec C r M f) (k : Dec C r' N g) : Dec C (r + r') (M * N) fun s => f s * g s :=
  (Ext.mul h k).mono (fun s _ => by rw [add_mul, exp_add]; ring) le_rfl

lemma Dec.mono {C r r' M N f g} (h : Dec C r M f) (hr : r' ≤ r) (e : ∀ s, f s = g s) (b : M ≤ N) : Dec C r' N g := by
  have : Dec C (r' - r) 1 fun _ => 1 := ⟨fun z => Complex.exp ((r' - r : ℝ) * C.S z), fun z hz => ⟨((C.hol.1 z hz).const_mul _).cexp, by
    --> z : ℂ;  hz : z ∈ C.Ω  ⊢ ‖(fun z => Complex.exp (↑(r' - r) * C.S z)) z‖ ≤ 1
    rw [Complex.norm_exp, Complex.re_ofReal_mul, exp_le_one_iff]; nlinarith [C.re z hz]⟩, fun x hx => by simp [C.hol.2 x hx]⟩
  --> this : Dec C (r' - r) 1 fun x => 1
  exact Ext.mono (this.mul h) (fun s _ => by simp [e]) (by simpa)

def Tilt (C : Chart) (k : ℝ) (t : ℝ → ℝ) : Prop := Dec C (-1) (k / 12) t ∧ ∀ s ∈ C.I, |t s| < 1 / 2
lemma Tilt.neg {C k t} (h : Tilt C k t) : Tilt C k fun s => -t s :=
  ⟨(Ext.smul h.1 (-1)).mono (fun _ _ => by ring) (by simp), by simpa using h.2⟩

def Cusp (C : Chart) (k : ℝ) (x y z : ℝ → ℝ) : Prop :=
  ∃ t, Tilt C k t ∧ x = (fun s => (k * exp (C.σ s) + t s) ^ 2) ∧ y = (fun s => (k * exp (C.σ s) - t s) ^ 2) ∧ z = fun _ => 1
lemma Cusp.swap {C k x y z} (h : Cusp C k x y z) : Cusp C k y x z :=
  let ⟨t, h, a, b, c⟩ := h; ⟨_, h.neg, b, by simpa using a, c⟩
def Deep (C : Chart) (k : ℝ) (x y z : ℝ → ℝ) : Prop := Cusp C k x y z ∨ Cusp C k y z x ∨ Cusp C k z x y
lemma Deep.perm {C k x y z} (h : Deep C k x y z) : Deep C k y x z ∧ Deep C k y z x := by
  rcases h with h | h | h <;> simp [Deep, h, h.swap]

/-- What we need to know about a trial function `u` of the squared sides, and its image `U`. -/
structure Prof (k M : ℝ) (u U : Tri ℝ) : Prop where
  nonneg : 0 ≤ M
  mu : Meas3 u
  mU : Meas3 U
  hom : ∀ s > 0, ∀ x y z, u (s * x) (s * y) (s * z) = u x y z / s ^ 2 ∧ U (s * x) (s * y) (s * z) = U x y z / s
  pot : ∀ {X Y Z}, Frame X Y Z → ∀ᵐ k, PotAt (fun l => u (X l) (Y l) (Z l)) k (U (X k) (Y k) (Z k))
  near : ∀ {Ω I d x y z}, Near Ω I d x y z →
    Ext Ω I (fun t => u (x t) (y t) (z t)) (M / d ^ 2) ∧ Ext Ω I (fun t => U (x t) (y t) (z t)) (M / d)
  deep : ∀ {C x y z}, Deep C k x y z →
    Dec C (41 / 16) M (fun t => u (x t) (y t) (z t)) ∧ Dec C (25 / 16) M fun t => U (x t) (y t) (z t)

namespace Prof
variable {k M N : ℝ} {u U v V : Tri ℝ}

lemma swap (h : Prof k M u U) : Prof k M (fun x y z => u y x z) fun x y z => U y x z :=
  ⟨h.nonneg, h.mu.app, h.mU.app, fun s hs _ _ _ => h.hom s hs _ _ _, fun f => h.pot f.perm.1, fun f => h.near f.perm.1, fun f => h.deep f.perm.1⟩
lemma rot (h : Prof k M u U) : Prof k M (fun x y z => u y z x) fun x y z => U y z x :=
  ⟨h.nonneg, h.mu.app, h.mU.app, fun s hs _ _ _ => h.hom s hs _ _ _, fun f => h.pot f.perm.2, fun f => h.near f.perm.2, fun f => h.deep f.perm.2⟩

lemma add (h : Prof k M u U) (g : Prof k N v V) : Prof k (M + N) (fun x y z => u x y z + v x y z) fun x y z => U x y z + V x y z := by
  refine ⟨add_nonneg h.nonneg g.nonneg, Measurable.add h.mu g.mu, Measurable.add h.mU g.mU,
    fun s hs x y z => by simp [h.hom s hs, g.hom s hs, add_div], fun f => ?_, fun f => ?_, fun f => ?_⟩
  --> X✝ Y✝ Z✝ : Space → ℝ;  f : Frame X✝ Y✝ Z✝
  --> ⊢ ∀ᵐ (k : Space), PotAt (fun l => u (X✝ l) (Y✝ l) (Z✝ l) + v (X✝ l) (Y✝ l) (Z✝ l)) k (U (X✝ k) (Y✝ k) (Z✝ k) + V (X✝ k) (Y✝ k) (Z✝ k))
  · filter_upwards [h.pot f, g.pot f] with k a b using a.add b
  --> Ω✝ : Set ℂ;  I✝ : Set ℝ;  x✝ y✝ z✝ : ℝ → ℝ;  f : Near Ω✝ I✝ d✝ x✝ y✝ z✝
  --> ⊢ Ext Ω✝ I✝ (fun t => u (x✝ t) (y✝ t) (z✝ t) + v (x✝ t) (y✝ t) (z✝ t)) ((M + N) / d✝ ^ 2) ∧ Ext Ω✝ I✝ (fun t => U (x✝ t) (y✝ t) (z✝ t) + V (x✝ t) (y✝ t) (z✝ t)) ((M + N) / d✝)
  · simp only [add_div]; /-> ⊢ Ext Ω✝ I✝ … (M / d✝ ^ 2 + N / d✝ ^ 2) ∧ Ext Ω✝ I✝ … (M / d✝ + N / d✝) -/ exact ⟨(h.near f).1.add (g.near f).1, (h.near f).2.add (g.near f).2⟩
  --> C✝ : Chart;  x✝ y✝ z✝ : ℝ → ℝ;  f : Deep C✝ k x✝ y✝ z✝
  --> ⊢ (Dec C✝ (41 / 16) (M + N) fun t => u (x✝ t) (y✝ t) (z✝ t) + v (x✝ t) (y✝ t) (z✝ t)) ∧ Dec C✝ (25 / 16) (M + N) fun t => U (x✝ t) (y✝ t) (z✝ t) + V (x✝ t) (y✝ t) (z✝ t)
  · simp only [Dec, mul_add]; /-> ⊢ Ext C✝.Ω C✝.I (fun s => rexp (41 / 16 * C✝.σ s) * u (x✝ s) (y✝ s) (z✝ s) + rexp (41 / 16 * C✝.σ s) * v (x✝ s) (y✝ s) (z✝ s)) (M + N) ∧ Ext C✝.Ω C✝.I (fun s => rexp (25 / 16 * C✝.σ s) * U (x✝ s) (y✝ s) (z✝ s) + rexp (25 / 16 * C✝.σ s) * V (x✝ s) (y✝ s) (z✝ s)) (M + N) -/ exact ⟨Ext.add (h.deep f).1 (g.deep f).1, Ext.add (h.deep f).2 (g.deep f).2⟩

lemma smul (h : Prof k M u U) (c : ℝ) : Prof k (|c| * M) (fun x y z => c * u x y z) fun x y z => c * U x y z := by
  refine ⟨mul_nonneg (abs_nonneg _) h.nonneg, Measurable.const_mul h.mu c, Measurable.const_mul h.mU c,
    fun s hs x y z => by simp [h.hom s hs, mul_div_assoc], fun f => (h.pot f).mono fun k a => a.mul c, fun f => ?_, fun f => ?_⟩
  --> Ω✝ : Set ℂ;  I✝ : Set ℝ;  x✝ y✝ z✝ : ℝ → ℝ;  f : Near Ω✝ I✝ d✝ x✝ y✝ z✝
  --> ⊢ Ext Ω✝ I✝ (fun t => c * u (x✝ t) (y✝ t) (z✝ t)) (|c| * M / d✝ ^ 2) ∧ Ext Ω✝ I✝ (fun t => c * U (x✝ t) (y✝ t) (z✝ t)) (|c| * M / d✝)
  · simp only [mul_div_assoc]; /-> ⊢ Ext Ω✝ I✝ … (|c| * (M / d✝ ^ 2)) ∧ Ext Ω✝ I✝ … (|c| * (M / d✝)) -/ exact ⟨(h.near f).1.smul c, (h.near f).2.smul c⟩
  --> C✝ : Chart;  x✝ y✝ z✝ : ℝ → ℝ;  f : Deep C✝ k x✝ y✝ z✝
  --> ⊢ (Dec C✝ (41 / 16) (|c| * M) fun t => c * u (x✝ t) (y✝ t) (z✝ t)) ∧ Dec C✝ (25 / 16) (|c| * M) fun t => c * U (x✝ t) (y✝ t) (z✝ t)
  · simp only [Dec, mul_left_comm _ c]; /-> ⊢ Ext C✝.Ω C✝.I (fun s => c * (rexp (41 / 16 * C✝.σ s) * u (x✝ s) (y✝ s) (z✝ s))) (|c| * M) ∧ Ext C✝.Ω C✝.I (fun s => c * (rexp (25 / 16 * C✝.σ s) * U (x✝ s) (y✝ s) (z✝ s))) (|c| * M) -/ exact ⟨Ext.smul (h.deep f).1 c, Ext.smul (h.deep f).2 c⟩

lemma congr (h : Prof k M u U) (e : M = N) (a : ∀ x y z, u x y z = v x y z) (b : ∀ x y z, U x y z = V x y z) : Prof k N v V := by
  rwa [← e, ← funext₃ a, ← funext₃ b]

lemma sum {M : ℕ → ℝ} {u U : ℕ → Tri ℝ} {n : ℕ} (h : ∀ i < n, Prof k (M i) (u i) (U i)) :
    Prof k (∑ i ∈ Finset.range n, M i) (fun x y z => ∑ i ∈ Finset.range n, u i x y z) fun x y z => ∑ i ∈ Finset.range n, U i x y z := by
  induction n with
  | zero =>
    --> h : ∀ i < 0, Prof k (M i) (u i) (U i)
    --> ⊢ Prof k (∑ i ∈ Finset.range 0, M i) (fun x y z => ∑ i ∈ Finset.range 0, u i x y z) fun x y z => ∑ i ∈ Finset.range 0, U i x y z
    have z (Ω I) : Ext Ω I (fun _ => 0) 0 := by simpa using Ext.const 0
    --> z : ∀ (Ω : Set ℂ) (I : Set ℝ), Ext Ω I (fun x => 0) 0
    constructor <;> simp [Meas3, PotAt, Dec, z]
  --> ih : (∀ i < n, Prof k (M i) (u i) (U i)) → Prof k (∑ i ∈ Finset.range n, M i) (fun x y z => ∑ i ∈ Finset.range n, u i x y z) fun x y z => ∑ i ∈ Finset.range n, U i x y z
  --> h : ∀ i < n + 1, Prof k (M i) (u i) (U i)
  --> ⊢ Prof k (∑ i ∈ Finset.range (n + 1), M i) (fun x y z => ∑ i ∈ Finset.range (n + 1), u i x y z) fun x y z => ∑ i ∈ Finset.range (n + 1), U i x y z
  | succ n ih => simpa only [Finset.sum_range_succ] using (ih fun i hi => h i (by omega)).add (h n (by omega))

end Prof

namespace Sources
variable {M c : ℝ} {u U : ℝ → ℝ}

lemma pot (S : Sources M u U) (c0 : 0 ≤ c) (c1 : c ≤ 1) {X Y Z} (F : Frame X Y Z) :
    ∀ᵐ k, PotAt (fun l => u (xi c (X l) (Y l) (Z l)) / Z l ^ 2) k (U (xi c (X k) (Y k) (Z k)) / Z k) := by
  obtain ⟨ν, μ, a, _, mμ, ma, ha, hi, -, rep⟩ := S
  --> ν : Measure ℝ;  μ : ℝ → ℂ;  a : ℝ → ℝ;  left✝ : SFinite ν;  mμ : Measurable μ;  ma : Measurable a
  --> ha : ∀ (y : ℝ), 1 / 2 ≤ a y;  hi : Integrable (fun y => ‖μ y‖ / (a y ^ 2 + 3 / 4)) ν
  --> rep : ∀ (ξ : ℝ), 0 < ξ → ∫ (y : ℝ), μ y / (↑ξ + ↑(a y) ^ 2) ∂ν = ↑(U ξ) ∧ ∫ (y : ℝ), 2 * ↑(a y) * μ y / (↑ξ + ↑(a y) ^ 2) ^ 2 ∂ν = ↑(u ξ)
  obtain ⟨mX, mY, mZ, F⟩ := F
  --> mX : Measurable X;  mY : Measurable Y;  mZ : Measurable Z
  --> F : ∀ᵐ (k : Space), Proper (X k) (Y k) (Z k) ∧ ∀ α ≥ 0, ∀ β ≥ 0, ∀ γ ≥ 0, ∀ a > 0, a ^ 2 = α * β + β * γ + γ * α → PotAt (fun l => 2 * a / (α * X l + β * Y l + γ * Z l) ^ 2) k (1 / (α * X k + β * Y k + γ * Z k))
  filter_upwards [F] with k ⟨pk, hk⟩
  --> k : Space;  pk : Proper (X k) (Y k) (Z k)
  --> hk : ∀ α ≥ 0, ∀ β ≥ 0, ∀ γ ≥ 0, ∀ a > 0, a ^ 2 = α * β + β * γ + γ * α → PotAt (fun l => 2 * a / (α * X l + β * Y l + γ * Z l) ^ 2) k (1 / (α * X k + β * Y k + γ * Z k))
  let D (y l) := (1 - c) * X l + c * Y l + (a y ^ 2 - c * (1 - c)) * Z l
  have eD (y) {l} (h : 0 < Z l) : D y l = (xi c (X l) (Y l) (Z l) + a y ^ 2) * Z l := by simp only [D, xi]; field_simp; /-> ⊢ (1 - c) * X l + c * Y l + (a y ^ 2 - c * (1 - c)) * Z l = (1 - c) * X l + c * Y l - c * (1 - c) * Z l + a y ^ 2 * Z l -/ ring
  have P (y) : PotAt (fun l => 2 * a y / D y l ^ 2) k (1 / D y k) :=
    hk _ (by linarith) _ c0 _ (by nlinarith [ha y, sq_nonneg (c - 1 / 2)]) _ (by linarith [ha y]) (by ring)
  let G (y l) : ℂ := μ y * (ker (l - k) * (2 * a y / D y l ^ 2) : ℝ)
  have mG : Measurable (Function.uncurry G) := by fun_prop
  have z0 := pk.2.2.1; have x0 := pk.xi c
  --> z0 : 0 < Z k;  x0 : 0 < xi c (X k) (Y k) (Z k)
  have iG : Integrable (Function.uncurry G) (ν.prod volume) := by
    refine (integrable_prod_iff mG.aestronglyMeasurable).2 ⟨ae_of_all _ fun y => (P y).1.ofReal.const_mul (μ y),
      (hi.mul_const (4 / Z k)).mono' mG.aestronglyMeasurable.norm.integral_prod_right' (ae_of_all _ fun y => ?_)⟩
    --> y : ℝ
    --> ⊢ ‖∫ (y_1 : Space), ‖Function.uncurry G (y, y_1)‖ ∂volume‖ ≤ ‖μ y‖ / (a y ^ 2 + 3 / 4) * (4 / Z k)
    have := ha y
    --> this : 1 / 2 ≤ a y
    have n (l) : 0 ≤ ker (l - k) * (2 * a y / D y l ^ 2) := mul_nonneg (ker_nonneg _) (by positivity)
    rw [norm_of_nonneg (by positivity)]
    --> ⊢ ∫ (y_1 : Space), ‖Function.uncurry G (y, y_1)‖ ∂volume ≤ ‖μ y‖ / (a y ^ 2 + 3 / 4) * (4 / Z k)
    simp only [Function.uncurry, G, norm_mul, Complex.norm_of_nonneg (n _)]
    --> ⊢ ∫ (y_1 : Space), ‖μ y‖ * (ker (y_1 - k) * (2 * a y / D y y_1 ^ 2)) ∂volume ≤ …
    rw [integral_const_mul, (P y).2, eD y z0, div_mul_eq_mul_div, mul_div_assoc]
    --> ⊢ ‖μ y‖ * (1 / ((xi c (X k) (Y k) (Z k) + a y ^ 2) * Z k)) ≤ ‖μ y‖ * (4 / Z k / (a y ^ 2 + 3 / 4))
    refine mul_le_mul_of_nonneg_left ?_ (norm_nonneg _)
    --> ⊢ 1 / ((xi c (X k) (Y k) (Z k) + a y ^ 2) * Z k) ≤ 4 / Z k / (a y ^ 2 + 3 / 4)
    field_simp; /-> ⊢ a y ^ 2 * 4 + 3 ≤ (xi c (X k) (Y k) (Z k) + a y ^ 2) * 4 ^ 2 -/ nlinarith
  have e : ∀ᵐ l, (∫ y, G y l ∂ν).re = ker (l - k) * (u (xi c (X l) (Y l) (Z l)) / Z l ^ 2) := F.mono fun l ⟨pl, _⟩ => by
    --> l : Space
    --> x✝ : Proper (X l) (Y l) (Z l) ∧ ∀ α ≥ 0, ∀ β ≥ 0, ∀ γ ≥ 0, ∀ a > 0, a ^ 2 = α * β + β * γ + γ * α → PotAt (fun l => 2 * a / (α * X l + β * Y l + γ * Z l) ^ 2) l (1 / (α * X l + β * Y l + γ * Z l))
    --> pl : Proper (X l) (Y l) (Z l)
    --> right✝ : ∀ α ≥ 0, ∀ β ≥ 0, ∀ γ ≥ 0, ∀ a > 0, a ^ 2 = α * β + β * γ + γ * α → PotAt (fun l => 2 * a / (α * X l + β * Y l + γ * Z l) ^ 2) l (1 / (α * X l + β * Y l + γ * Z l))
    --> ⊢ (∫ (y : ℝ), G y l ∂ν).re = ker (l - k) * (u (xi c (X l) (Y l) (Z l)) / Z l ^ 2)
    refine (congrArg Complex.re ?_).trans (Complex.ofReal_re _)
    --> ⊢ ∫ (y : ℝ), G y l ∂ν = ↑(ker (l - k) * (u (xi c (X l) (Y l) (Z l)) / Z l ^ 2))
    simp only [G, eD _ pl.2.2.1]; push_cast
    --> ⊢ ∫ (y : ℝ), μ y * (↑(ker (l - k)) * (2 * ↑(a y) / ((↑(xi c (X l) (Y l) (Z l)) + ↑(a y) ^ 2) * ↑(Z l)) ^ 2)) ∂ν = ↑(ker (l - k)) * (↑(u (xi c (X l) (Y l) (Z l))) / ↑(Z l) ^ 2)
    rw [← (rep _ (pl.xi c)).2, ← integral_div, ← integral_const_mul]
    --> ⊢ … = ∫ (a_1 : ℝ), ↑(ker (l - k)) * (2 * ↑(a a_1) * μ a_1 / (↑(xi c (X l) (Y l) (Z l)) + ↑(a a_1) ^ 2) ^ 2 / ↑(Z l) ^ 2) ∂ν
    congr 1; ext y; rw [mul_pow, ← div_div]; /-> y : ℝ  ⊢ μ y * (↑(ker (l - k)) * (2 * ↑(a y) / … ^ 2 / ↑(Z l) ^ 2)) = ↑(ker (l - k)) * (2 * ↑(a y) * μ y / (↑(xi c (X l) (Y l) (Z l)) + ↑(a y) ^ 2) ^ 2 / ↑(Z l) ^ 2) -/ ring
  refine ⟨iG.integral_prod_right.re.congr e, ?_⟩
  --> ⊢ ∫ (l : Space), ker (l - k) * … l = U (xi c (X k) (Y k) (Z k)) / Z k
  rw [← integral_congr_ae e]
  --> ⊢ ∫ (a : Space), (∫ (y : ℝ), G y a ∂ν).re = U (xi c (X k) (Y k) (Z k)) / Z k
  refine (integral_re iG.integral_prod_right).trans ((congrArg Complex.re ((integral_integral_swap iG).symm.trans ?_)).trans (Complex.ofReal_re _))
  --> ⊢ ∫ (x : ℝ), ∫ (y : Space), G x y ∂ν = ↑(U (xi c (X k) (Y k) (Z k)) / Z k)
  simp only [G, integral_const_mul, integral_complex_ofReal, (P _).2, eD _ z0]; push_cast
  --> ⊢ ∫ (x : ℝ), μ x * (1 / ((↑(xi c (X k) (Y k) (Z k)) + ↑(a x) ^ 2) * ↑(Z k))) ∂ν = ↑(U (xi c (X k) (Y k) (Z k))) / ↑(Z k)
  rw [← (rep _ x0).1, ← integral_div]
  --> ⊢ … = ∫ (a_1 : ℝ), μ a_1 / (↑(xi c (X k) (Y k) (Z k)) + ↑(a a_1) ^ 2) / ↑(Z k) ∂ν
  simp only [mul_one_div, div_div]

lemma ext (S : Sources M u U) {Ω I x y z X Y Z} {d : ℝ} (hx : Hol Ω I x X) (hy : Hol Ω I y Y) (hz : Hol Ω I z Z) (hd : 0 < d)
    (p : ∀ t ∈ I, 0 < xi c (x t) (y t) (z t))
    (h : ∀ w ∈ Ω, ∀ g : ℝ, 0 ≤ g → 1 / 4 ≤ g + c * (1 - c) → d * (1 + g) ≤ ‖(1 - c : ℝ) * X w + c * Y w + g * Z w‖) :
    Ext Ω I (fun t => u (xi c (x t) (y t) (z t)) / z t ^ 2) (M / d ^ 2) ∧ Ext Ω I (fun t => U (xi c (x t) (y t) (z t)) / z t) (M / d) := by
  obtain ⟨ν, μ, a, _, mμ, ma, ha, hi, hM, rep⟩ := S
  --> ν : Measure ℝ;  μ : ℝ → ℂ;  a : ℝ → ℝ;  left✝ : SFinite ν;  mμ : Measurable μ;  ma : Measurable a
  --> ha : ∀ (y : ℝ), 1 / 2 ≤ a y;  hi : Integrable (fun y => ‖μ y‖ / (a y ^ 2 + 3 / 4)) ν
  --> hM : 2 * ∫ (y : ℝ), ‖μ y‖ / (a y ^ 2 + 3 / 4) ∂ν ≤ M
  --> rep : ∀ (ξ : ℝ), 0 < ξ → ∫ (y : ℝ), μ y / (↑ξ + ↑(a y) ^ 2) ∂ν = ↑(U ξ) ∧ ∫ (y : ℝ), 2 * ↑(a y) * μ y / (↑ξ + ↑(a y) ^ 2) ^ 2 ∂ν = ↑(u ξ)
  let Ξ (w) := ((1 - c) * X w + c * Y w) / Z w - c * (1 - c)
  have eΞ (t) (ht : t ∈ I) : Ξ t = xi c (x t) (y t) (z t) := by simp [Ξ, xi, hx.2 t ht, hy.2 t ht, hz.2 t ht]
  have nz (w) (hw : w ∈ Ω) : Z w ≠ 0 := fun e => by
    --> w : ℂ;  hw : w ∈ Ω;  e : Z w = 0  ⊢ False
    obtain ⟨g, g1, g2, g3⟩ := ((eventually_ge_atTop 0).and ((eventually_ge_atTop (1 / 4 - c * (1 - c))).and
      (eventually_ge_atTop (‖(1 - c : ℝ) * X w + c * Y w‖ / d)))).exists
    --> g : ℝ;  g1 : 0 ≤ g;  g2 : 1 / 4 - c * (1 - c) ≤ g;  g3 : ‖↑(1 - c) * X w + ↑c * Y w‖ / d ≤ g
    have := h w hw g g1 (by linarith)
    --> this : d * (1 + g) ≤ ‖↑(1 - c) * X w + ↑c * Y w + ↑g * Z w‖
    rw [e, mul_zero, add_zero] at this; rw [div_le_iff₀ hd] at g3; /-> g3 : ‖↑(1 - c) * X w + ↑c * Y w‖ ≤ g * d;  this : d * (1 + g) ≤ ‖↑(1 - c) * X w + ↑c * Y w‖ -/ linarith
  have dΞ (w) (hw : w ∈ Ω) : DifferentiableAt ℂ Ξ w :=
    ((((hx.1 w hw).const_mul _).add ((hy.1 w hw).const_mul _)).div (hz.1 w hw) (nz w hw)).sub_const _
  have low (w) (hw : w ∈ Ω) (y) : d / ‖Z w‖ * (a y ^ 2 + 3 / 4) ≤ ‖Ξ w + (a y ^ 2 : ℝ)‖ := by
    have := nz w hw; have := ha y; have := sq_nonneg (c - 1 / 2)
    --> this✝¹ : Z w ≠ 0;  this✝ : 1 / 2 ≤ a y;  this : 0 ≤ (c - 1 / 2) ^ 2
    rw [div_mul_eq_mul_div, div_le_iff₀ (by positivity), ← norm_mul]
    --> ⊢ d * (a y ^ 2 + 3 / 4) ≤ ‖(Ξ w + ↑(a y ^ 2)) * Z w‖
    refine le_trans (by nlinarith) ((h w hw (a y ^ 2 - c * (1 - c)) (by nlinarith) (by nlinarith)).trans_eq (congrArg _ ?_))
    --> ⊢ ↑(1 - c) * X w + ↑c * Y w + ↑(a y ^ 2 - c * (1 - c)) * Z w = (Ξ w + ↑(a y ^ 2)) * Z w
    simp only [Ξ]; push_cast; field_simp; /-> ⊢ (1 - ↑c) * X w + ↑c * Y w + (↑(a y) ^ 2 - ↑c * (1 - ↑c)) * Z w = (1 - ↑c) * X w + ↑c * Y w - ↑c * (1 - ↑c) * Z w + ↑(a y) ^ 2 * Z w -/ ring
  have w1 (y) : 1 ≤ a y ^ 2 + 3 / 4 := by nlinarith [ha y]
  have le (y) : ‖2 * a y * μ y‖ / (a y ^ 2 + 3 / 4) ^ 2 ≤ 2 * (‖μ y‖ / (a y ^ 2 + 3 / 4)) := by
    rw [norm_mul, norm_mul, Complex.norm_of_nonneg (by linarith [ha y]), Complex.norm_ofNat]
    --> ⊢ 2 * a y * ‖μ y‖ / (a y ^ 2 + 3 / 4) ^ 2 ≤ 2 * (‖μ y‖ / (a y ^ 2 + 3 / 4))
    field_simp; /-> ⊢ a y * ‖μ y‖ * 4 ≤ ‖μ y‖ * (a y ^ 2 * 4 + 3) -/ nlinarith [norm_nonneg (μ y), mul_nonneg (norm_nonneg (μ y)) (sq_nonneg (a y - 1 / 2))]
  have i2 : Integrable (fun y => ‖2 * a y * μ y‖ / (a y ^ 2 + 3 / 4) ^ 2) ν := (hi.const_mul 2).mono'
    (Measurable.aestronglyMeasurable (by fun_prop)) (ae_of_all _ fun y => by rw [norm_of_nonneg (by positivity)]; /-> hy : Hol Ω I y✝ Y;  p : ∀ t ∈ I, 0 < xi c (x t) (y✝ t) (z t);  eΞ : ∀ t ∈ I, Ξ ↑t = ↑(xi c (x t) (y✝ t) (z t));  y : ℝ  ⊢ ‖2 * ↑(a y) * μ y‖ / (a y ^ 2 + 3 / 4) ^ 2 ≤ 2 * (‖μ y‖ / (a y ^ 2 + 3 / 4)) -/ exact le y)
  refine ⟨⟨fun w => (∫ y, 2 * a y * μ y / (Ξ w + (a y ^ 2 : ℝ)) ^ 2 ∂ν) / Z w ^ 2, fun w hw => ?_,
      fun t ht => by simp [eΞ t ht, hz.2 t ht, (rep _ (p t ht)).2]⟩,
    ⟨fun w => (∫ y, μ y / (Ξ w + (a y ^ 2 : ℝ)) ^ 1 ∂ν) / Z w, fun w hw => ?_,
      fun t ht => by simp [eΞ t ht, hz.2 t ht, (rep _ (p t ht)).1]⟩⟩ <;> have n := norm_pos_iff.2 (nz w hw)
  --> w : ℂ;  hw : w ∈ Ω;  n : 0 < ‖Z w‖
  --> ⊢ DifferentiableAt ℂ (fun w => (∫ (y : ℝ), 2 * ↑(a y) * μ y / (Ξ w + ↑(a y ^ 2)) ^ 2 ∂ν) / Z w ^ 2) w ∧ ‖(fun w => (∫ (y : ℝ), 2 * ↑(a y) * μ y / (Ξ w + ↑(a y ^ 2)) ^ 2 ∂ν) / Z w ^ 2) w‖ ≤ M / d ^ 2
  · obtain ⟨-, b, -, D⟩ := stieltjes_deriv (μ := fun y => 2 * a y * μ y) (by fun_prop) (by fun_prop) 1 w1 i2 (div_pos hd n) (low w hw)
    --> b : ‖∫ (y : ℝ), 2 * ↑(a y) * μ y / (Ξ w + ↑(a y ^ 2)) ^ (1 + 1) ∂ν‖ ≤ (∫ (y : ℝ), ‖2 * ↑(a y) * μ y‖ / (a y ^ 2 + 3 / 4) ^ (1 + 1) ∂ν) / (d / ‖Z w‖) ^ (1 + 1)
    --> D : HasDerivAt (fun Z => ∫ (y : ℝ), 2 * ↑(a y) * μ y / (Z + ↑(a y ^ 2)) ^ (1 + 1) ∂ν) (∫ (y : ℝ), -((↑1 + 1) * (2 * ↑(a y) * μ y) / (Ξ w + ↑(a y ^ 2)) ^ (1 + 2)) ∂ν) (Ξ w)
    refine ⟨(D.differentiableAt.comp w (dΞ w hw)).div ((hz.1 w hw).pow 2) (pow_ne_zero _ (nz w hw)), ?_⟩
    --> ⊢ ‖(fun w => (∫ (y : ℝ), 2 * ↑(a y) * μ y / (Ξ w + ↑(a y ^ 2)) ^ 2 ∂ν) / Z w ^ 2) w‖ ≤ M / d ^ 2
    rw [norm_div, norm_pow, div_le_iff₀ (by positivity), div_mul, ← div_pow]
    --> ⊢ ‖∫ (y : ℝ), 2 * ↑(a y) * μ y / (Ξ w + ↑(a y ^ 2)) ^ 2 ∂ν‖ ≤ M / (d / ‖Z w‖) ^ 2
    exact b.trans (div_le_div_of_nonneg_right ((integral_mono i2 (hi.const_mul 2) le).trans (by rwa [integral_const_mul])) (by positivity))
  --> w : ℂ;  hw : w ∈ Ω;  n : 0 < ‖Z w‖
  --> ⊢ DifferentiableAt ℂ (fun w => (∫ (y : ℝ), μ y / (Ξ w + ↑(a y ^ 2)) ^ 1 ∂ν) / Z w) w ∧ ‖(fun w => (∫ (y : ℝ), μ y / (Ξ w + ↑(a y ^ 2)) ^ 1 ∂ν) / Z w) w‖ ≤ M / d
  · obtain ⟨-, b, -, D⟩ := stieltjes_deriv (ν := ν) mμ (by fun_prop) 0 w1 (by simpa using hi) (div_pos hd n) (low w hw)
    --> b : ‖∫ (y : ℝ), μ y / (Ξ w + ↑(a y ^ 2)) ^ (0 + 1) ∂ν‖ ≤ (∫ (y : ℝ), ‖μ y‖ / (a y ^ 2 + 3 / 4) ^ (0 + 1) ∂ν) / (d / ‖Z w‖) ^ (0 + 1)
    --> D : HasDerivAt (fun Z => ∫ (y : ℝ), μ y / (Z + ↑(a y ^ 2)) ^ (0 + 1) ∂ν) (∫ (y : ℝ), -((↑0 + 1) * μ y / (Ξ w + ↑(a y ^ 2)) ^ (0 + 2)) ∂ν) (Ξ w)
    refine ⟨(D.differentiableAt.comp w (dΞ w hw)).div (hz.1 w hw) (nz w hw), ?_⟩
    --> ⊢ ‖(fun w => (∫ (y : ℝ), μ y / (Ξ w + ↑(a y ^ 2)) ^ 1 ∂ν) / Z w) w‖ ≤ M / d
    rw [norm_div, div_le_iff₀ n, div_mul]
    --> ⊢ ‖∫ (y : ℝ), μ y / (Ξ w + ↑(a y ^ 2)) ^ 1 ∂ν‖ ≤ M / (d / ‖Z w‖)
    refine b.trans ?_
    --> ⊢ (∫ (y : ℝ), ‖μ y‖ / (a y ^ 2 + 3 / 4) ^ (0 + 1) ∂ν) / (d / ‖Z w‖) ^ (0 + 1) ≤ M / (d / ‖Z w‖)
    simp only [zero_add, pow_one]; gcongr
    --> ⊢ ∫ (y : ℝ), ‖μ y‖ / (a y ^ 2 + 3 / 4) ∂ν ≤ M
    linarith [show 0 ≤ ∫ y, ‖μ y‖ / (a y ^ 2 + 3 / 4) ∂ν by positivity]

end Sources

lemma xi_scale (c) {s : ℝ} (hs : s ≠ 0) (x y z) : xi c (s * x) (s * y) (s * z) = xi c x y z := by
  simp only [xi, mul_left_comm _ s, ← mul_add, mul_div_mul_left _ _ hs]

lemma norm_decay {z : ℂ} (hz : 0 ≤ z.re) : ‖Complex.exp (-z)‖ ≤ 1 := by simpa [Complex.norm_exp]

lemma cusp_re {k p q : ℝ} (hk : 6 ≤ k) (hp : |p| ≤ 2) (hq : |q| ≤ 1 / 4) {z T : ℂ} (hz : 0 ≤ z.re) (hT : ‖T‖ ≤ k / 12) :
    (0.9 * k) ^ 2 ≤ ((k ^ 2 : ℝ) + (k * p * T + T ^ 2 + q * Complex.exp (-z) ^ 2)).re := by
  have e := norm_decay hz
  --> e : ‖Complex.exp (-z)‖ ≤ 1
  have : ‖k * p * T + T ^ 2 + q * Complex.exp (-z) ^ 2‖ ≤ k * 2 * (k / 12) + (k / 12) ^ 2 + 1 / 4 * 1 ^ 2 := by
    refine norm_add₃_le.trans ?_
    --> ⊢ ‖↑k * ↑p * T‖ + ‖T ^ 2‖ + ‖↑q * Complex.exp (-z) ^ 2‖ ≤ k * 2 * (k / 12) + (k / 12) ^ 2 + 1 / 4 * 1 ^ 2
    simp only [norm_mul, norm_pow, Complex.norm_real, norm_eq_abs, abs_of_nonneg (show 0 ≤ k by linarith)]; /-> ⊢ k * |p| * ‖T‖ + ‖T‖ ^ 2 + |q| * ‖Complex.exp (-z)‖ ^ 2 ≤ k * 2 * (k / 12) + (k / 12) ^ 2 + 1 / 4 * 1 ^ 2 -/ gcongr
  have := (abs_le.1 ((Complex.abs_re_le_norm _).trans this)).1
  --> this : -(k * 2 * (k / 12) + (k / 12) ^ 2 + 1 / 4 * 1 ^ 2) ≤ (↑k * ↑p * T + T ^ 2 + ↑q * Complex.exp (-z) ^ 2).re
  rw [Complex.add_re, Complex.ofReal_re]; /-> ⊢ (0.9 * k) ^ 2 ≤ k ^ 2 + (↑k * ↑p * T + T ^ 2 + ↑q * Complex.exp (-z) ^ 2).re -/ nlinarith

lemma Far.dec {C k r M c f x y z} (h : Far (0.9 * k) r M f) (hk : 6 ≤ k) (hr : 0 ≤ r) (c0 : 0 ≤ c) (c1 : c ≤ 1) (D : Cusp C k x y z) :
    Dec C r M fun s => f (xi c (x s) (y s) (z s)) := by
  obtain ⟨t, ⟨⟨T, hT, eT⟩, ht⟩, rfl, rfl, rfl⟩ := D
  --> t : ℝ → ℝ;  ht : ∀ s ∈ C.I, |t s| < 1 / 2;  T : ℂ → ℂ
  --> hT : ∀ z ∈ C.Ω, DifferentiableAt ℂ T z ∧ ‖T z‖ ≤ k / 12
  --> eT : ∀ x ∈ C.I, T ↑x = ↑((fun s => rexp (-1 * C.σ s) * t s) x)
  --> ⊢ Dec C r M fun s => f (xi c ((fun s => (k * rexp (C.σ s) + t s) ^ 2) s) ((fun s => (k * rexp (C.σ s) - t s) ^ 2) s) ((fun x => 1) s))
  obtain ⟨F, hF, eF⟩ := h
  --> F : ℂ → ℂ;  hF : ∀ z ∈ {z | 0.9 * k ≤ rexp z.re}, DifferentiableAt ℂ F z ∧ ‖F z‖ ≤ M
  --> eF : ∀ x ∈ univ, F ↑x = ↑((fun x => rexp (r * x) * f (rexp x ^ 2)) x)
  let Q (z : ℂ) := (k ^ 2 : ℝ) + (k * (2 * (1 - 2 * c) : ℝ) * T z + T z ^ 2 + (-(c * (1 - c)) : ℝ) * Complex.exp (-C.S z) ^ 2)
  have hQ {z : ℂ} (hz : z ∈ C.Ω) : (0.9 * k) ^ 2 ≤ (Q z).re := cusp_re hk (abs_le.2 ⟨by linarith, by linarith⟩)
    (abs_le.2 ⟨by nlinarith [sq_nonneg (c - 1 / 2)], by nlinarith⟩) (C.re z hz) (hT z hz).2
  have k0 : 0 < (0.9 * k) ^ 2 := by positivity
  refine ⟨fun z => Complex.exp ((-r : ℝ) * (Complex.log (Q z) / 2)) * F (C.S z + Complex.log (Q z) / 2), fun z hz => ?_, fun s hs => ?_⟩
  --> z : ℂ;  hz : z ∈ C.Ω
  --> ⊢ DifferentiableAt ℂ (fun z => Complex.exp (↑(-r) * (Complex.log (Q z) / 2)) * F (C.S z + Complex.log (Q z) / 2)) z ∧ ‖(fun z => Complex.exp (↑(-r) * (Complex.log (Q z) / 2)) * F (C.S z + Complex.log (Q z) / 2)) z‖ ≤ M
  · have l : log (0.9 * k) ≤ (Complex.log (Q z) / 2).re := by
      have := log_le_log k0 ((hQ hz).trans (Complex.re_le_norm _))
      --> this : log ((0.9 * k) ^ 2) ≤ log ‖Q z‖
      rw [log_pow] at this; rw [Complex.div_ofNat_re, Complex.log_re]; push_cast at this; /-> this : 2 * log (0.9 * k) ≤ log ‖Q z‖  ⊢ log (0.9 * k) ≤ log ‖Q z‖ / 2 -/ linarith
    have l0 : 0 ≤ log (0.9 * k) := log_nonneg (by linarith)
    obtain ⟨f1, f2⟩ := hF (C.S z + Complex.log (Q z) / 2) ((log_le_iff_le_exp (by positivity)).1 (by rw [Complex.add_re]; /-> ⊢ log (0.9 * k) ≤ (C.S z).re + (Complex.log (Q z) / 2).re -/ linarith [C.re z hz]))
    --> f1 : DifferentiableAt ℂ F (C.S z + Complex.log (Q z) / 2)
    --> f2 : ‖F (C.S z + Complex.log (Q z) / 2)‖ ≤ M
    have dS := C.hol.1 z hz; have dT := (hT z hz).1
    --> dS : DifferentiableAt ℂ C.S z;  dT : DifferentiableAt ℂ T z
    have d : DifferentiableAt ℂ (fun z => Complex.log (Q z) / 2) z := (DifferentiableAt.clog (by fun_prop) (.inl (k0.trans_le (hQ hz)))).div_const 2
    refine ⟨(d.const_mul _).cexp.mul (f1.comp z (dS.add d)), (norm_mul_le_of_le (r₁ := 1) ?_ f2).trans_eq (one_mul _)⟩
    --> ⊢ ‖Complex.exp (↑(-r) * (Complex.log (Q z) / 2))‖ ≤ 1
    rw [Complex.norm_exp, Complex.re_ofReal_mul, exp_le_one_iff]; /-> ⊢ -r * (Complex.log (Q z) / 2).re ≤ 0 -/ nlinarith
  --> s : ℝ;  hs : s ∈ C.I
  --> ⊢ (fun z => Complex.exp (↑(-r) * (Complex.log (Q z) / 2)) * F (C.S z + Complex.log (Q z) / 2)) ↑s = ↑((fun s => rexp (r * C.σ s) * (fun s => …) s) s)
  · have p := (proper_sides (k := k * exp (C.σ s)) (by nlinarith [one_le_exp (C.pos s hs)]) (ht s hs)).xi c
    --> p : 0 < xi c ((k * rexp (C.σ s) + t s) ^ 2) ((k * rexp (C.σ s) - t s) ^ 2) 1
    have e : Q s = (xi c ((k * exp (C.σ s) + t s) ^ 2) ((k * exp (C.σ s) - t s) ^ 2) 1 / exp (C.σ s) ^ 2 : ℝ) := by
      simp only [Q, xi, Complex.exp_neg, eT s hs, C.hol.2 s hs, neg_one_mul, exp_neg]; push_cast; field_simp; /-> ⊢ ↑k ^ 2 * Complex.exp ↑(C.σ s) ^ 2 + (↑(t s) * (↑k * 2 * (1 - 2 * ↑c) * Complex.exp ↑(C.σ s) + ↑(t s)) + -(↑c * (1 - ↑c))) = (1 - ↑c) * (↑k * Complex.exp ↑(C.σ s) + ↑(t s)) ^ 2 + ↑c * (↑k * Complex.exp ↑(C.σ s) - ↑(t s)) ^ 2 - ↑c * (1 - ↑c) -/ ring
    beta_reduce
    --> ⊢ Complex.exp (↑(-r) * (Complex.log (Q ↑s) / 2)) * F (C.S ↑s + Complex.log (Q ↑s) / 2) = ↑(rexp (r * C.σ s) * f (xi c ((k * rexp (C.σ s) + t s) ^ 2) ((k * rexp (C.σ s) - t s) ^ 2) 1))
    generalize xi c _ _ _ = ξ at p e
    --> ξ : ℝ;  p : 0 < ξ;  e : Q ↑s = ↑(ξ / rexp (C.σ s) ^ 2)  ⊢ … = ↑(rexp (r * C.σ s) * f ξ)
    have l : Complex.log (Q s) / 2 = (log ξ / 2 - C.σ s : ℝ) := by
      rw [e, ← Complex.ofReal_log (by positivity), log_div p.ne' (by positivity)]; simp; /-> ⊢ (↑(log ξ) - 2 * ↑(C.σ s)) / 2 = ↑(log ξ) / 2 - ↑(C.σ s) -/ ring
    rw [l, C.hol.2 s hs, ← Complex.ofReal_add, eF _ trivial, add_sub_cancel]
    --> ⊢ Complex.exp (↑(-r) * ↑(log ξ / 2 - C.σ s)) * ↑((fun x => rexp (r * x) * f (rexp x ^ 2)) (log ξ / 2)) = ↑(rexp (r * C.σ s) * f ξ)
    norm_cast; beta_reduce
    --> ⊢ rexp (-r * (log ξ / 2 - C.σ s)) * (rexp (r * (log ξ / 2)) * f (rexp (log ξ / 2) ^ 2)) = rexp (r * C.σ s) * f ξ
    rw [sq, ← exp_add, add_halves, exp_log p, ← mul_assoc, ← exp_add]; congr 2; /-> ⊢ -r * (log ξ / 2 - C.σ s) + r * (log ξ / 2) = r * C.σ s -/ ring

/-- A function of the distance from a point between two of the corners. -/
lemma Sources.prof {k M c u U} (S : Sources M u U) (mu : Measurable u) (mU : Measurable U) (hk : 6 ≤ k)
    (far : Far (0.9 * k) (41 / 16) M u ∧ Far (0.9 * k) (25 / 16) M U) (c0 : 0 ≤ c) (c1 : c ≤ 1) :
    Prof k M (fun x y z => u (xi c x y z) / z ^ 2) fun x y z => U (xi c x y z) / z := by
  refine ⟨by obtain ⟨_, _, _, _, _, _, _, _, h, _⟩ := S; exact le_trans (by positivity) h,
    by unfold Meas3 xi; fun_prop, by unfold Meas3 xi; fun_prop, fun s hs x y z => by rw [xi_scale c hs.ne']; /-> s : ℝ;  hs : s > 0;  x y z : ℝ  ⊢ u (xi c x y z) / (s * z) ^ 2 = u (xi c x y z) / z ^ 2 / s ^ 2 ∧ U (xi c x y z) / (s * z) = U (xi c x y z) / z / s -/ constructor <;> ring,
    S.pot c0 c1, fun ⟨X, Y, Z, hx, hy, hz, hd, p, h⟩ => S.ext hx hy hz hd (fun t ht => (p t ht).xi c) fun w hw g g0 _ => by
      --> Ω✝ : Set ℂ;  I✝ : Set ℝ;  x✝¹ : Near Ω✝ I✝ d✝ x✝² y✝ z✝;  X Y Z : ℂ → ℂ;  hx : Hol Ω✝ I✝ x✝² X
      --> hy : Hol Ω✝ I✝ y✝ Y;  hz : Hol Ω✝ I✝ z✝ Z;  hd : 0 < d✝;  p : ∀ t ∈ I✝, Proper (x✝² t) (y✝ t) (z✝ t)
      --> h : ∀ w ∈ Ω✝, ∀ (α β γ : ℝ), 0 ≤ α → 0 ≤ β → 0 ≤ γ → d✝ * (α + β + γ) ≤ ‖↑α * X w + ↑β * Y w + ↑γ * Z w‖
      --> w : ℂ;  hw : w ∈ Ω✝;  g : ℝ;  g0 : 0 ≤ g;  x✝ : 1 / 4 ≤ g + c * (1 - c)
      --> ⊢ d✝ * (1 + g) ≤ ‖↑(1 - c) * X w + ↑c * Y w + ↑g * Z w‖
      simpa using h w hw (1 - c) c g (by linarith) c0 g0, fun {K x y z} D => ?_⟩
  --> K : Chart;  x y z : ℝ → ℝ;  D : Deep K k x y z
  --> ⊢ (Dec K (41 / 16) M fun t => u (xi c (x t) (y t) (z t)) / z t ^ 2) ∧ Dec K (25 / 16) M fun t => U (xi c (x t) (y t) (z t)) / z t
  rcases D with C | D
  --> C : Cusp K k x y z
  · have := And.intro (far.1.dec hk (by norm_num) c0 c1 C) (far.2.dec hk (by norm_num) c0 c1 C)
    --> this : (Dec K (41 / 16) M fun s => u (xi c (x s) (y s) (z s))) ∧ Dec K (25 / 16) M fun s => U (xi c (x s) (y s) (z s))
    obtain ⟨-, -, -, -, rfl⟩ := C
    --> this : (Dec K (41 / 16) M fun s => u (xi c (x s) (y s) ((fun x => 1) s))) ∧ Dec K (25 / 16) M fun s => U (xi c (x s) (y s) ((fun x => 1) s))
    --> ⊢ (Dec K (41 / 16) M fun t => u (xi c (x t) (y t) ((fun x => 1) t)) / (fun x => 1) t ^ 2) ∧ Dec K (25 / 16) M fun t => U (xi c (x t) (y t) ((fun x => 1) t)) / (fun x => 1) t
    simpa using this
  --> D : Cusp K k y z x ∨ Cusp K k z x y
  have big {x y z} (C : Cusp K k x y z) : ∃ X, Hol K.Ω K.I (fun s => exp (-K.σ s) ^ 2 * x s) X ∧ ∀ w ∈ K.Ω, 29 ≤ (X w).re := by
    obtain ⟨t, ⟨⟨T, hT, eT⟩, ht⟩, rfl, -⟩ := C
    --> D : Cusp K k y✝ z✝ x ∨ Cusp K k z✝ x y✝;  t : ℝ → ℝ;  ht : ∀ s ∈ K.I, |t s| < 1 / 2;  T : ℂ → ℂ
    --> hT : ∀ z ∈ K.Ω, DifferentiableAt ℂ T z ∧ ‖T z‖ ≤ k / 12
    --> eT : ∀ x ∈ K.I, T ↑x = ↑((fun s => rexp (-1 * K.σ s) * t s) x)
    --> ⊢ ∃ X, Hol K.Ω K.I (fun s => rexp (-K.σ s) ^ 2 * (fun s => (k * rexp (K.σ s) + t s) ^ 2) s) X ∧ ∀ w ∈ K.Ω, 29 ≤ (X w).re
    refine ⟨_, ⟨?_, ?_⟩, fun w hw => le_trans (by nlinarith) (cusp_re (p := 2) (q := 0) hk (by simp) (by simp) (K.re w hw) (hT w hw).2)⟩
    --> ⊢ ∀ z ∈ K.Ω, DifferentiableAt ℂ (fun w => ↑(k ^ 2) + (↑k * ↑2 * T w + T w ^ 2 + ↑0 * Complex.exp (-K.S w) ^ 2)) z
    · intro z hz; have dS := K.hol.1 z hz; have dT := (hT z hz).1; /-> D : Cusp K k y✝ z✝¹ x ∨ Cusp K k z✝¹ x y✝;  z : ℂ;  hz : z ∈ K.Ω;  dS : DifferentiableAt ℂ K.S z;  dT : DifferentiableAt ℂ T z -/ fun_prop
    --> ⊢ ∀ x ∈ K.I, ↑(k ^ 2) + (↑k * ↑2 * T ↑x + T ↑x ^ 2 + ↑0 * Complex.exp (-K.S ↑x) ^ 2) = ↑(… x)
    · intro s hs; simp only [eT s hs, neg_one_mul, exp_neg]; push_cast; field_simp; /-> s : ℝ;  hs : s ∈ K.I  ⊢ ↑k ^ 2 * Complex.exp ↑(K.σ s) ^ 2 + (↑(t s) * (↑k * 2 * Complex.exp ↑(K.σ s) + ↑(t s)) + Complex.exp ↑(K.σ s) ^ 2 * 0 * Complex.exp (-K.S ↑s) ^ 2) = (↑k * Complex.exp ↑(K.σ s) + ↑(t s)) ^ 2 -/ ring
  have small {x y z} (C : Cusp K k x y z) : ∃ X, Hol K.Ω K.I (fun s => exp (-K.σ s) ^ 2 * z s) X ∧
      (∀ w ∈ K.Ω, -1 ≤ (X w).re) ∧ ∀ s ∈ K.I, Proper (x s) (y s) (z s) := by
    obtain ⟨t, ht, rfl, rfl, rfl⟩ := C
    --> D : Cusp K k y z x ∨ Cusp K k z x y;  t : ℝ → ℝ;  ht : Tilt K k t
    --> ⊢ ∃ X, Hol K.Ω K.I (fun s => rexp (-K.σ s) ^ 2 * (fun x => 1) s) X ∧ (∀ w ∈ K.Ω, -1 ≤ (X w).re) ∧ ∀ s ∈ K.I, Proper ((fun s => (k * rexp (K.σ s) + t s) ^ 2) s) ((fun s => (k * rexp (K.σ s) - t s) ^ 2) s) ((fun x => 1) s)
    exact ⟨fun w => Complex.exp (-K.S w) ^ 2, ⟨fun z hz => (K.hol.1 z hz).neg.cexp.pow 2, fun s hs => by simp [K.hol.2 s hs]⟩,
      fun w hw => (abs_le.1 ((Complex.abs_re_le_norm _).trans (by rw [norm_pow]; exact pow_le_one₀ (norm_nonneg _) (norm_decay (K.re w hw))))).1,
      fun s hs => proper_sides (by nlinarith [one_le_exp (K.pos s hs)]) (ht.2 s hs)⟩
  obtain ⟨X, Y, Z, hx, hy, hz, p, h⟩ : ∃ X Y Z, Hol K.Ω K.I (fun s => exp (-K.σ s) ^ 2 * x s) X ∧
      Hol K.Ω K.I (fun s => exp (-K.σ s) ^ 2 * y s) Y ∧ Hol K.Ω K.I (fun s => exp (-K.σ s) ^ 2 * z s) Z ∧
      (∀ s ∈ K.I, Proper (x s) (y s) (z s)) ∧ ∀ w ∈ K.Ω, ∀ g : ℝ, 0 ≤ g → 1 / 4 ≤ g + c * (1 - c) →
        1 + g ≤ (1 - c) * (X w).re + c * (Y w).re + g * (Z w).re := by
    rcases D with C | C <;> obtain ⟨A, a, a'⟩ := big C <;> obtain ⟨B, b, b'⟩ := big C.swap <;> obtain ⟨E, e, e', p⟩ := small C
    --> C : Cusp K k y z x;  A : ℂ → ℂ;  a : Hol K.Ω K.I (fun s => rexp (-K.σ s) ^ 2 * y s) A
    --> a' : ∀ w ∈ K.Ω, 29 ≤ (A w).re;  B : ℂ → ℂ;  b : Hol K.Ω K.I (fun s => rexp (-K.σ s) ^ 2 * z s) B
    --> b' : ∀ w ∈ K.Ω, 29 ≤ (B w).re;  E : ℂ → ℂ;  e : Hol K.Ω K.I (fun s => rexp (-K.σ s) ^ 2 * x s) E
    --> e' : ∀ w ∈ K.Ω, -1 ≤ (E w).re;  p : ∀ s ∈ K.I, Proper (y s) (z s) (x s)
    · exact ⟨E, A, B, e, a, b, fun s hs => (p s hs).perm.2.perm.2, fun w hw g _ _ => by nlinarith [a' w hw, b' w hw, e' w hw]⟩
    --> C : Cusp K k z x y;  A : ℂ → ℂ;  a : Hol K.Ω K.I (fun s => rexp (-K.σ s) ^ 2 * z s) A
    --> a' : ∀ w ∈ K.Ω, 29 ≤ (A w).re;  B : ℂ → ℂ;  b : Hol K.Ω K.I (fun s => rexp (-K.σ s) ^ 2 * x s) B
    --> b' : ∀ w ∈ K.Ω, 29 ≤ (B w).re;  E : ℂ → ℂ;  e : Hol K.Ω K.I (fun s => rexp (-K.σ s) ^ 2 * y s) E
    --> e' : ∀ w ∈ K.Ω, -1 ≤ (E w).re;  p : ∀ s ∈ K.I, Proper (z s) (x s) (y s)
    · exact ⟨B, E, A, b, e, a, fun s hs => (p s hs).perm.2, fun w hw g _ _ => by nlinarith [a' w hw, b' w hw, e' w hw]⟩
  have sc (s : ℝ) := xi_scale c (pow_pos (exp_pos (-s)) 2).ne'
  --> sc : ∀ (s x y z : ℝ), xi c (rexp (-s) ^ 2 * x) (rexp (-s) ^ 2 * y) (rexp (-s) ^ 2 * z) = xi c x y z
  have E := S.ext (c := c) hx hy hz one_pos (fun t ht => by rw [sc]; /-> t : ℝ;  ht : t ∈ K.I  ⊢ 0 < xi c (x t) (y t) (z t) -/ exact (p t ht).xi c)
    fun w hw g g0 g1 => le_trans (by simpa using h w hw g g0 g1) (Complex.re_le_norm _)
  --> E : Ext K.Ω K.I (fun t => u (xi c (rexp (-K.σ t) ^ 2 * x t) (rexp (-K.σ t) ^ 2 * y t) (rexp (-K.σ t) ^ 2 * z t)) / (rexp (-K.σ t) ^ 2 * z t) ^ 2) (M / 1 ^ 2) ∧ Ext K.Ω K.I (fun t => U (xi c (rexp (-K.σ t) ^ 2 * x t) (rexp (-K.σ t) ^ 2 * y t) (rexp (-K.σ t) ^ 2 * z t)) / (rexp (-K.σ t) ^ 2 * z t)) (M / 1)
  simp only [sc] at E
  --> E : Ext K.Ω K.I (fun t => u (xi c (x t) (y t) (z t)) / (rexp (-K.σ t) ^ 2 * z t) ^ 2) (M / 1 ^ 2) ∧ Ext K.Ω K.I (fun t => U (xi c (x t) (y t) (z t)) / (rexp (-K.σ t) ^ 2 * z t)) (M / 1)
  exact ⟨Dec.mono (r := (4 : ℕ)) (E.1.mono (fun s _ => by rw [exp_nat_mul, exp_neg]; field_simp) (by simp)) (by norm_num) (fun _ => rfl) le_rfl,
    Dec.mono (r := (2 : ℕ)) (E.2.mono (fun s _ => by rw [exp_nat_mul, exp_neg]; field_simp) (by simp)) (by norm_num) (fun _ => rfl) le_rfl⟩

lemma Sources.mono {M N u U} (S : Sources M u U) (h : M ≤ N) : Sources N u U :=
  let ⟨ν, μ, a, h1, h2, h3, h4, h5, h6, h7⟩ := S; ⟨ν, μ, a, h1, h2, h3, h4, h5, h6.trans h, h7⟩

end Collapse
end

/-! ## The integral over shapes, by quadrature -/
noncomputable section
namespace Collapse
open Set Filter Topology Real

def Side (Ω : Set ℂ) (I : Set ℝ) (d D : ℝ) (p : ℝ → ℝ) : Prop := ∃ P, Hol Ω I p P ∧ (∀ x ∈ I, 0 ≤ p x) ∧ ∀ z ∈ Ω, d ≤ (P z).re ∧ ‖P z‖ ≤ D

lemma Side.ext {Ω I d D p} (h : Side Ω I d D p) (h0 : 0 < d) (h1 : d ≤ 1) : Ext Ω I p D ∧ Ext Ω I (fun x => √(p x)) √D ∧
    Ext Ω I (fun x => (√(p x))⁻¹) d⁻¹ ∧ Ext Ω I (fun x => (p x)⁻¹) d⁻¹ := by
  obtain ⟨P, ⟨a, b⟩, n, c⟩ := h
  --> P : ℂ → ℂ;  a : ∀ z ∈ Ω, DifferentiableAt ℂ P z;  b : ∀ x ∈ I, P ↑x = ↑(p x);  n : ∀ x ∈ I, 0 ≤ p x
  --> c : ∀ z ∈ Ω, d ≤ (P z).re ∧ ‖P z‖ ≤ D
  have pos (z hz) := h0.trans_le (c z hz).1
  --> pos : ∀ z ∈ Ω, 0 < (P z).re
  have low (z hz) := (c z hz).1.trans (Complex.re_le_norm _)
  --> low : ∀ z ∈ Ω, d ≤ ‖P z‖
  have ds (z) (hz : z ∈ Ω) : DifferentiableAt ℂ (fun z => P z ^ ((1 / 2 : ℝ) : ℂ)) z := (a z hz).cpow_const (.inl (pos z hz))
  have ns (w : ℂ) : ‖w ^ ((1 / 2 : ℝ) : ℂ)‖ = √‖w‖ := by rw [Complex.norm_cpow_real, sqrt_eq_rpow]
  have es (x) (hx : x ∈ I) : P x ^ ((1 / 2 : ℝ) : ℂ) = √(p x) := by rw [b x hx, ← Complex.ofReal_cpow (n x hx), sqrt_eq_rpow]
  have ls (z) (hz : z ∈ Ω) : d ≤ ‖P z ^ ((1 / 2 : ℝ) : ℂ)‖ := by rw [ns]; /-> ⊢ d ≤ √‖P z‖ -/ exact le_sqrt_of_sq_le (by nlinarith [low z hz])
  exact ⟨⟨P, fun z hz => ⟨a z hz, (c z hz).2⟩, b⟩, ⟨_, fun z hz => ⟨ds z hz, (ns _).trans_le (sqrt_le_sqrt (c z hz).2)⟩, es⟩,
    ⟨_, fun z hz => ⟨(ds z hz).fun_inv (norm_pos_iff.1 (h0.trans_le (ls z hz))), (norm_inv _).trans_le (inv_anti₀ h0 (ls z hz))⟩,
      fun x hx => by rw [es x hx, Complex.ofReal_inv]⟩,
    ⟨_, fun z hz => ⟨(a z hz).fun_inv (Complex.ne_zero_of_re_pos (pos z hz)), (norm_inv _).trans_le (inv_anti₀ h0 (low z hz))⟩,
      fun x hx => by rw [b x hx, Complex.ofReal_inv]⟩⟩

/-- A family of complex triangles, whose sides are `a`, `b` and `1`. -/
structure Sides (Ω : Set ℂ) (I : Set ℝ) (d D : ℝ) (a b : ℝ → ℝ) : Prop where
  d0 : 0 < d
  d1 : d ≤ 1
  D1 : 1 ≤ D
  sa : Side Ω I d D a
  sb : Side Ω I d D b
  near : Near Ω I d (fun x => a x ^ 2) (fun x => b x ^ 2) fun _ => 1 ^ 2

lemma Sides.sc {Ω I d D a b} (S : Sides Ω I d D a b) : Side Ω I d D fun _ => 1 :=
  ⟨fun _ => 1, by simp [Hol, S.d1, S.D1]⟩

lemma Sides.sum {Ω I d D a b} (S : Sides Ω I d D a b) : Side Ω I 1 (3 * D) fun x => a x + b x + 1 := by
  obtain ⟨d0, _, _, ⟨A, ⟨a1, a2⟩, a3, a4⟩, ⟨B, ⟨b1, b2⟩, b3, b4⟩, _⟩ := S
  --> d0 : 0 < d;  d1✝ : d ≤ 1;  D1✝ : 1 ≤ D
  --> near✝ : Near Ω I d (fun x => a x ^ 2) (fun x => b x ^ 2) fun x => 1 ^ 2;  A : ℂ → ℂ
  --> a1 : ∀ z ∈ Ω, DifferentiableAt ℂ A z;  a2 : ∀ x ∈ I, A ↑x = ↑(a x);  a3 : ∀ x ∈ I, 0 ≤ a x
  --> a4 : ∀ z ∈ Ω, d ≤ (A z).re ∧ ‖A z‖ ≤ D;  B : ℂ → ℂ;  b1 : ∀ z ∈ Ω, DifferentiableAt ℂ B z
  --> b2 : ∀ x ∈ I, B ↑x = ↑(b x);  b3 : ∀ x ∈ I, 0 ≤ b x;  b4 : ∀ z ∈ Ω, d ≤ (B z).re ∧ ‖B z‖ ≤ D
  refine ⟨fun z => A z + B z + 1, ⟨fun z hz => ((a1 z hz).add (b1 z hz)).add_const 1, fun x hx => by simp [a2 x hx, b2 x hx]⟩,
    fun x hx => by linarith [a3 x hx, b3 x hx], fun z hz => ⟨by simp; linarith [(a4 z hz).1, (b4 z hz).1], norm_add₃_le.trans ?_⟩⟩
  --> z : ℂ;  hz : z ∈ Ω  ⊢ ‖A z‖ + ‖B z‖ + ‖1‖ ≤ 3 * D
  rw [norm_one]; /-> ⊢ ‖A z‖ + ‖B z‖ + 1 ≤ 3 * D -/ linarith [(a4 z hz).2, (b4 z hz).2]

lemma cusp_side {C k t} (hk : 6 ≤ k) (ht : Dec C (-1) (k / 12) t) (pos : ∀ s ∈ C.I, |t s| ≤ 1) :
    Dec C (-1) (2 * k) (fun s => k * exp (C.σ s) + t s) ∧ Dec C (-(1 / 2)) √(2 * k) (fun s => √(k * exp (C.σ s) + t s)) ∧
      Dec C 0 1 (fun s => (√(k * exp (C.σ s) + t s))⁻¹) ∧ Dec C 1 1 fun s => (k * exp (C.σ s) + t s)⁻¹ := by
  obtain ⟨T, hT, eT⟩ := ht
  --> T : ℂ → ℂ;  hT : ∀ z ∈ C.Ω, DifferentiableAt ℂ T z ∧ ‖T z‖ ≤ k / 12
  --> eT : ∀ x ∈ C.I, T ↑x = ↑((fun s => rexp (-1 * C.σ s) * t s) x)
  obtain ⟨h1, h2, h3, h4⟩ := Side.ext (Ω := C.Ω) (I := C.I) (D := 2 * k) (p := fun s => (k * exp (C.σ s) + t s) / exp (C.σ s))
    ⟨fun z => k + T z, ⟨fun z hz => (hT z hz).1.const_add _, fun s hs => by simp only [eT s hs, neg_one_mul, exp_neg]; push_cast; /-> s : ℝ;  hs : s ∈ C.I  ⊢ ↑k + (Complex.exp ↑(C.σ s))⁻¹ * ↑(t s) = (↑k * Complex.exp ↑(C.σ s) + ↑(t s)) / Complex.exp ↑(C.σ s) -/ field_simp⟩,
      fun s hs => div_nonneg (by nlinarith [one_le_exp (C.pos s hs), (abs_le.1 (pos s hs)).1]) (exp_pos _).le,
      fun z hz => ⟨by rw [Complex.add_re, Complex.ofReal_re]; /-> z : ℂ;  hz : z ∈ C.Ω  ⊢ 1 ≤ k + (T z).re -/ linarith [(abs_le.1 ((Complex.abs_re_le_norm _).trans (hT z hz).2)).1],
        (norm_add_le_of_le (Complex.norm_of_nonneg (by linarith)).le (hT z hz).2).trans (by linarith)⟩⟩ one_pos le_rfl
  --> h1 : Ext C.Ω C.I (fun s => (k * rexp (C.σ s) + t s) / rexp (C.σ s)) (2 * k)
  --> h2 : Ext C.Ω C.I (fun x => √((k * rexp (C.σ x) + t x) / rexp (C.σ x))) √(2 * k)
  --> h3 : Ext C.Ω C.I (fun x => (√((k * rexp (C.σ x) + t x) / rexp (C.σ x)))⁻¹) 1⁻¹
  --> h4 : Ext C.Ω C.I (fun x => ((k * rexp (C.σ x) + t x) / rexp (C.σ x))⁻¹) 1⁻¹
  have q (x s : ℝ) : √(x / exp s) = √x / exp (1 / 2 * s) := by rw [sqrt_div' _ (exp_pos s).le, ← exp_half]; congr 2; /-> ⊢ s / 2 = 1 / 2 * s -/ ring
  exact ⟨h1.mono (fun s _ => by simp [exp_neg]; ring) le_rfl, h2.mono (fun s _ => by rw [q, neg_mul, exp_neg]; ring) le_rfl,
    Dec.mono (r := 1 / 2) (h3.mono (fun s _ => by rw [q, inv_div, div_eq_mul_inv]) inv_one.le) (by norm_num) (fun _ => rfl) le_rfl,
    h4.mono (fun s _ => by rw [inv_div, one_mul, div_eq_mul_inv]) inv_one.le⟩

lemma Tilt.le {C k t} (h : Tilt C k t) : ∀ s ∈ C.I, |t s| ≤ 1 := fun s hs => by linarith [h.2 s hs]
lemma dec_const (C : Chart) {c M r : ℝ} (hr : r ≤ 0) (h : |c| ≤ M) : Dec C r M fun _ => c :=
  Dec.mono (r := 0) (by simpa [Dec] using Ext.const c) hr (fun _ => rfl) h

/-- Bounds on a wave function. -/
structure Amp (k M : ℝ) (f : Tri ℝ) : Prop where
  meas : Meas3 f
  near : ∀ {Ω I d D a b}, Sides Ω I d D a b → Ext Ω I (fun x => f (a x) (b x) 1) (M * (√D / d ^ 2))
  deep : ∀ {C t}, Tilt C k t → Dec C (33 / 16) (M * √(2 * k)) fun s => f (k * exp (C.σ s) + t s) (k * exp (C.σ s) - t s) 1

/-- Bounds on an integrand. -/
structure Good (k M : ℝ) (F : Tri ℝ) : Prop where
  meas : Meas3 F
  near : ∀ {Ω I d D a b}, Sides Ω I d D a b → Ext Ω I (fun x => a x * b x * F (a x) (b x) 1) (M * (3 * (D / d) ^ 4))
  deep : ∀ {C t}, Tilt C k t → Dec C (1 / 8) (M * (64 * k ^ 5)) fun s => k * exp (C.σ s) *
    ((k * exp (C.σ s) + t s) * (k * exp (C.σ s) - t s) * F (k * exp (C.σ s) + t s) (k * exp (C.σ s) - t s) 1)

lemma Amp.comb {k M N f g} (h : Amp k M f) (i : Amp k N g) (p q : ℝ) :
    Amp k (|p| * M + |q| * N) fun a b c => p * f a b c + q * g a b c :=
  ⟨(Measurable.const_mul h.meas p).add (Measurable.const_mul i.meas q),
    fun S => (((h.near S).smul p).add ((i.near S).smul q)).mono (fun _ _ => rfl) (le_of_eq (by ring)),
    fun S => ((Ext.smul (h.deep S) p).add (Ext.smul (i.deep S) q)).mono (fun _ _ => by ring) (le_of_eq (by ring))⟩

lemma Good.comb {k M N f g} (h : Good k M f) (i : Good k N g) (q : ℝ) : Good k (M + |q| * N) fun a b c => f a b c + q * g a b c :=
  ⟨Measurable.add h.meas (Measurable.const_mul i.meas q),
    fun S => ((h.near S).add ((i.near S).smul q)).mono (fun _ _ => by ring) (le_of_eq (by ring)),
    fun S => (Ext.add (h.deep S) (Ext.smul (i.deep S) q)).mono (fun _ _ => by ring) (le_of_eq (by ring))⟩

lemma Good.mono {k M N f g} (h : Good k M f) (hk : 6 ≤ k) (mg : Meas3 g) (e : ∀ a b c, 0 < a + b + c → f a b c = g a b c) (b : M ≤ N) : Good k N g :=
  ⟨mg, fun S => (h.near S).mono (fun x hx => by
    --> ⊢ a✝ x * b✝ x * f (a✝ x) (b✝ x) 1 = a✝ x * b✝ x * g (a✝ x) (b✝ x) 1
    obtain ⟨_, _, p, _⟩ := S.sa; obtain ⟨_, _, q, _⟩ := S.sb
    --> w✝¹ : ℂ → ℂ;  left✝¹ : Hol Ω✝ I✝ a✝ w✝¹;  p : ∀ x ∈ I✝, 0 ≤ a✝ x
    --> right✝¹ : ∀ z ∈ Ω✝, d✝ ≤ (w✝¹ z).re ∧ ‖w✝¹ z‖ ≤ D✝;  w✝ : ℂ → ℂ;  left✝ : Hol Ω✝ I✝ b✝ w✝
    --> q : ∀ x ∈ I✝, 0 ≤ b✝ x;  right✝ : ∀ z ∈ Ω✝, d✝ ≤ (w✝ z).re ∧ ‖w✝ z‖ ≤ D✝
    rw [e _ _ _ (by linarith [p x hx, q x hx])]) (by gcongr),
    fun {C _} S => Ext.mono (h.deep S) (fun s _ => by beta_reduce; rw [e _ _ _ (by nlinarith [exp_pos (C.σ s)])]) (by gcongr)⟩

lemma Amp.good {k M N f g} (hk : 6 ≤ k) (h : Amp k M f) (i : Amp k N g) :
    Good k (M * N) fun a b c => (a + b + c) * (f a b c * g a b c) := by
  refine ⟨Measurable.mul (by fun_prop) (Measurable.mul h.meas i.meas), fun {Ω I d D a b} S => ?_, fun {C t} S => ?_⟩
  --> Ω : Set ℂ;  I : Set ℝ;  d D : ℝ;  a b : ℝ → ℝ;  S : Sides Ω I d D a b
  --> ⊢ Ext Ω I (fun x => a x * b x * ((a x + b x + 1) * (f (a x) (b x) 1 * g (a x) (b x) 1))) (M * N * (3 * (D / d) ^ 4))
  · refine (((S.sa.ext S.d0 S.d1).1.mul (S.sb.ext S.d0 S.d1).1).mul ((S.sum.ext one_pos le_rfl).1.mul
      ((h.near S).mul (i.near S)))).mono (fun _ _ => rfl) (le_of_eq ?_)
    --> ⊢ D * D * (3 * D * (M * (√D / d ^ 2) * (N * (√D / d ^ 2)))) = M * N * (3 * (D / d) ^ 4)
    linear_combination 3 * M * N * D ^ 3 / d ^ 4 * sq_sqrt (zero_le_one.trans S.D1)
  --> C : Chart;  t : ℝ → ℝ;  S : Tilt C k t
  --> ⊢ Dec C (1 / 8) (M * N * (64 * k ^ 5)) fun s => k * rexp (C.σ s) * ((k * rexp (C.σ s) + t s) * (k * rexp (C.σ s) - t s) * ((k * rexp (C.σ s) + t s + (k * rexp (C.σ s) - t s) + 1) * (f (k * rexp (C.σ s) + t s) (k * rexp (C.σ s) - t s) 1 * g (k * rexp (C.σ s) + t s) (k * rexp (C.σ s) - t s) 1)))
  · refine ((cusp_side hk (dec_const C (c := 0) (by simp) (by rw [abs_zero]; positivity)) (by simp)).1.mul (((cusp_side hk S.1 S.le).1.mul
      (cusp_side hk S.neg.1 S.neg.le).1).mul ((cusp_side (k := 2 * k) (by linarith) (dec_const C (c := 1) (by simp) (by rw [abs_one]; linarith)) (by simp)).1.mul
      ((h.deep S).mul (i.deep S))))).mono (by norm_num) (fun _ => by ring) (le_of_eq ?_)
    --> ⊢ 2 * k * (2 * k * (2 * k) * (2 * (2 * k) * (M * √(2 * k) * (N * √(2 * k))))) = M * N * (64 * k ^ 5)
    linear_combination 32 * M * N * k ^ 4 * sq_sqrt (show 0 ≤ 2 * k by linarith)

def phi (u : Tri ℝ) : Tri ℝ := fun a b c => √c * u (a ^ 2) (b ^ 2) (c ^ 2)
def chi (U : Tri ℝ) : Tri ℝ := fun a b c => U (a ^ 2) (b ^ 2) (c ^ 2) / √c

lemma Prof.amp {k M u U} (h : Prof k M u U) (hk : 6 ≤ k) (p : Tri ℝ) (hp : p = (fun a _ _ => a) ∨ p = (fun _ b _ => b) ∨ p = fun _ _ c => c) :
    Amp k M (fun a b c => √(p a b c) * u (a ^ 2) (b ^ 2) (c ^ 2)) ∧
      Amp k M fun a b c => U (a ^ 2) (b ^ 2) (c ^ 2) / √(p a b c) / (a + b + c) := by
  have mp : Meas3 p := by rcases hp with rfl | rfl | rfl <;> unfold Meas3 <;> fun_prop
  have n {Ω I d D a b} (S : Sides Ω I d D a b) : Side Ω I d D fun x => p (a x) (b x) 1 := by
    rcases hp with rfl | rfl | rfl; /-> mp : Meas3 fun a x x_1 => a  ⊢ Side Ω I d D fun x => (fun a x x_1 => a) (a x) (b x) 1 -/ exacts [S.sa, S.sb, S.sc]
  have k1 : 1 ≤ √(2 * k) := one_le_sqrt.2 (by linarith)
  have e {C t} (S : Tilt C k t) : Dec C (-(1 / 2)) √(2 * k) (fun s => √(p (k * exp (C.σ s) + t s) (k * exp (C.σ s) - t s) 1)) ∧
      Dec C 0 1 fun s => (√(p (k * exp (C.σ s) + t s) (k * exp (C.σ s) - t s) 1))⁻¹ := by
    have a := (cusp_side hk S.1 S.le).2; have b := (cusp_side hk S.neg.1 S.neg.le).2
    --> a : (Dec C (-(1 / 2)) √(2 * k) fun s => √(k * rexp (C.σ s) + t s)) ∧ (Dec C 0 1 fun s => (√(k * rexp (C.σ s) + t s))⁻¹) ∧ Dec C 1 1 fun s => (k * rexp (C.σ s) + t s)⁻¹
    --> b : (Dec C (-(1 / 2)) √(2 * k) fun s => √(k * rexp (C.σ s) + -t s)) ∧ (Dec C 0 1 fun s => (√(k * rexp (C.σ s) + -t s))⁻¹) ∧ Dec C 1 1 fun s => (k * rexp (C.σ s) + -t s)⁻¹
    have c : Dec C 0 1 fun _ => 1 := by simpa [Dec] using Ext.const 1
    --> c : Dec C 0 1 fun x => 1
    rcases hp with rfl | rfl | rfl
    --> mp : Meas3 fun a x x_1 => a
    --> n : ∀ {Ω : Set ℂ} {I : Set ℝ} {d D : ℝ} {a b : ℝ → ℝ}, Sides Ω I d D a b → Side Ω I d D fun x => (fun a x x_1 => a) (a x) (b x) 1
    --> ⊢ (Dec C (-(1 / 2)) √(2 * k) fun s => √((fun a x x_1 => a) (k * rexp (C.σ s) + t s) (k * rexp (C.σ s) - t s) 1)) ∧ Dec C 0 1 fun s => (√((fun a x x_1 => a) (k * rexp (C.σ s) + t s) (k * rexp (C.σ s) - t s) 1))⁻¹
    exacts [⟨a.1, a.2.1⟩, ⟨b.1, b.2.1⟩, ⟨c.mono (by norm_num) (by simp) k1, by simpa⟩]
  have M0 := h.nonneg
  --> M0 : 0 ≤ M
  refine ⟨⟨(Measurable.sqrt mp).mul h.mu.app, fun S => (((n S).ext S.d0 S.d1).2.1.mul (h.near S.near).1).mono (fun _ _ => rfl) (le_of_eq (by ring)),
    fun {C t} S => ((e S).1.mul (h.deep (.inl ⟨t, S, rfl, rfl, rfl⟩)).1).mono (by norm_num) (by simp) (mul_comm _ _).le⟩,
    ⟨(Measurable.div h.mU.app (Measurable.sqrt mp)).div (by fun_prop), fun {Ω I d D a b} S => ?_, fun {C t} S => ?_⟩⟩
  --> Ω : Set ℂ;  I : Set ℝ;  d D : ℝ;  a b : ℝ → ℝ;  S : Sides Ω I d D a b
  --> ⊢ Ext Ω I (fun x => U (a x ^ 2) (b x ^ 2) (1 ^ 2) / √(p (a x) (b x) 1) / (a x + b x + 1)) (M * (√D / d ^ 2))
  · refine (((h.near S.near).2.mul ((n S).ext S.d0 S.d1).2.2.1).mul (S.sum.ext one_pos le_rfl).2.2.2).mono (fun _ _ => rfl) ?_
    --> ⊢ M / d * d⁻¹ * 1⁻¹ ≤ M * (√D / d ^ 2)
    calc _ = M * (1 / d ^ 2) := by ring
      _ ≤ _ := by gcongr; /-> ⊢ 1 ≤ √D -/ exact one_le_sqrt.2 S.D1
  --> C : Chart;  t : ℝ → ℝ;  S : Tilt C k t
  --> ⊢ Dec C (33 / 16) (M * √(2 * k)) fun s => U ((k * rexp (C.σ s) + t s) ^ 2) ((k * rexp (C.σ s) - t s) ^ 2) (1 ^ 2) / √(p (k * rexp (C.σ s) + t s) (k * rexp (C.σ s) - t s) 1) / (k * rexp (C.σ s) + t s + (k * rexp (C.σ s) - t s) + 1)
  · exact (((h.deep (.inl ⟨t, S, rfl, rfl, rfl⟩)).2.mul (e S).2).mul (cusp_side (k := 2 * k) (by linarith) (dec_const C (c := 1) (by simp) (by rw [abs_one]; linarith)) (by simp)).2.2.2).mono
      (by norm_num) (fun s => by simp only [one_pow, div_eq_mul_inv]; congr 2; ring) (by nlinarith)

lemma Prof.good {k M u U} (h : Prof k M u U) (hk : 6 ≤ k) {κ C : ℝ} (hκ : |κ| ≤ 1) (hC : |C| ≤ 15) :
    Good k (732 * M ^ 2) (QQ (phi u) (chi U) κ C) := by
  obtain ⟨p0, c0⟩ := h.rot.amp hk _ (.inl rfl)
  --> p0 : Amp k M fun a b c => √a * u (b ^ 2) (c ^ 2) (a ^ 2)
  --> c0 : Amp k M fun a b c => U (b ^ 2) (c ^ 2) (a ^ 2) / √a / (a + b + c)
  obtain ⟨p1, c1⟩ := h.rot.rot.amp hk _ (.inr (.inl rfl))
  --> p1 : Amp k M fun a b c => √b * u (c ^ 2) (a ^ 2) (b ^ 2)
  --> c1 : Amp k M fun a b c => U (c ^ 2) (a ^ 2) (b ^ 2) / √b / (a + b + c)
  obtain ⟨p2, c2⟩ := h.amp hk _ (.inr (.inr rfl))
  --> p2 : Amp k M fun a b c => √c * u (a ^ 2) (b ^ 2) (c ^ 2)
  --> c2 : Amp k M fun a b c => U (a ^ 2) (b ^ 2) (c ^ 2) / √c / (a + b + c)
  have c := (c0.comb c1 1 1).comb c2 1 1
  --> c : Amp k (|1| * (|1| * M + |1| * M) + |1| * M) fun a b c => 1 * (1 * (U (b ^ 2) (c ^ 2) (a ^ 2) / √a / (a + b + c)) + 1 * (U (c ^ 2) (a ^ 2) (b ^ 2) / √b / (a + b + c))) + 1 * (U (a ^ 2) (b ^ 2) (c ^ 2) / √c / (a + b + c))
  have sq {f} (p : Amp k M f) := (c.comb p κ (-1)).good hk (c.comb p κ (-1))
  refine (((((c.good hk (c.comb c κ 0)).comb (p0.good hk c0) (-1)).comb (p1.good hk c1) (-1)).comb (p2.good hk c2) (-1)).comb
    (((sq p0).comb (sq p1) 1).comb (sq p2) 1) C).mono hk ?_ (fun a b c hT => ?_) ?_
  --> ⊢ Meas3 (QQ (phi u) (chi U) κ C)
  · have m1 : Meas3 (phi u) := p2.meas
    have m2 : Meas3 (chi U) := Measurable.div h.mU.app (by fun_prop)
    have m {T a b c d e f : ℝ × ℝ × ℝ → ℝ} (_ : Measurable T) (_ : Measurable a) (_ : Measurable b) (_ : Measurable c) (_ : Measurable d)
        (_ : Measurable e) (_ : Measurable f) : Measurable fun x => excess κ C (T x) (a x) (b x) (c x) (d x) (e x) (f x) := by
      unfold excess; /-> ⊢ Measurable fun x => κ * (d x + e x + f x) / T x * (d x + e x + f x) - (a x * d x + b x * e x + c x * f x) + C * T x * ((κ * (d x + e x + f x) / T x - a x) ^ 2 + (κ * (d x + e x + f x) / T x - b x) ^ 2 + (κ * (d x + e x + f x) / T x - c x) ^ 2) -/ fun_prop
    exact m (by fun_prop) m1.app m1.app m1.app m2.app m2.app m2.app
  --> a b c : ℝ;  hT : 0 < a + b + c  ⊢ (long)
  · simp only [QQ, excess, phi, chi]; generalize a + b + c = T at hT
    --> T : ℝ;  hT : 0 < T  ⊢ (long)
    generalize U _ _ _ / √a = x; generalize U _ _ _ / √b = y; generalize U _ _ _ / √c = z
    --> x y z : ℝ  ⊢ (long)
    field_simp; ring
  · have := h.nonneg
    --> this : 0 ≤ M  ⊢ (long)
    repeat grw [hκ]
    grw [hC]; simp; /-> ⊢ (M + M + M) * (M + M + M) + M * M + M * M + M * M + 15 * ((M + M + M + M) * (M + M + M + M) + (M + M + M + M) * (M + M + M + M) + (M + M + M + M) * (M + M + M + M)) ≤ 732 * M ^ 2 -/ linarith

lemma sq_hol {Ω I p P} (h : Hol Ω I p P) : Hol Ω I (fun x => p x ^ 2) fun z => P z ^ 2 :=
  ⟨fun z hz => (h.1 z hz).pow 2, fun x hx => by simp [h.2 x hx]⟩

lemma rotate_sum {A B C v : ℂ} {d e α β γ : ℝ} (he : 0 < e) (hd : 0 ≤ d) (hv : e ≤ ‖v‖) (a : d ≤ (A / v).re) (b : d ≤ (B / v).re)
    (c : d ≤ (C / v).re) (h1 : 0 ≤ α) (h2 : 0 ≤ β) (h3 : 0 ≤ γ) : e * d * (α + β + γ) ≤ ‖α * A + β * B + γ * C‖ := by
  have := norm_pos_iff.1 (he.trans_le hv)
  --> this : v ≠ 0
  rw [show α * A + β * B + γ * C = v * (α * (A / v) + β * (B / v) + γ * (C / v)) by field_simp, norm_mul, mul_assoc]
  --> ⊢ e * (d * (α + β + γ)) ≤ ‖v‖ * ‖↑α * (A / v) + ↑β * (B / v) + ↑γ * (C / v)‖
  gcongr
  --> ⊢ d * (α + β + γ) ≤ ‖↑α * (A / v) + ↑β * (B / v) + ↑γ * (C / v)‖
  refine le_trans ?_ (Complex.re_le_norm _)
  --> ⊢ d * (α + β + γ) ≤ (↑α * (A / v) + ↑β * (B / v) + ↑γ * (C / v)).re
  simp only [Complex.add_re, Complex.re_ofReal_mul]; /-> ⊢ d * (α + β + γ) ≤ α * (A / v).re + β * (B / v).re + γ * (C / v).re -/ nlinarith

lemma lens_side {d α β : ℝ} {I : Set ℝ} (d0 : 0 < d) (d1 : d ≤ 1) (hI : ∀ v ∈ I, 0 ≤ v) (h : 0 ≤ α ∧ 0 ≤ β ∧ 1 ≤ α + β ∧ α + β ≤ 2)
    {p : ℝ → ℝ} (e : ∀ v ∈ I, p v = α + β * v) : Hol (lens d) I p (fun z => α + β * z) ∧ Side (lens d) I (d * d) (2 / d) p ∧
      ∀ z ∈ lens d, d ≤ ((α + β * z) ^ 2 / z).re := by
  obtain ⟨a0, b0, s1, s2⟩ := h
  --> a0 : 0 ≤ α;  b0 : 0 ≤ β;  s1 : 1 ≤ α + β;  s2 : α + β ≤ 2
  have H : Hol (lens d) I p fun z => α + β * z := ⟨fun _ _ => by fun_prop, fun v hv => by simp [e v hv]⟩
  refine ⟨H, ⟨_, H, fun v hv => by have := hI v hv; rw [e v hv]; positivity, fun z hz => ⟨?_, ?_⟩⟩, fun z hz => ?_⟩
  --> z : ℂ;  hz : z ∈ lens d  ⊢ d * d ≤ (↑α + ↑β * z).re
  · simp; /-> ⊢ d * d ≤ α + β * z.re -/ nlinarith [hz.1]
  --> z : ℂ;  hz : z ∈ lens d  ⊢ ‖↑α + ↑β * z‖ ≤ 2 / d
  · refine (norm_add_le_of_le (Complex.norm_of_nonneg a0).le (norm_mul_le_of_le (Complex.norm_of_nonneg b0).le (lens_norm d0 hz).2)).trans ?_
    --> ⊢ α + β * d⁻¹ ≤ 2 / d
    rw [div_eq_mul_inv]; /-> ⊢ α + β * d⁻¹ ≤ 2 * d⁻¹ -/ nlinarith [(one_le_inv₀ d0).2 d1]
  --> z : ℂ;  hz : z ∈ lens d
  · have := norm_pos_iff.1 (d0.trans_le (lens_norm d0 hz).1)
    --> this : z ≠ 0
    rw [show (α + β * z) ^ 2 / z = (α ^ 2 : ℝ) * z⁻¹ + (2 * α * β : ℝ) + (β ^ 2 : ℝ) * z by push_cast; field_simp; /-> ⊢ (↑α + ↑β * z) ^ 2 = ↑α * (↑α + ↑β * z * 2) + ↑β ^ 2 * z ^ 2 -/ ring]
    --> ⊢ d ≤ (↑(α ^ 2) * z⁻¹ + ↑(2 * α * β) + ↑(β ^ 2) * z).re
    simp only [Complex.add_re, Complex.re_ofReal_mul, Complex.ofReal_re]
    --> ⊢ d ≤ α ^ 2 * z⁻¹.re + 2 * α * β + β ^ 2 * z.re
    nlinarith [mul_le_mul_of_nonneg_left hz.1 (sq_nonneg β), mul_le_mul_of_nonneg_left hz.2 (sq_nonneg α), mul_nonneg a0 b0,
      one_le_pow₀ (n := 2) s1]

lemma half_mul {k x : ℝ} (hk : 1 < k) (hx : |x| < 1) : |half k * x| < 1 / 2 := by
  obtain ⟨a, b, _⟩ := half_spec hk
  --> a : 0 < half k;  b : half k ≤ 1 / 2;  right✝ : half k ≤ k - 1
  rw [abs_mul, abs_of_pos a]; /-> ⊢ half k * |x| < 1 / 2 -/ nlinarith

def ray : Chart := ⟨{z | 0 ≤ z.re}, Ici 0, fun s => s, fun z => z, by simp [Hol], fun _ h => h, fun _ h => h⟩

namespace Good
variable {k₀ M : ℝ} {F : Tri ℝ}

lemma radial (G : Good k₀ M F) {d a b x : ℝ} (d0 : 0 < d) (d1 : d ≤ 1) (ha : 1 / 2 ≤ a) (hab : b ≤ 1 ∨ 1 ≤ a) (hx : |x| < 1) :
    Ext (lens d) (Ioo a b) (fun v => onSq F (v + 1 / 2, x)) (M * ((if b ≤ 1 then 3 / d else 1) * 48 / d ^ 12)) := by
  obtain ⟨x1, x2⟩ := abs_lt.1 hx
  --> x1 : -1 < x;  x2 : x < 1
  have hI : ∀ v ∈ Ioo a b, 0 ≤ v := fun v hv => by linarith [hv.1]
  obtain ⟨β, hβ, e, E⟩ : ∃ β : ℝ, (β = 1 ∨ β = 0) ∧ (∀ v ∈ Ioo a b, half (v + 1 / 2) = 1 / 2 - β + β * v) ∧
      Ext (lens d) (Ioo a b) (fun v => 2 * (1 / 2 - β + β * v)) (if b ≤ 1 then 3 / d else 1) := by
    split_ifs with h
    --> h : b ≤ 1
    --> ⊢ ∃ β, (β = 1 ∨ β = 0) ∧ … ∧ Ext (lens d) (Ioo a b) (fun v => 2 * (1 / 2 - β + β * v)) (3 / d)
    · refine ⟨1, .inl rfl, fun v hv => by rw [half, min_eq_right] <;> linarith [hv.2],
        fun z => 2 * z - 1, fun z hz => ⟨by fun_prop, (norm_sub_le _ _).trans ?_⟩, fun v _ => by push_cast; /-> v : ℝ;  x✝ : v ∈ Ioo a b  ⊢ 2 * ↑v - 1 = 2 * (1 / 2 - 1 + 1 * ↑v) -/ ring⟩
      --> z : ℂ;  hz : z ∈ lens d  ⊢ ‖2 * z‖ + ‖1‖ ≤ 3 / d
      simp [div_eq_mul_inv]; /-> ⊢ 2 * ‖z‖ + 1 ≤ 3 * d⁻¹ -/ linarith [(one_le_inv₀ d0).2 d1, (lens_norm d0 hz).2]
    --> h : ¬b ≤ 1  ⊢ ∃ β, (β = 1 ∨ β = 0) ∧ … ∧ Ext (lens d) (Ioo a b) (fun v => 2 * (1 / 2 - β + β * v)) 1
    · exact ⟨0, .inr rfl, fun v hv => by rw [half, min_eq_left] <;> linarith [hv.1, hab.resolve_left h], by simpa using Ext.const 1⟩
  have A := lens_side (α := 1 / 2 + (1 / 2 - β) * x) (β := 1 + β * x) (p := fun v => sa (v + 1 / 2, x)) d0 d1 hI
    (by rcases hβ with rfl | rfl <;> refine ⟨?_, ?_, ?_, ?_⟩ <;> linarith) fun v hv => by simp only [sa, e v hv]; /-> v : ℝ;  hv : v ∈ Ioo a b  ⊢ v + 1 / 2 + (1 / 2 - β + β * v) * x = 1 / 2 + (1 / 2 - β) * x + (1 + β * x) * v -/ ring
  --> A : (Hol (lens d) (Ioo a b) (fun v => sa (v + 1 / 2, x)) fun z => ↑(1 / 2 + (1 / 2 - β) * x) + ↑(1 + β * x) * z) ∧ (Side (lens d) (Ioo a b) (d * d) (2 / d) fun v => sa (v + 1 / 2, x)) ∧ ∀ z ∈ lens d, d ≤ ((↑(1 / 2 + (1 / 2 - β) * x) + ↑(1 + β * x) * z) ^ 2 / z).re
  have B := lens_side (α := 1 / 2 - (1 / 2 - β) * x) (β := 1 - β * x) (p := fun v => sb (v + 1 / 2, x)) d0 d1 hI
    (by rcases hβ with rfl | rfl <;> refine ⟨?_, ?_, ?_, ?_⟩ <;> linarith) fun v hv => by simp only [sb, e v hv]; /-> v : ℝ;  hv : v ∈ Ioo a b  ⊢ v + 1 / 2 - (1 / 2 - β + β * v) * x = 1 / 2 - (1 / 2 - β) * x + (1 - β * x) * v -/ ring
  --> B : (Hol (lens d) (Ioo a b) (fun v => sb (v + 1 / 2, x)) fun z => ↑(1 / 2 - (1 / 2 - β) * x) + ↑(1 - β * x) * z) ∧ (Side (lens d) (Ioo a b) (d * d) (2 / d) fun v => sb (v + 1 / 2, x)) ∧ ∀ z ∈ lens d, d ≤ ((↑(1 / 2 - (1 / 2 - β) * x) + ↑(1 - β * x) * z) ^ 2 / z).re
  have C := lens_side (α := 1) (β := 0) (p := fun _ => 1) d0 d1 hI (by norm_num) (by simp)
  --> C : (Hol (lens d) (Ioo a b) (fun x => 1) fun z => ↑1 + ↑0 * z) ∧ (Side (lens d) (Ioo a b) (d * d) (2 / d) fun x => 1) ∧ ∀ z ∈ lens d, d ≤ ((↑1 + ↑0 * z) ^ 2 / z).re
  refine (E.mul (G.near ⟨mul_pos d0 d0, by nlinarith, (one_le_div d0).2 (by linarith), A.2.1, B.2.1,
    _, _, _, sq_hol A.1, sq_hol B.1, sq_hol C.1, mul_pos d0 d0, fun v hv => ?_, fun z hz _ _ _ =>
    rotate_sum d0 d0.le (lens_norm d0 hz).1 (A.2.2 z hz) (B.2.2 z hz) (C.2.2 z hz)⟩)).mono
    (fun v hv => by simp only [onSq, jac, e v hv]; ring) (le_of_eq (by ring))
  --> v : ℝ;  hv : v ∈ Ioo a b
  --> ⊢ Proper ((fun x_1 => sa (x_1 + 1 / 2, x) ^ 2) v) ((fun x_1 => sb (x_1 + 1 / 2, x) ^ 2) v) ((fun x => 1 ^ 2) v)
  rw [one_pow]; /-> ⊢ Proper ((fun x_1 => sa (x_1 + 1 / 2, x) ^ 2) v) ((fun x_1 => sb (x_1 + 1 / 2, x) ^ 2) v) ((fun x => 1) v) -/ exact proper_sides (by linarith [hv.1]) (half_mul (by linarith [hv.1]) hx)

lemma angular (G : Good k₀ M F) (M0 : 0 ≤ M) {k r : ℝ} (hk : 1 < k) (r0 : 0 < r) (r1 : r < 1) :
    Ext {z | ‖(half k / k : ℝ) * z‖ ≤ r} (Ioo (-1) 1) (fun x => onSq F (k, x)) (M * (768 * k ^ 4 / (1 - r) ^ 8)) := by
  obtain ⟨h0, h1, _⟩ := half_spec hk
  --> h0 : 0 < half k;  h1 : half k ≤ 1 / 2;  right✝ : half k ≤ k - 1
  have k0 : 0 < k := by linarith
  have r2 := sub_pos.2 r1
  --> r2 : 0 < 1 - r
  have kc : (k : ℂ) ≠ 0 := by exact_mod_cast k0.ne'
  have cay {w : ℂ} (hw : ‖w‖ ≤ r) : (1 - r) / 2 ≤ ((1 + w) / (1 - w)).re := le_trans (by gcongr; linarith) (cayley hw r1).2
  have nz {w : ℂ} (hw : ‖w‖ ≤ r) : 1 - w ≠ 0 := norm_pos_iff.1 (r2.trans_le (cayley hw r1).1)
  have side {w : ℂ} (hw : ‖w‖ ≤ r) : ((1 - r) * ((1 - r) / 2) ≤ (k * (1 + w)).re ∧ ‖k * (1 + w)‖ ≤ k * 2) ∧
      (1 - r) / 2 ≤ ((k * (1 + w)) ^ 2 / (1 - w ^ 2)).re := by
    have := (abs_le.1 ((Complex.abs_re_le_norm _).trans hw)).1
    --> this : -r ≤ w.re
    refine ⟨⟨by simp; nlinarith, norm_mul_le_of_le (Complex.norm_of_nonneg k0.le).le ((norm_add_le _ _).trans (by simp; linarith))⟩, ?_⟩
    --> ⊢ (1 - r) / 2 ≤ ((↑k * (1 + w)) ^ 2 / (1 - w ^ 2)).re
    have n1 := nz hw; have n2 := nz (w := -w) (by simpa); rw [sub_neg_eq_add] at n2
    --> n1 : 1 - w ≠ 0;  n2 : 1 + w ≠ 0
    rw [show (k * (1 + w)) ^ 2 / (1 - w ^ 2) = (k ^ 2 : ℝ) * ((1 + w) / (1 - w)) by
      rw [show 1 - w ^ 2 = (1 + w) * (1 - w) by ring]; push_cast; field_simp, Complex.re_ofReal_mul]
    --> ⊢ (1 - r) / 2 ≤ k ^ 2 * ((1 + w) / (1 - w)).re
    exact (cay hw).trans (le_mul_of_one_le_left (by linarith [cay hw]) (by nlinarith))
  have A : Hol {z | ‖(half k / k : ℝ) * z‖ ≤ r} (Ioo (-1) 1) (fun x => sa (k, x)) fun z => k * (1 + (half k / k : ℝ) * z) :=
    ⟨fun _ _ => by fun_prop, fun x _ => by simp [sa]; /-> x : ℝ;  x✝ : x ∈ Ioo (-1) 1  ⊢ ↑k * (1 + ↑(half k) / ↑k * ↑x) = ↑k + ↑(half k) * ↑x -/ field_simp⟩
  have B : Hol {z | ‖(half k / k : ℝ) * z‖ ≤ r} (Ioo (-1) 1) (fun x => sb (k, x)) fun z => k * (1 + -((half k / k : ℝ) * z)) :=
    ⟨fun _ _ => by fun_prop, fun x _ => by simp [sb]; field_simp; /-> x : ℝ;  x✝ : x ∈ Ioo (-1) 1  ⊢ ↑k + -(↑(half k) * ↑x) = ↑k - ↑(half k) * ↑x -/ ring⟩
  have hm (x) (hx : x ∈ Ioo (-1) 1) := half_mul hk (abs_lt.2 hx)
  --> hm : ∀ x ∈ Ioo (-1) 1, |half k * x| < 1 / 2
  refine ((G.near (d := (1 - r) * ((1 - r) / 2)) (D := k * 2) ⟨by positivity, by nlinarith, by linarith,
    ⟨_, A, fun x hx => by unfold sa; linarith [(abs_lt.1 (hm x hx)).1], fun z hz => (side hz).1⟩,
    ⟨_, B, fun x hx => by unfold sb; linarith [(abs_lt.1 (hm x hx)).2], fun z hz => (side ((norm_neg _).trans_le hz)).1⟩,
    _, _, fun _ => 1, sq_hol A, sq_hol B, by simp [Hol], by positivity,
    fun x hx => by rw [one_pow]; exact proper_sides (by linarith) (hm x hx), fun z (hz : _ ≤ r) α β γ => ?_⟩).smul (2 * half k)).mono
    (fun x _ => by simp only [onSq, jac]; ring) ?_
  --> z : ℂ;  hz : ‖↑(half k / k) * z‖ ≤ r;  α β γ : ℝ
  --> ⊢ 0 ≤ α → 0 ≤ β → 0 ≤ γ → (1 - r) * ((1 - r) / 2) * (α + β + γ) ≤ ‖↑α * (↑k * (1 + ↑(half k / k) * z)) ^ 2 + ↑β * (↑k * (1 + -(↑(half k / k) * z))) ^ 2 + ↑γ * (fun x => 1) z‖
  · generalize (half k / k : ℝ) * z = w at hz
    --> w : ℂ;  hz : ‖w‖ ≤ r
    --> ⊢ 0 ≤ α → 0 ≤ β → 0 ≤ γ → … ≤ ‖↑α * (↑k * (1 + w)) ^ 2 + ↑β * (↑k * (1 + -w)) ^ 2 + ↑γ * (fun x => 1) z‖
    have w2 : ‖w ^ 2‖ ≤ r := by rw [norm_pow]; /-> ⊢ ‖w‖ ^ 2 ≤ r -/ nlinarith [norm_nonneg w]
    refine rotate_sum r2 (by positivity) (cayley w2 r1).1 (side hz).2 (by simpa only [neg_sq] using (side ((norm_neg _).trans_le hz)).2) ?_
    --> ⊢ (1 - r) / 2 ≤ ((fun x => 1) z / (1 - w ^ 2)).re
    have := nz w2
    --> this : 1 - w ^ 2 ≠ 0
    rw [show 1 / (1 - w ^ 2) = (1 + (1 + w ^ 2) / (1 - w ^ 2)) / 2 by field_simp; ring, Complex.div_ofNat_re, Complex.add_re, Complex.one_re]
    --> ⊢ (1 - r) / 2 ≤ (1 + ((1 + w ^ 2) / (1 - w ^ 2)).re) / 2
    linarith [cay w2]
  --> ⊢ |2 * half k| * (M * (3 * (k * 2 / ((1 - r) * ((1 - r) / 2))) ^ 4)) ≤ M * (768 * k ^ 4 / (1 - r) ^ 8)
  · exact (mul_le_of_le_one_left (by positivity) (by rw [abs_of_pos] <;> linarith)).trans_eq (by field_simp; /-> ⊢ M * 3 * 2 ^ 8 = M * 768 -/ ring)

lemma cusp (G : Good k₀ M F) (hk : 6 ≤ k₀) {x : ℝ} (hx : |x| < 1) :
    Dec ray (1 / 8) (M * (64 * k₀ ^ 5)) fun s => k₀ * exp s * onSq F (k₀ * exp s, x) := by
  have : |1 / 2 * x| < 1 / 2 := by rw [abs_mul, abs_of_pos one_half_pos]; /-> ⊢ 1 / 2 * |x| < 1 / 2 -/ linarith
  refine Ext.mono (G.deep ⟨dec_const ray (c := 1 / 2 * x) (by simp) (by linarith), fun _ _ => this⟩) (fun s hs => ?_) le_rfl
  --> s : ℝ;  hs : s ∈ ray.I
  --> ⊢ rexp (1 / 8 * ray.σ s) * (fun s => k₀ * rexp (ray.σ s) * ((k₀ * rexp (ray.σ s) + 1 / 2 * x) * (k₀ * rexp (ray.σ s) - 1 / 2 * x) * F (k₀ * rexp (ray.σ s) + 1 / 2 * x) (k₀ * rexp (ray.σ s) - 1 / 2 * x) 1)) s = rexp (1 / 8 * ray.σ s) * (fun s => …) s
  have : half (k₀ * exp s) = 1 / 2 := min_eq_left (by nlinarith [one_le_exp (mem_Ici.1 hs)])
  simp only [onSq, jac, sa, sb, this, ray]; /-> ⊢ rexp (1 / 8 * s) * (k₀ * rexp s * ((k₀ * rexp s + 1 / 2 * x) * (k₀ * rexp s - 1 / 2 * x) * F (k₀ * rexp s + 1 / 2 * x) (k₀ * rexp s - 1 / 2 * x) 1)) = rexp (1 / 8 * s) * (k₀ * rexp s * (2 * (1 / 2) * ((k₀ * rexp s + 1 / 2 * x) * (k₀ * rexp s - 1 / 2 * x)) * F (k₀ * rexp s + 1 / 2 * x) (k₀ * rexp s - 1 / 2 * x) 1)) -/ ring

lemma thin (G : Good k₀ M F) (hk : 6 ≤ k₀) {k r : ℝ} (h : k₀ ≤ k) (hr : r ≤ 1 / 12) :
    Ext {z | ‖(half k / k : ℝ) * z‖ ≤ r} (Ioo (-1) 1) (fun x => onSq F (k, x)) (M * (64 * k₀ ^ 5 / k)) := by
  have k0 : 0 < k₀ := by linarith
  have k1 : 0 < k := by linarith
  have s := log_nonneg ((one_le_div k0).2 h)
  --> s : 0 ≤ log (k / k₀)
  have e : exp (log (k / k₀)) = k / k₀ := exp_log (by positivity)
  let C : Chart := ⟨{z | ‖(half k / k : ℝ) * z‖ ≤ r}, Ioo (-1) 1, fun _ => log (k / k₀), fun _ => log (k / k₀), by simp [Hol], fun _ _ => s, fun _ _ => s⟩
  have T : Tilt C k₀ fun x => half k * x := ⟨⟨fun z => k₀ * ((half k / k : ℝ) * z), fun z hz => ⟨by fun_prop,
    (norm_mul_le_of_le (Complex.norm_of_nonneg k0.le).le (le_trans hz hr)).trans_eq (by ring)⟩,
    fun x _ => by simp only [C, neg_one_mul, exp_neg, e, inv_div]; push_cast; ring⟩, fun x hx => half_mul (by linarith) (abs_lt.2 hx)⟩
  have : half k = 1 / 2 := min_eq_left (by linarith)
  exact (Ext.smul ((G.deep T).mono (r' := 0) (by norm_num) (fun _ => rfl) le_rfl) k⁻¹).mono
    (fun x _ => by simp only [C, e, mul_div_cancel₀ _ k0.ne', zero_mul, exp_zero, onSq, jac, sa, sb, this, one_mul, inv_mul_cancel_left₀ k1.ne']; /-> x : ℝ;  x✝ : x ∈ C.I  ⊢ (k + 1 / 2 * x) * (k - 1 / 2 * x) * F (k + 1 / 2 * x) (k - 1 / 2 * x) 1 = 2 * (1 / 2) * ((k + 1 / 2 * x) * (k - 1 / 2 * x)) * F (k + 1 / 2 * x) (k - 1 / 2 * x) 1 -/ ring)
    (le_of_eq (by rw [abs_of_pos (inv_pos.2 k1)]; /-> ⊢ k⁻¹ * (M * (64 * k₀ ^ 5)) = M * (64 * k₀ ^ 5 / k) -/ ring))

lemma tail_bound (G : Good k₀ M F) (hk : 6 ≤ k₀) {k x : ℝ} (h : k₀ ≤ k) (hx : |x| < 1) :
    |onSq F (k, x)| ≤ M * (64 * k₀ ^ 5) * k₀ ^ (1 / 8 : ℝ) * k ^ (-9 / 8 : ℝ) := by
  have k0 : 0 < k₀ := by linarith
  have k1 : 0 < k := by linarith
  have s := log_nonneg ((one_le_div k0).2 h)
  --> s : 0 ≤ log (k / k₀)
  have := Ext.bound (G.cusp hk hx) (x := log (k / k₀)) s s
  --> this : |rexp (1 / 8 * ray.σ (log (k / k₀))) * (fun s => k₀ * rexp s * onSq F (k₀ * rexp s, x)) (log (k / k₀))| ≤ M * (64 * k₀ ^ 5)
  dsimp only [ray] at this
  --> this : |rexp (1 / 8 * log (k / k₀)) * (k₀ * rexp (log (k / k₀)) * onSq F (k₀ * rexp (log (k / k₀)), x))| ≤ M * (64 * k₀ ^ 5)
  rw [exp_log (by positivity), mul_div_cancel₀ _ k0.ne', mul_comm _ (log _), ← rpow_def_of_pos (by positivity), ← mul_assoc, abs_mul,
    abs_of_pos (by positivity), ← le_div_iff₀' (by positivity)] at this
  --> this : |onSq F (k, x)| ≤ M * (64 * k₀ ^ 5) / ((k / k₀) ^ (1 / 8) * k)
  refine this.trans_eq ?_
  --> ⊢ M * (64 * k₀ ^ 5) / ((k / k₀) ^ (1 / 8) * k) = M * (64 * k₀ ^ 5) * k₀ ^ (1 / 8) * k ^ (-9 / 8)
  rw [div_rpow k1.le k0.le, show (-9 / 8 : ℝ) = -(1 / 8 + 1) by norm_num, rpow_neg k1.le, rpow_add_one k1.ne']; /-> ⊢ M * (64 * k₀ ^ 5) / (k ^ (1 / 8) / k₀ ^ (1 / 8) * k) = M * (64 * k₀ ^ 5) * k₀ ^ (1 / 8) * (k ^ (1 / 8) * k)⁻¹ -/ field_simp

lemma integrable (G : Good k₀ M F) (M0 : 0 ≤ M) (hk : 6 ≤ k₀) :
    Integrable (onSq F) square ∧ ∀ x, |x| < 1 → IntegrableOn (fun k => onSq F (k, x)) (Ioi 1) := by
  obtain ⟨B, iB, hB⟩ : ∃ B : ℝ → ℝ, IntegrableOn B (Ioi 1) ∧ ∀ k > 1, ∀ x, |x| < 1 → |onSq F (k, x)| ≤ B k := by
    refine ⟨_, Integrable.sup ((integrableOn_Ioi_rpow_of_lt (a := -9 / 8) (by norm_num) one_pos).const_mul (M * (64 * k₀ ^ 5) * k₀ ^ (1 / 8 : ℝ)))
      ((integrableOn_const (s := Icc 1 k₀) (μ := volume) (C := M * (768 * k₀ ^ 4 / (1 - 1 / 2) ^ 8)) (by simp)).integrable_indicator
        measurableSet_Icc).integrableOn, fun k h x hx => ?_⟩
    --> k : ℝ;  h : k > 1;  x : ℝ;  hx : |x| < 1
    --> ⊢ |onSq F (k, x)| ≤ ((fun x => M * (64 * k₀ ^ 5) * k₀ ^ (1 / 8) * x ^ (-9 / 8)) ⊔ (Icc 1 k₀).indicator fun x => M * (768 * k₀ ^ 4 / (1 - 1 / 2) ^ 8)) k
    rcases le_total k₀ k with c | c
    --> c : k₀ ≤ k
    · exact le_sup_of_le_left (G.tail_bound hk c hx)
    --> c : k ≤ k₀
    refine le_sup_of_le_right (((G.angular M0 h one_half_pos one_half_lt_one).bound (abs_lt.1 hx) ?_).trans ?_)
    --> ⊢ ↑x ∈ {z | ‖↑(half k / k) * z‖ ≤ 1 / 2}
    · change ‖_‖ ≤ _
      --> ⊢ ‖↑(half k / k) * ↑x‖ ≤ 1 / 2
      rw [← Complex.ofReal_mul, Complex.norm_real, div_mul_eq_mul_div, norm_div]
      --> ⊢ ‖half k * x‖ / ‖k‖ ≤ 1 / 2
      exact (div_le_self (norm_nonneg _) (h.le.trans (le_abs_self _))).trans (half_mul h hx).le
    --> ⊢ M * (768 * k ^ 4 / (1 - 1 / 2) ^ 8) ≤ (Icc 1 k₀).indicator (fun x => M * (768 * k₀ ^ 4 / (1 - 1 / 2) ^ 8)) k
    · rw [indicator_of_mem (show k ∈ Icc 1 k₀ from ⟨h.le, c⟩)]; /-> ⊢ M * (768 * k ^ 4 / (1 - 1 / 2) ^ 8) ≤ M * (768 * k₀ ^ 4 / (1 - 1 / 2) ^ 8) -/ gcongr
  refine ⟨(iB.comp_fst _).mono' G.meas.onSq.aestronglyMeasurable (mem_square.mono fun p h => hB _ h.1 _ (by rw [abs_of_pos h.2.1]; /-> p : ℝ × ℝ;  h : 1 < p.1 ∧ 0 < p.2 ∧ p.2 < 1  ⊢ p.2 < 1 -/ exact h.2.2)),
    fun x hx => iB.mono' (G.meas.onSq.comp measurable_prodMk_right).aestronglyMeasurable
      (ae_restrict_of_forall_mem measurableSet_Ioi fun k h => hB k h x hx)⟩

end Good

def row (F : Tri ℝ) (k : ℝ) : ℝ := ∫ x in Ioo 0 1, onSq F (k, x)

lemma Good.row_integrable {k₀ M F k} (G : Good k₀ M F) (M0 : 0 ≤ M) (hk : 1 < k) : IntervalIntegrable (fun x => onSq F (k, x)) volume (-1) 1 :=
  (G.angular M0 hk one_half_pos one_half_lt_one).integrable (by norm_num) fun x hx => by
    --> ⊢ ↑x ∈ {z | ‖↑(half k / k) * z‖ ≤ 1 / 2}
    obtain ⟨a, b, _⟩ := half_spec hk
    --> a : 0 < half k;  b : half k ≤ 1 / 2;  right✝ : half k ≤ k - 1
    exact (norm_mul_le_of_le (r₁ := half k) (r₂ := 1) (by rw [Complex.norm_of_nonneg (by positivity)]; /-> ⊢ half k / k ≤ half k -/ exact div_le_self a.le hk.le)
      (by simpa using abs_le.2 hx)).trans (by linarith)

def rowBound (k₀ k r : ℝ) : ℝ := if k₀ ≤ k ∧ r ≤ 1 / 12 then 64 * k₀ ^ 5 / k else 768 * k ^ 4 / (1 - r) ^ 8

lemma Good.row_error {k₀ M F k r} {R : Rule} (G : Good k₀ M F) (M0 : 0 ≤ M) (h₀ : 6 ≤ k₀) (sy : ∀ a b c, F a b c = F b a c) (hk : 1 < k) (hR : R.Ok)
    (r0 : half k / k < r) (r1 : r < 1) :
    |row F k - (R.sum fun x => onSq F (k, x)) / 2| ≤ M * (rowBound k₀ k r / 2 * R.err (half k / k / r)) := by
  have t0 : 0 < half k / k := div_pos (half_spec hk).1 (by linarith)
  have r2 := t0.trans r0
  --> r2 : 0 < r
  have B : Ext {z | ‖(half k / k : ℝ) * z‖ ≤ r} (Ioo (-1) 1) (fun x => onSq F (k, x)) (M * rowBound k₀ k r) := by
    unfold rowBound; split_ifs with h; /-> h : k₀ ≤ k ∧ r ≤ 1 / 12  ⊢ Ext {z | ‖↑(half k / k) * z‖ ≤ r} (Ioo (-1) 1) (fun x => onSq F (k, x)) (M * (64 * k₀ ^ 5 / k)) -/ exacts [G.thin h₀ h.1 h.2, G.angular M0 hk r2 r1]
  have E := Rule.disc hR B (div_pos t0 r2) ((div_lt_one r2).2 r0) fun z hz => by
    --> z : ℂ;  hz : ‖z‖ ≤ (half k / k / r)⁻¹  ⊢ z ∈ {z | ‖↑(half k / k) * z‖ ≤ r}
    rw [inv_div, le_div_iff₀' t0] at hz; /-> hz : half k / k * ‖z‖ ≤ r -/ exact (norm_mul_le_of_le (Complex.norm_of_nonneg t0.le).le le_rfl).trans hz
  --> E : |(∫ (x : ℝ) in -1..1, onSq F (k, x)) - R.sum fun x => onSq F (k, x)| ≤ M * rowBound k₀ k r * R.err (half k / k / r)
  have i := G.row_integrable M0 hk
  --> i : IntervalIntegrable (fun x => onSq F (k, x)) volume (-1) 1
  have ev (x) : onSq F (k, -x) = onSq F (k, x) := by
    simp only [onSq, jac, sa, sb, mul_neg, ← sub_eq_add_neg, sub_neg_eq_add]; rw [sy]; /-> ⊢ 2 * half k * ((k - half k * x) * (k + half k * x)) * F (k + half k * x) (k - half k * x) 1 = 2 * half k * ((k + half k * x) * (k - half k * x)) * F (k + half k * x) (k - half k * x) 1 -/ ring
  have n := intervalIntegral.integral_comp_neg (a := 0) (b := 1) fun x => onSq F (k, x)
  --> n : ∫ (x : ℝ) in 0..1, onSq F (k, -x) = ∫ (x : ℝ) in -1..-0, onSq F (k, x)
  simp only [ev, neg_zero] at n
  --> n : ∫ (x : ℝ) in 0..1, onSq F (k, x) = ∫ (x : ℝ) in -1..0, onSq F (k, x)
  rw [← intervalIntegral.integral_add_adjacent_intervals (b := 0) (i.mono_set (uIcc_subset_uIcc_left (by simp)))
    (i.mono_set (uIcc_subset_uIcc_right (by simp))), ← n, intervalIntegral.integral_of_le zero_le_one, integral_Ioc_eq_integral_Ioo, ← row] at E
  --> E : |row F k + row F k - R.sum fun x => onSq F (k, x)| ≤ M * rowBound k₀ k r * R.err (half k / k / r)
  rw [abs_le] at E ⊢
  --> E : (-(M * rowBound k₀ k r * R.err (half k / k / r)) ≤ …) ∧ (row F k + row F k - R.sum fun x => onSq F (k, x)) ≤ …
  --> ⊢ -(M * …) ≤ row F k - (R.sum fun x => onSq F (k, x)) / 2 ∧ row F k - (R.sum fun x => onSq F (k, x)) / 2 ≤ M * (rowBound k₀ k r / 2 * R.err (half k / k / r))
  constructor <;> linarith [E.1, E.2]

/-- The variable of integration is `k - 1/2` on a panel of kind 0, and otherwise `log (k / k₀)`. -/
def toK (k₀ : ℝ) (kind : ℕ) (z : ℝ) : ℝ := if kind = 0 then z + 1 / 2 else k₀ * exp z
def toK' (k₀ : ℝ) (kind : ℕ) (z : ℝ) : ℝ := if kind = 0 then 1 else k₀ * exp z
def ofK (k₀ : ℝ) (kind : ℕ) (k : ℝ) : ℝ := if kind = 0 then k - 1 / 2 else log (k / k₀)
def panelBound (k₀ : ℝ) (kind : ℕ) (a b d : ℝ) : ℝ :=
  if kind = 0 then (if b ≤ 1 then 3 / d else 1) * 48 / d ^ 12 else 64 * k₀ ^ 5

lemma Good.panel {k₀ M F kind R a b r x} (G : Good k₀ M F) (hk : 6 ≤ k₀) (P : Panel R a b r)
    (h : kind = 0 → 1 / 2 ≤ a ∧ (b ≤ 1 ∨ 1 ≤ a)) (hx : |x| < 1) :
    |(∫ k in toK k₀ kind a..toK k₀ kind b, onSq F (k, x)) - R.on a b fun z => toK' k₀ kind z * onSq F (toK k₀ kind z, x)| ≤
      M * (panelBound k₀ kind a b (depth a b r) * R.errOn a b r) := by
  rw [← mul_assoc]
  --> ⊢ … ≤ M * … * R.errOn a b r
  by_cases e : kind = 0 <;> simp only [toK, toK', panelBound, e, if_true, if_false, one_mul]
  --> e : kind = 0
  --> ⊢ |(∫ (k : ℝ) in a + 1 / 2..b + 1 / 2, onSq F (k, x)) - R.on a b fun z => onSq F (z + 1 / 2, x)| ≤ M * ((if b ≤ 1 then 3 / depth a b r else 1) * 48 / depth a b r ^ 12) * R.errOn a b r
  · rw [← intervalIntegral.integral_comp_add_right fun k => onSq F (k, x)]
    --> ⊢ |(∫ (x_1 : ℝ) in a..b, onSq F (x_1 + 1 / 2, x)) - …| ≤ …
    exact P.error (G.radial P.depth.1 P.depth.2 (h e).1 (h e).2 hx)
  --> e : ¬kind = 0
  --> ⊢ |(∫ (k : ℝ) in k₀ * rexp a..k₀ * rexp b, onSq F (k, x)) - R.on a b fun z => k₀ * rexp z * onSq F (k₀ * rexp z, x)| ≤ M * (64 * k₀ ^ 5) * R.errOn a b r
  · rw [← intervalIntegral.integral_comp_mul_deriv_of_deriv_nonneg (f := fun s => k₀ * exp s) (by fun_prop)
      (fun s _ => (hasDerivAt_exp s).const_mul k₀) fun _ _ => by positivity]
    --> ⊢ |(∫ (x_1 : ℝ) in a..b, ((fun k => onSq F (k, x)) ∘ fun s => k₀ * rexp s) x_1 * (k₀ * rexp x_1)) - …| ≤ M * (64 * k₀ ^ 5) * R.errOn a b r
    simp only [Function.comp, mul_comm (onSq _ _)]
    --> ⊢ |(∫ (x_1 : ℝ) in a..b, k₀ * rexp x_1 * onSq F (k₀ * rexp x_1, x)) - …| ≤ M * (64 * k₀ ^ 5) * R.errOn a b r
    obtain ⟨E, h1, h2⟩ := (G.cusp hk hx).mono (r' := 0) (by norm_num) (fun _ => rfl) le_rfl
    --> E : ℂ → ℂ;  h1 : ∀ z ∈ ray.Ω, DifferentiableAt ℂ E z ∧ ‖E z‖ ≤ M * (64 * k₀ ^ 5)
    --> h2 : ∀ x_1 ∈ ray.I, E ↑x_1 = ↑((fun s => rexp (0 * ray.σ s) * (fun x_2 => k₀ * rexp x_2 * onSq F (k₀ * rexp x_2, x)) s) x_1)
    exact P.error ⟨E, fun z hz => h1 z (P.depth.1.le.trans hz.1), fun s hs => by simpa using h2 s (P.2.1.trans hs.1).le⟩

theorem Good.total {k₀ M F} (G : Good k₀ M F) (M0 : 0 ≤ M) (hk : 6 ≤ k₀) {n : ℕ} {kind : ℕ → ℕ} {R : ℕ → Rule} {edge a b r : ℕ → ℝ}
    (e0 : edge 0 = 1) (e1 : k₀ ≤ edge n) (ea : ∀ p, a p = ofK k₀ (kind p) (edge p)) (eb : ∀ p, b p = ofK k₀ (kind p) (edge (p + 1)))
    (P : ∀ p < n, 1 ≤ edge p ∧ Panel (R p) (a p) (b p) (r p) ∧ (kind p = 0 → 1 / 2 ≤ a p ∧ (b p ≤ 1 ∨ 1 ≤ a p))) :
    |∫ p, onSq F p ∂square - ∑ p ∈ Finset.range n, (R p).on (a p) (b p) fun z => toK' k₀ (kind p) z * row F (toK k₀ (kind p) z)| ≤
      M * (∑ p ∈ Finset.range n, panelBound k₀ (kind p) (a p) (b p) (depth (a p) (b p) (r p)) * (R p).errOn (a p) (b p) (r p) +
        512 * k₀ ^ 5 * exp (log (k₀ / edge n) / 8)) := by
  obtain ⟨i2, i1⟩ := G.integrable M0 hk
  --> i2 : Integrable (onSq F) square
  --> i1 : ∀ (x : ℝ), |x| < 1 → IntegrableOn (fun k => onSq F (k, x)) (Ioi 1) volume
  have k0 : 0 < k₀ := by linarith
  have one (p) (h : p ≤ n) : 1 ≤ edge p := h.lt_or_eq.elim (fun h => (P p h).1) fun h => by rw [h]; /-> p : ℕ;  h✝ : p ≤ n;  h : p = n  ⊢ 1 ≤ edge n -/ linarith
  have inv (j) {k : ℝ} (h : 1 ≤ k) : toK k₀ j (ofK k₀ j k) = k := by
    unfold toK ofK; split_ifs
    --> h✝ : j = 0  ⊢ k - 1 / 2 + 1 / 2 = k
    · simp
    --> h✝ : ¬j = 0  ⊢ k₀ * rexp (log (k / k₀)) = k
    · rw [exp_log (by positivity)]; /-> ⊢ k₀ * (k / k₀) = k -/ field_simp
  let S (p : ℕ) (x : ℝ) := (R p).on (a p) (b p) fun z => toK' k₀ (kind p) z * onSq F (toK k₀ (kind p) z, x)
  have iS (p) (hp : p ∈ Finset.range n) : IntegrableOn (S p) (Ioo 0 1) ∧
      ∫ x in Ioo 0 1, S p x = (R p).on (a p) (b p) fun z => toK' k₀ (kind p) z * row F (toK k₀ (kind p) z) := by
    obtain ⟨-, ⟨ok, ha, hab, -⟩, c⟩ := P p (Finset.mem_range.1 hp)
    --> c : kind p = 0 → 1 / 2 ≤ a p ∧ (b p ≤ 1 ∨ 1 ≤ a p);  ok : (R p).Ok;  ha : 0 < a p;  hab : a p < b p
    have I (i) (hi : i ∈ Finset.range (R p).n) :
        IntegrableOn (fun x => onSq F (toK k₀ (kind p) (mob (mid (a p) (b p)) (skew (a p) (b p)) ((R p).x i)), x)) (Ioo 0 1) := by
      have m := (mob_mem ha hab (abs_lt.1 (ok i (Finset.mem_range.1 hi)).1)).1
      --> m : a p < mob (mid (a p) (b p)) (skew (a p) (b p)) ((R p).x i)
      refine (G.row_integrable M0 ?_).1.mono_set fun x hx => ⟨by linarith [hx.1], hx.2.le⟩
      --> ⊢ 1 < toK k₀ (kind p) (mob (mid (a p) (b p)) (skew (a p) (b p)) ((R p).x i))
      unfold toK; split_ifs with h
      --> h : kind p = 0  ⊢ 1 < mob (mid (a p) (b p)) (skew (a p) (b p)) ((R p).x i) + 1 / 2
      · linarith [(c h).1]
      --> h : ¬kind p = 0  ⊢ 1 < k₀ * rexp (mob (mid (a p) (b p)) (skew (a p) (b p)) ((R p).x i))
      · nlinarith [one_le_exp (ha.trans m).le]
    simp only [S, Rule.on, Rule.sum]
    refine ⟨integrable_finsetSum _ fun i hi => (((I i hi).const_mul _).const_mul _).const_mul _, ?_⟩
    rw [integral_finsetSum _ fun i hi => (((I i hi).const_mul _).const_mul _).const_mul _]
    simp only [integral_const_mul, row]
  rw [← Finset.sum_congr rfl fun p hp => (iS p hp).2, ← integral_finsetSum _ fun p hp => (iS p hp).1, square, integral_prod_symm _ i2,
    ← integral_sub i2.integral_prod_right (integrable_finsetSum _ fun p hp => (iS p hp).1), ← mul_one (M * _)]
  --> ⊢ |∫ (a : ℝ) in Ioo 0 1, (∫ (x : ℝ) in Ioi 1, onSq F (x, a)) - ∑ i ∈ Finset.range n, S i a ∂volume| ≤ … * 1
  refine (norm_setIntegral_le_of_norm_le_const (E := ℝ) (by simp) fun x hx => ?_).trans_eq (congrArg _ (by simp))
  --> x : ℝ;  hx : x ∈ Ioo 0 1
  --> ⊢ ‖(∫ (x_1 : ℝ) in Ioi 1, onSq F (x_1, x)) - ∑ i ∈ Finset.range n, S i x‖ ≤ …
  have hx : |x| < 1 := by rw [abs_of_pos hx.1]; /-> ⊢ x < 1 -/ exact hx.2
  rw [← intervalIntegral.integral_interval_add_Ioi (i1 x hx) ((i1 x hx).mono_set (Ioi_subset_Ioi (one n le_rfl)))]
  --> ⊢ ‖(∫ (x_1 : ℝ) in 1..edge n, onSq F (x_1, x)) + ∫ (x_1 : ℝ) in Ioi (edge n), onSq F (x_1, x) ∂volume - ∑ i ∈ Finset.range n, S i x‖ ≤ …
  have s := intervalIntegral.sum_integral_adjacent_intervals (a := edge) (n := n) fun p hp =>
    ⟨(i1 x hx).mono_set fun k h => (one p hp.le).trans_lt h.1, (i1 x hx).mono_set fun k h => (one (p + 1) hp).trans_lt h.1⟩
  --> s : ∑ k ∈ Finset.range n, ∫ (x_1 : ℝ) in edge k..edge (k + 1), onSq F (x_1, x) = ∫ (x_1 : ℝ) in edge 0..edge n, onSq F (x_1, x)
  rw [e0] at s
  --> s : … = ∫ (x_1 : ℝ) in 1..edge n, onSq F (x_1, x)
  rw [← s, add_sub_right_comm, ← Finset.sum_sub_distrib, mul_add, Finset.mul_sum]
  --> ⊢ ‖∑ x_1 ∈ Finset.range n, ((∫ (x_2 : ℝ) in edge x_1..edge (x_1 + 1), onSq F (x_2, x)) - S x_1 x) + …‖ ≤ ∑ i ∈ Finset.range n, M * (panelBound k₀ (kind i) (a i) (b i) (depth (a i) (b i) (r i)) * (R i).errOn (a i) (b i) (r i)) + M * (512 * k₀ ^ 5 * rexp (log (k₀ / edge n) / 8))
  refine norm_add_le_of_le (norm_sum_le_of_le _ fun p hp => ?_) ?_
  --> p : ℕ;  hp : p ∈ Finset.range n
  --> ⊢ ‖(∫ (x_1 : ℝ) in edge p..edge (p + 1), onSq F (x_1, x)) - S p x‖ ≤ M * (panelBound k₀ (kind p) (a p) (b p) (depth (a p) (b p) (r p)) * (R p).errOn (a p) (b p) (r p))
  · rw [Finset.mem_range] at hp
    --> hp : p < n
    rw [← inv (kind p) (one p hp.le), ← inv (kind p) (one (p + 1) hp), ← ea, ← eb]
    --> ⊢ ‖(∫ (x_1 : ℝ) in toK k₀ (kind p) (a p)..toK k₀ (kind p) (b p), onSq F (x_1, x)) - S p x‖ ≤ …
    exact G.panel hk (P p hp).2.1 (P p hp).2.2 hx
  --> ⊢ ‖∫ (x_1 : ℝ) in Ioi (edge n), onSq F (x_1, x) ∂volume‖ ≤ M * (512 * k₀ ^ 5 * rexp (log (k₀ / edge n) / 8))
  have n0 := k0.trans_le e1
  --> n0 : 0 < edge n
  refine (norm_integral_le_of_norm_le ((integrableOn_Ioi_rpow_of_lt (a := -9 / 8) (by norm_num) n0).const_mul _)
    (ae_restrict_of_forall_mem measurableSet_Ioi fun k h => G.tail_bound hk (e1.trans (le_of_lt h)) hx)).trans_eq ?_
  --> ⊢ ∫ (x : ℝ) in Ioi (edge n), M * (64 * k₀ ^ 5) * k₀ ^ (1 / 8) * x ^ (-9 / 8) = …
  rw [integral_const_mul, integral_Ioi_rpow_of_lt (by norm_num) n0, div_eq_mul_one_div (log _), ← rpow_def_of_pos (by positivity),
    div_rpow k0.le n0.le, show (-9 / 8 + 1 : ℝ) = -(1 / 8) by norm_num, rpow_neg n0.le]
  --> ⊢ M * (64 * k₀ ^ 5) * k₀ ^ (1 / 8) * (-(edge n ^ (1 / 8))⁻¹ / -(1 / 8)) = M * (512 * k₀ ^ 5 * (k₀ ^ (1 / 8) / edge n ^ (1 / 8)))
  ring

lemma Amp.adm {k M f} (h : Amp k M f) (h1 : Amp k M fun a b c => f b c a) (h2 : Amp k M fun a b c => f c a b) (hk : 6 ≤ k)
    (hom : Hom 7 f) (sy : ∀ a b c, f a b c = f b a c) : Adm (fib f) := by
  have I := ((((h.good hk h).comb (h1.good hk h1) 1).comb (h2.good hk h2) 1).integrable (by simp only [← sq]; positivity) hk).1
  --> I : Integrable (onSq fun a b c => (a + b + c) * (f a b c * f a b c) + 1 * ((a + b + c) * (f b c a * f b c a)) + 1 * ((a + b + c) * (f c a b * f c a b))) square
  refine ⟨h.meas.fib, ((integrable_fib (F := fun a b c => |a + b + c| * f a b c ^ 2) (by have := h.meas; unfold Meas3 at *; /-> this : Measurable fun p => f p.1 p.2.1 p.2.2  ⊢ Measurable fun p => (fun a b c => |a + b + c| * f a b c ^ 2) p.1 p.2.1 p.2.2 -/ fun_prop)
    (fun s hs a b c => by simp only [hom s hs, ← mul_add, abs_mul, abs_sq]; field_simp) fun _ _ _ => by positivity).2
    ((I.const_mul 2).congr ?_)).congr (ae_of_all _ fun k => congrArg (· * _) (abs_of_pos (per_pos k)))⟩
  --> ⊢ (fun x => 2 * onSq (fun a b c => (a + b + c) * (f a b c * f a b c) + 1 * ((a + b + c) * (f b c a * f b c a)) + 1 * ((a + b + c) * (f c a b * f c a b))) x) =ᵐ[square] onSq (sym fun a b c => |a + b + c| * f a b c ^ 2)
  filter_upwards [ae_square] with p ⟨_, h1, h2, _⟩
  --> p : ℝ × ℝ;  left✝ : 0 < jac p;  h1 : 1 < sb p;  h2 : sb p < sa p;  right✝ : sa p < sb p + 1
  --> ⊢ 2 * onSq … p = onSq … p
  have : 0 < sa p := by linarith
  simp (disch := positivity) only [onSq, sym, abs_of_pos]
  rw [sy (sb p) (sa p), sy (sa p) 1, sy 1 (sb p)]; ring

theorem Prof.trial {k M u U} (h : Prof k M u U) (hk : 6 ≤ k) (su : ∀ x y z, u x y z = u y x z) (sU : ∀ x y z, U x y z = U y x z) :
    Trial (phi u) (chi U) := by
  obtain ⟨p0, c0⟩ := h.rot.amp hk _ (.inl rfl)
  --> p0 : Amp k M fun a b c => √a * u (b ^ 2) (c ^ 2) (a ^ 2)
  --> c0 : Amp k M fun a b c => U (b ^ 2) (c ^ 2) (a ^ 2) / √a / (a + b + c)
  obtain ⟨p1, c1⟩ := h.rot.rot.amp hk _ (.inr (.inl rfl))
  --> p1 : Amp k M fun a b c => √b * u (c ^ 2) (a ^ 2) (b ^ 2)
  --> c1 : Amp k M fun a b c => U (c ^ 2) (a ^ 2) (b ^ 2) / √b / (a + b + c)
  obtain ⟨p2, c2⟩ := h.amp hk _ (.inr (.inr rfl))
  --> p2 : Amp k M fun a b c => √c * u (a ^ 2) (b ^ 2) (c ^ 2)
  --> c2 : Amp k M fun a b c => U (a ^ 2) (b ^ 2) (c ^ 2) / √c / (a + b + c)
  have hφ : Hom 7 (phi u) := fun s hs a b c => by
    --> s : ℝ;  hs : s > 0;  a b c : ℝ  ⊢ phi u (s ^ 2 * a) (s ^ 2 * b) (s ^ 2 * c) = phi u a b c / s ^ 7
    simp only [phi, mul_pow, h.hom _ (pow_pos (pow_pos hs 2) 2), sqrt_mul (sq_nonneg s), sqrt_sq hs.le]; /-> ⊢ s * √c * (u (a ^ 2) (b ^ 2) (c ^ 2) / ((s ^ 2) ^ 2) ^ 2) = √c * u (a ^ 2) (b ^ 2) (c ^ 2) / s ^ 7 -/ field_simp
  have hχ : Hom 5 (chi U) := fun s hs a b c => by
    --> s : ℝ;  hs : s > 0;  a b c : ℝ  ⊢ chi U (s ^ 2 * a) (s ^ 2 * b) (s ^ 2 * c) = chi U a b c / s ^ 5
    simp only [chi, mul_pow, h.hom _ (pow_pos (pow_pos hs 2) 2), sqrt_mul (sq_nonneg s), sqrt_sq hs.le]; /-> ⊢ U (a ^ 2) (b ^ 2) (c ^ 2) / (s ^ 2) ^ 2 / (s * √c) = U (a ^ 2) (b ^ 2) (c ^ 2) / √c / s ^ 5 -/ ring
  have sφ (a b c) : phi u a b c = phi u b a c := by rw [phi, su]; /-> ⊢ √c * u (b ^ 2) (a ^ 2) (c ^ 2) = phi u b a c -/ rfl
  have sχ (a b c) : chi U a b c = chi U b a c := by rw [chi, sU]; /-> ⊢ U (b ^ 2) (a ^ 2) (c ^ 2) / √c = chi U b a c -/ rfl
  refine ⟨p2.meas, Measurable.div h.mU.app (by fun_prop), sφ, sχ, hφ, hχ, p2.adm p0 p1 hk hφ sφ,
    Amp.adm (f := fun a b c => chi U a b c / (a + b + c)) c2 (by convert c0 using 5 <;> first | rfl | ring)
      (by convert c1 using 5 <;> first | rfl | ring) hk
      (fun s hs a b c => by simp only [hχ s hs, ← mul_add]; generalize a + b + c = T; ring) fun a b c => by rw [sχ, add_comm a], ?_⟩
  --> ⊢ ∀ᵐ (k : Space), PotAt (fib (phi u)) k (fib (chi U) k)
  unfold fib phi chi
  --> ⊢ ∀ᵐ (k : Space), PotAt (fun k => √1 * u (‖k‖ ^ 2) (‖k - e0‖ ^ 2) (1 ^ 2)) k (U (‖k‖ ^ 2) (‖k - e0‖ ^ 2) (1 ^ 2) / √1)
  simpa using h.pot frame

end Collapse
end

/-! ## The trial function of `numerics.py` -/
noncomputable section
namespace Collapse
open Set Filter Topology Real
open Numerics (nLines sources firstSource nTails nEntries offset line height sourceU slotLine entry tailEntry exponent a0 b0 s0 k0 mass layer input sort)

/-- What a slot of the program holds. -/
def slotValue (E z : ℂ) (r : ℝ) (k n : ℕ) : ℝ :=
  if k = 0 then 2 * (z ^ n).re else if k = 1 then -(E * z ^ n).im / r else if k = 2 then Complex.normSq (z ^ n) else 0

def Holds (E z : ℕ → ℂ) (r : ℕ → ℝ) (k : ℕ) (A : ℕ → ℝ) : Prop :=
  ∀ i < layer k, A i = slotValue (E (slotLine i)) (z (slotLine i)) (r (slotLine i)) (sort i) (Numerics.power i)

lemma Holds.next {E z r k A} (h : Holds E z r k A) (F : Facts) (v : ℕ → ℝ) (k' : ℕ) (hk : k' = k + 1 ∧ k < 28 := by decide)
    (hv : ∀ i, v i = A (input (layer k + i) 0) * A (input (layer k + i) 1) - A (input (layer k + i) 2) * A (input (layer k + i) 3) := by intro; rfl) :
    Holds E z r k' fun i => if i < layer k then A i else v (i - layer k) := by
  obtain ⟨rfl, hk⟩ := hk
  --> hk : k < 28  ⊢ Holds E z r (k + 1) fun i => if i < layer k then A i else v (i - layer k)
  intro i hi
  --> i : ℕ;  hi : i < layer (k + 1)
  --> ⊢ (fun i => …) i = slotValue (E (slotLine i)) (z (slotLine i)) (r (slotLine i)) (sort i) (Numerics.power i)
  beta_reduce
  --> ⊢ (if i < layer k then A i else v (i - layer k)) = …
  split_ifs with c
  --> c : i < layer k
  --> ⊢ A i = slotValue (E (slotLine i)) (z (slotLine i)) (r (slotLine i)) (sort i) (Numerics.power i)
  · exact h i c
  --> c : ¬i < layer k
  --> ⊢ v (i - layer k) = slotValue (E (slotLine i)) (z (slotLine i)) (r (slotLine i)) (sort i) (Numerics.power i)
  obtain ⟨a, b⟩ := (F.2.2.1.2 k hk i hi).resolve_left c
  --> a : ∀ j < 4, input i j < layer k ∧ slotLine (input i j) = slotLine i
  have e (j) (hj : j < 4) := (a j hj).2 ▸ h _ (a j hj).1
  --> e : ∀ j < 4, A (input i j) = slotValue (E (slotLine i)) (z (slotLine i)) (r (slotLine i)) (sort (input i j)) (Numerics.power (input i j))
  rw [hv, Nat.add_sub_cancel' (not_lt.1 c), e 0 (by simp), e 1 (by simp), e 2 (by simp), e 3 (by simp)]
  rcases b with ⟨b1, b2, b3, b4, b5⟩ | ⟨b1, b2, b3, b4, b5, b6, b7, b8⟩
  --> b1 : sort i = 2;  b2 : sort (input i 0) = 2;  b3 : sort (input i 1) = 2;  b4 : sort (input i 2) = 3
  --> b5 : Numerics.power i = Numerics.power (input i 0) + Numerics.power (input i 1)  ⊢ (long)
  · rw [b1, b2, b3, b4, b5]; simp [slotValue, pow_add]
  --> b1 : sort i ≤ 1;  b2 : sort (input i 0) = 0;  b3 : sort (input i 1) = sort i
  --> b4 : sort (input i 2) = 2;  b5 : sort (input i 3) = sort i
  --> b6 : Numerics.power (input i 2) = Numerics.power (input i 0)
  --> b7 : Numerics.power (input i 1) = Numerics.power (input i 3) + Numerics.power (input i 0)
  --> b8 : Numerics.power i = Numerics.power (input i 3) + Numerics.power (input i 0) + Numerics.power (input i 0)
  --> ⊢ (long)
  · rw [b2, b3, b4, b5, b6, b7, b8]
    simp only [slotValue, pow_add]
    generalize z (slotLine i) ^ Numerics.power (input i 0) = p; generalize z (slotLine i) ^ Numerics.power (input i 3) = q
    --> p q : ℂ  ⊢ (long)
    interval_cases sort i <;> simp [Complex.normSq_apply] <;> ring

lemma slot_seed (x y s t r : ℝ) (k n : ℕ) : slotValue (Complex.exp (-s * ⟨x, y⟩)) (Complex.exp (-t * ⟨x, y⟩)) r k n =
    exp (-t * x) ^ n * if k = 0 then 2 * cos (t * n * y) else if k = 1 then exp (-s * x) / r * sin ((s + t * n) * y)
      else if k = 2 then exp (-t * x) ^ n else 0 := by
  simp only [slotValue, ← Complex.exp_nat_mul, ← exp_nat_mul, Complex.normSq_eq_norm_sq, Complex.norm_exp, sq]
  split_ifs <;> simp [Complex.exp_re, Complex.exp_im, add_mul, sin_add] <;> ring_nf

lemma tail_step {a b : ℝ} (ha : 0 < a) (hb : 0 < b) {s : ℝ} (hs : 0 < s) (ξ : ℝ) :
    tailU a b (s + 2) ξ / (2 * b ^ 2) = tailu a b s ξ / s - tailu a b (s + 1) ξ / (s + 1) := by
  rw [tailu, tailu, mul_div_cancel_left₀ _ hs.ne', mul_div_cancel_left₀ _ (by positivity), tailU, div_right_comm, ← sub_div]
  --> ⊢ -(power b (s + 2) (↑a + ↑√ξ * Complex.I)).im / (2 * b ^ 2) / √ξ = (-(slope b (↑a + ↑√ξ * Complex.I) * power b s (↑a + ↑√ξ * Complex.I)).im - -(slope b (↑a + ↑√ξ * Complex.I) * power b (s + 1) (↑a + ↑√ξ * Complex.I)).im) / √ξ
  simp only [← Complex.neg_im, ← Complex.sub_im]
  --> ⊢ (-power b (s + 2) (↑a + ↑√ξ * Complex.I)).im / (2 * b ^ 2) / √ξ = (-… - -…).im / √ξ
  rw [← Complex.div_ofReal_im]
  --> ⊢ (-… / ↑(2 * b ^ 2)).im / √ξ = …
  congr 2
  --> ⊢ … / ↑(2 * b ^ 2) = … - …
  have p := (root_spec (Z := a + √ξ * Complex.I) (by simpa)).2
  --> p : 0 < (Complex.exp (Complex.log (↑a + ↑√ξ * Complex.I) / 2)).re
  unfold power logY slope
  generalize Complex.exp (Complex.log (a + √ξ * Complex.I) / 2) = S at p
  --> S : ℂ;  p : 0 < S.re
  --> ⊢ -Complex.exp (-↑(s + 2) * Complex.log (1 + S / ↑b)) / ↑(2 * b ^ 2) = -((2 * S * (↑b + S))⁻¹ * Complex.exp (-↑s * Complex.log (1 + S / ↑b))) - -((2 * S * (↑b + S))⁻¹ * Complex.exp (-↑(s + 1) * Complex.log (1 + S / ↑b)))
  have n0 := Complex.ne_zero_of_re_pos p
  --> n0 : S ≠ 0
  have n1 : b + S ≠ 0 := Complex.ne_zero_of_re_pos (by simp; /-> ⊢ 0 < b + S.re -/ positivity)
  have n2 : 1 + S / b ≠ 0 := Complex.ne_zero_of_re_pos (by simp; /-> ⊢ 0 < 1 + S.re / b -/ positivity)
  have n3 : (b : ℂ) ≠ 0 := by exact_mod_cast hb.ne'
  rw [show s + 2 = s + 1 + 1 by ring]; push_cast
  --> ⊢ -Complex.exp (-(↑s + 1 + 1) * Complex.log (1 + S / ↑b)) / (2 * ↑b ^ 2) = … - -((2 * S * (↑b + S))⁻¹ * Complex.exp (-(↑s + 1) * Complex.log (1 + S / ↑b)))
  simp only [neg_add, add_mul, Complex.exp_add, neg_one_mul, Complex.exp_neg, Complex.exp_log n2]
  --> ⊢ -(… * (1 + S / ↑b)⁻¹ * (1 + S / ↑b)⁻¹) / (2 * ↑b ^ 2) = -((2 * S * (↑b + S))⁻¹ * Complex.exp (-↑s * Complex.log (1 + S / ↑b))) - -((2 * S * (↑b + S))⁻¹ * (Complex.exp (-↑s * Complex.log (1 + S / ↑b)) * (1 + S / ↑b)⁻¹))
  generalize Complex.exp _ = v
  --> v : ℂ
  --> ⊢ -(v * (1 + S / ↑b)⁻¹ * (1 + S / ↑b)⁻¹) / (2 * ↑b ^ 2) = -((2 * S * (↑b + S))⁻¹ * v) - -((2 * S * (↑b + S))⁻¹ * (v * (1 + S / ↑b)⁻¹))
  field_simp; /-> ⊢ -(v * S) = v * (-(↑b + S) - -↑b) -/ ring

lemma tail_parts {a b r x y : ℝ} (ha : 0 < a) (hb : 0 < b) (hx : x = √((√(a ^ 2 + r ^ 2) + a) / 2)) (hy : y = r / (2 * x)) :
    logY b (a + r * Complex.I) = ⟨log ((1 + x / b) ^ 2 + (y / b) ^ 2) / 2, arctan (y / (b + x))⟩ ∧
      slope b (a + r * Complex.I) = (⟨2 * (b * x + a), 2 * (b * y + r)⟩ : ℂ)⁻¹ := by
  obtain ⟨e, p⟩ := root_spec (Z := a + r * Complex.I) (by simpa)
  --> e : Complex.exp (Complex.log (↑a + ↑r * Complex.I) / 2) ^ 2 = ↑a + ↑r * Complex.I
  --> p : 0 < (Complex.exp (Complex.log (↑a + ↑r * Complex.I) / 2)).re
  unfold logY slope
  --> ⊢ Complex.log (1 + Complex.exp (Complex.log (↑a + ↑r * Complex.I) / 2) / ↑b) = … ∧ (2 * Complex.exp (Complex.log (↑a + ↑r * Complex.I) / 2) * (↑b + Complex.exp (Complex.log (↑a + ↑r * Complex.I) / 2)))⁻¹ = …
  generalize Complex.exp (Complex.log (a + r * Complex.I) / 2) = S at e p
  --> S : ℂ;  e : S ^ 2 = ↑a + ↑r * Complex.I;  p : 0 < S.re
  --> ⊢ Complex.log (1 + S / ↑b) = … ∧ (2 * S * (↑b + S))⁻¹ = …
  have e1 := congrArg Complex.re e; have e2 := congrArg Complex.im e
  --> e1 : (S ^ 2).re = (↑a + ↑r * Complex.I).re;  e2 : (S ^ 2).im = (↑a + ↑r * Complex.I).im
  simp [sq] at e1 e2
  --> e1 : S.re * S.re - S.im * S.im = a;  e2 : S.re * S.im + S.im * S.re = r
  obtain rfl : x = S.re := by
    rw [hx, show a ^ 2 + r ^ 2 = (S.re ^ 2 + S.im ^ 2) ^ 2 by rw [← e1, ← e2]; ring, sqrt_sq (by positivity),
      sqrt_eq_iff_mul_self_eq_of_pos p]; /-> ⊢ S.re * S.re = (S.re ^ 2 + S.im ^ 2 + a) / 2 -/ linarith
  --> ⊢ Complex.log (1 + S / ↑b) = { re := log ((1 + S.re / b) ^ 2 + (y / b) ^ 2) / 2, im := arctan (y / (b + S.re)) } ∧ (2 * S * (↑b + S))⁻¹ = { re := 2 * (b * S.re + a), im := 2 * (b * y + r) }⁻¹
  obtain rfl : y = S.im := by rw [hy, ← e2]; field_simp; /-> ⊢ S.im * (1 + 1) = S.im * 2 -/ ring
  --> ⊢ Complex.log (1 + S / ↑b) = { re := log ((1 + S.re / b) ^ 2 + (S.im / b) ^ 2) / 2, im := arctan (S.im / (b + S.re)) } ∧ (2 * S * (↑b + S))⁻¹ = { re := 2 * (b * S.re + a), im := 2 * (b * S.im + r) }⁻¹
  refine ⟨Complex.ext ?_ ?_, congrArg _ (Complex.ext (by simp; linarith) (by simp; /-> ⊢ 2 * S.re * S.im + 2 * S.im * (b + S.re) = 2 * (b * S.im + r) -/ linarith))⟩
  --> ⊢ (Complex.log (1 + S / ↑b)).re = ….re
  · rw [Complex.log_re, Complex.norm_eq_sqrt_sq_add_sq, log_sqrt (by positivity)]; /-> ⊢ log ((1 + S / ↑b).re ^ 2 + (1 + S / ↑b).im ^ 2) / 2 = … -/ simp
  --> ⊢ (Complex.log (1 + S / ↑b)).im = ….im
  · have := abs_lt.1 (Complex.abs_arg_lt_pi_div_two_iff (z := 1 + S / b) |>.2 (.inl (by simp; positivity)))
    --> this : -(π / 2) < (1 + S / ↑b).arg ∧ (1 + S / ↑b).arg < π / 2
    rw [Complex.log_im, ← arctan_tan this.1 this.2, Complex.tan_arg]
    --> ⊢ arctan ((1 + S / ↑b).im / (1 + S / ↑b).re) = …
    refine congrArg arctan ?_
    --> ⊢ (1 + S / ↑b).im / (1 + S / ↑b).re = S.im / (b + S.re)
    simp; /-> ⊢ S.im / b / (1 + S.re / b) = S.im / (b + S.re) -/ field_simp

/-- The terms that belong to one corner: even in `x` and `y`, or odd if `d = 2`. -/
def terms (P T : ℝ → ℝ → ℝ) (d : ℕ) (x y z : ℝ) : ℝ :=
  let both (o : ℝ) (F : ℝ → ℝ) := F (xi (1 / 2 - o) x y z) + (if d = 2 then -1 else 1) * F (xi (1 / 2 + o) x y z)
  ∑ l ∈ Finset.range nLines, ∑ i ∈ Finset.range (sources l), sourceU d (firstSource l + i) * (both (offset l) (P (height (firstSource l + i))) / 2) +
    ∑ s ∈ Finset.range nTails, Numerics.tail d s * both (offset (slotLine (entry (tailEntry s 0)))) (T (exponent s))

def cu (d : ℕ) : Tri ℝ := fun x y z =>
  terms (fun a ξ => 2 * a / (ξ + a ^ 2) ^ 2) (fun s ξ => tailU a0 b0 (s + 2) ξ / (2 * b0 ^ 2)) d x y z / z ^ 2
def cU (d : ℕ) : Tri ℝ := fun x y z =>
  terms (fun a ξ => 1 / (ξ + a ^ 2)) (fun s ξ => tailU a0 b0 s ξ / s - tailU a0 b0 (s + 1) ξ / (s + 1)) d x y z / z
def whole (c : ℕ → Tri ℝ) : Tri ℝ := fun x y z => c 0 x y z + c 1 y z x + c 1 z x y + c 2 y z x - c 2 z x y

lemma terms_swap (P T d x y z) : terms P T d y x z = (if d = 2 then -1 else 1) * terms P T d x y z := by
  have a (o) : xi (1 / 2 - o) y x z = xi (1 / 2 + o) x y z := by unfold xi; /-> ⊢ ((1 - (1 / 2 - o)) * y + (1 / 2 - o) * x) / z - (1 / 2 - o) * (1 - (1 / 2 - o)) = ((1 - (1 / 2 + o)) * x + (1 / 2 + o) * y) / z - (1 / 2 + o) * (1 - (1 / 2 + o)) -/ ring
  have b (o) : xi (1 / 2 + o) y x z = xi (1 / 2 - o) x y z := by unfold xi; /-> ⊢ ((1 - (1 / 2 + o)) * y + (1 / 2 + o) * x) / z - (1 / 2 + o) * (1 - (1 / 2 + o)) = ((1 - (1 / 2 - o)) * x + (1 / 2 - o) * y) / z - (1 / 2 - o) * (1 - (1 / 2 - o)) -/ ring
  simp only [terms, a, b]
  rw [mul_add, Finset.mul_sum, Finset.mul_sum]
  congr! 2
  --> a✝ : x✝ ∈ Finset.range nLines  ⊢ (long)
  · rw [Finset.mul_sum]; congr! 1; /-> a✝¹ : x✝¹ ∈ Finset.range nLines;  a✝ : x✝ ∈ Finset.range (sources x✝¹)  ⊢ (long) -/ split_ifs <;> ring
  --> a✝ : x✝ ∈ Finset.range nTails  ⊢ (long)
  · split_ifs <;> ring

lemma whole_swap {c : ℕ → Tri ℝ} (h : ∀ d x y z, c d y x z = (if d = 2 then -1 else 1) * c d x y z) (x y z) :
    whole c x y z = whole c y x z := by
  unfold whole; rw [h 0 x y, h 1 z x, h 1 y z, h 2 z x, h 2 y z]; simp; /-> ⊢ c 0 x y z + c 1 y z x + c 1 z x y + c 2 y z x - c 2 z x y = c 0 x y z + c 1 z x y + c 1 y z x + -c 2 z x y + c 2 y z x -/ ring

lemma whole_prof (F : Facts) : Prof k0 (mass 0 + 2 * mass 1 + 2 * mass 2) (whole cu) (whole cU) := by
  obtain ⟨⟨a1, a2, b1, b2, hk, _⟩, hS, ⟨hT, -⟩, -⟩ := F
  --> a1 : 1 / 2 ≤ a0;  a2 : a0 ≤ 1;  b1 : 0 < b0;  b2 : b0 ≤ 3 / 2;  hk : 6 ≤ k0
  --> right✝ : 4 * b0 ^ 2 + a0 ≤ 0.9 * k0
  --> hS : ∀ l < nLines, ∀ i < sources l, |offset l| ≤ 1 / 2 ∧ 1 / 2 ≤ height (firstSource l + i) ∧ 1.2 * height (firstSource l + i) ≤ k0 ∧ line (firstSource l + i) = l
  have P (d) : Prof k0 (mass d) (cu d) (cU d) := by
    have sg : |(if d = 2 then -1 else 1 : ℝ)| = 1 := by split_ifs <;> simp
    have both {M o : ℝ} {u U : ℝ → Tri ℝ} (ho : |o| ≤ 1 / 2) (h : ∀ c, 0 ≤ c → c ≤ 1 → Prof k0 M (u c) (U c)) :=
      (h (1 / 2 - o) (by linarith [(abs_le.1 ho).2]) (by linarith [(abs_le.1 ho).1])).add
        ((h (1 / 2 + o) (by linarith [(abs_le.1 ho).1]) (by linarith [(abs_le.1 ho).2])).smul (if d = 2 then -1 else 1))
    --> both : ∀ {M o : ℝ} {u U : ℝ → Tri ℝ}, |o| ≤ 1 / 2 → (∀ (c : ℝ), 0 ≤ c → c ≤ 1 → Prof k0 M (u c) (U c)) → Prof k0 (M + |if d = 2 then -1 else 1| * M) (fun x y z => u (1 / 2 - o) x y z + (if d = 2 then -1 else 1) * u (1 / 2 + o) x y z) fun x y z => U (1 / 2 - o) x y z + (if d = 2 then -1 else 1) * U (1 / 2 + o) x y z
    have A := Prof.sum fun l (hl : l < nLines) => Prof.sum fun i (hi : i < sources l) =>
      ((both (hS l hl i hi).1 fun c => ((point_sources (hS l hl i hi).2.1).mono (N := 128) (by norm_num)).prof (c := c) (by fun_prop) (by fun_prop) hk
      (point_far (hS l hl i hi).2.1 (by linarith) (by linarith [(hS l hl i hi).2.2.1]))).smul (1 / 2)).smul (sourceU d (firstSource l + i))
    have T (s : ℝ) (hs : 9 / 8 ≤ s) {c : ℝ} (c0 : 0 ≤ c) (c1 : c ≤ 1) :
        Prof k0 20 (fun x y z => tailu a0 b0 s (xi c x y z) / s / z ^ 2) fun x y z => tailU a0 b0 s (xi c x y z) / s / z :=
      ((((tail_sources (s := s) a1 b1 (by linarith)).mono (N := 20 * s) (by linarith)).prof
        (by unfold tailu slope power logY; fun_prop) (by unfold tailU power logY; fun_prop) hk
        (tail_far (by linarith) (by linarith) (by linarith) a2 b1 b2 hs) c0 c1).smul s⁻¹).congr
        (by rw [abs_of_pos (by positivity)]; field_simp) (fun _ _ _ => by ring) fun _ _ _ => by ring
    have B := Prof.sum fun s (hs : s < nTails) => (both (hT s hs).1 fun c c0 c1 =>
      (T _ (hT s hs).2.1 c0 c1).add ((T (exponent s + 1) (by linarith [(hT s hs).2.1]) c0 c1).smul (-1))).smul (Numerics.tail d s)
    refine (A.add B).congr ?_ (fun x y z => ?_) fun x y z => ?_
    --> ⊢ ∑ i ∈ Finset.range nLines, ∑ i_1 ∈ Finset.range (sources i), |sourceU d (firstSource i + i_1)| * (|1 / 2| * (128 + |if d = 2 then -1 else 1| * 128)) + ∑ i ∈ Finset.range nTails, |Numerics.tail d i| * (20 + |(-1)| * 20 + |if d = 2 then -1 else 1| * (20 + |(-1)| * 20)) = mass d
    · rw [mass, sg, abs_of_pos one_half_pos]; /-> ⊢ ∑ i ∈ Finset.range nLines, ∑ i_1 ∈ Finset.range (sources i), |sourceU d (firstSource i + i_1)| * (1 / 2 * (128 + 1 * 128)) + ∑ i ∈ Finset.range nTails, |Numerics.tail d i| * (20 + |(-1)| * 20 + 1 * (20 + |(-1)| * 20)) = ∑ l ∈ Finset.range nLines, ∑ i ∈ Finset.range (sources l), |sourceU d (firstSource l + i)| * 128 + ∑ s ∈ Finset.range nTails, |Numerics.tail d s| * 80 -/ norm_num
    --> x y z : ℝ  ⊢ (long)
    all_goals
      simp only [cu, cU, terms]
      rw [add_div, Finset.sum_div, Finset.sum_div]
      refine congrArg₂ _ (Finset.sum_congr rfl fun l _ => ?_) (Finset.sum_congr rfl fun s hs => ?_)
      · rw [Finset.sum_div]; exact Finset.sum_congr rfl fun i _ => by ring
      try simp only [tail_step (show 0 < a0 by linarith) b1 (show 0 < exponent s by linarith [(hT s (Finset.mem_range.1 hs)).2.1])]
      ring
  exact (((((P 0).add (P 1).rot).add (P 1).rot.rot).add (P 2).rot).add ((P 2).rot.rot.smul (-1))).congr (by simp; /-> ⊢ mass 0 + mass 1 + mass 1 + mass 2 + mass 2 = mass 0 + 2 * mass 1 + 2 * mass 2 -/ ring)
    (fun _ _ _ => by unfold whole; ring) fun _ _ _ => by unfold whole; /-> x✝² x✝¹ x✝ : ℝ  ⊢ cU 0 x✝² x✝¹ x✝ + cU 1 x✝¹ x✝ x✝² + cU 1 x✝ x✝² x✝¹ + cU 2 x✝¹ x✝ x✝² + -1 * cU 2 x✝ x✝² x✝¹ = cU 0 x✝² x✝¹ x✝ + cU 1 x✝¹ x✝ x✝² + cU 1 x✝ x✝² x✝¹ + cU 2 x✝¹ x✝ x✝² - cU 2 x✝ x✝² x✝¹ -/ ring

end Collapse
end

/-! ## What `numerics.py` computes at one triangle -/
noncomputable section
namespace Collapse
open Set Filter Topology Real
open Numerics (nLines sources firstSource nTails nEntries offset line height sourceU slotLine entry tailEntry exponent a0 b0 s0 k0 mass layer input sort)

lemma miss_eq (F : Facts) {a b : ℝ} (h : Proper (a ^ 2) (b ^ 2) (1 ^ 2)) (w c0 c1 : ℝ) : Numerics.miss a b w c0 c1 =
    max (w * QQ (phi (whole cu)) (chi (whole cU)) Numerics.lower 15 a b 1 - c0)
      (-w * QQ (phi (whole cu)) (chi (whole cU)) Numerics.upper (-1) a b 1 - c1) := by
  obtain ⟨⟨a1, -, b1, -⟩, hS, ⟨hT, -⟩, -⟩ := id F
  unfold Numerics.miss
  extract_lets -merge -underBinder side mean tilt base delta total product R P Q r sx sy wx wy front z
    v0 v1 v2 v3 v4 v5 v6 v7 v8 v9 v10 v11 v12 v13 v14 v15 v16 v17 v18 v19 v20 v21 v22 v23 v24 v25 v26 v27 v28 even odd U u ph ch
  let ξ (f e l : ℕ) := xi (if e = 0 then 1 / 2 - offset l else 1 / 2 + offset l) (side ((f + 1) % 3) ^ 2) (side ((f + 2) % 3) ^ 2) (side f ^ 2)
  have ξ0 (f l) : base f l - delta f l = ξ f 0 l := by simp only [base, delta, mean, tilt, ξ, xi, if_true]; ring
  have ξ1 (f l) : base f l + delta f l = ξ f 1 l := by simp only [base, delta, mean, tilt, ξ, xi, one_ne_zero, if_false]; ring
  have er (f e l) : r f e l = √(ξ f e l) := by
    simp only [r, ξ0, ξ1]; split_ifs with h <;> simp only [ξ, h, one_ne_zero]
  have parts (f e l) := tail_parts (r := r f e l) (x := sx f e l) (y := sy f e l) (show 0 < a0 by linarith) b1 rfl rfl
  let W (f e l s) := power b0 s (a0 + r f e l * Complex.I)
  have eT (f s) (hs : s ∈ Finset.range nTails) (j) (hj : j < 3) :
      let T (e) := tailU a0 b0 (exponent s + (j : ℕ)) (ξ f e (slotLine (entry (tailEntry s 0))))
      even f (tailEntry s j) = T 0 + T 1 ∧ odd f (tailEntry s j) = T 0 - T 1 := by
    have H (e) : Holds (fun l => W f e l s0) (fun l => W f e l (1 / Numerics.split l)) (r f e) 0 (v0 f e) := fun i _ => by
      simp only [W, power, (parts f e _).1]; rw [slot_seed]
    have H := fun e => (H e).next F (v1 f e) 1
    have H := fun e => (H e).next F (v2 f e) 2
    have H := fun e => (H e).next F (v3 f e) 3
    have H := fun e => (H e).next F (v4 f e) 4
    have H := fun e => (H e).next F (v5 f e) 5
    have H := fun e => (H e).next F (v6 f e) 6
    … (21 more lines like those above)
    have H := fun e => (H e).next F (v28 f e) 28
    obtain ⟨-, -, p, k⟩ := hT s (Finset.mem_range.1 hs)
    obtain ⟨-, k1, k2, k3⟩ := k j hj
    have H := fun e => (H e _ k1).trans (c := tailU a0 b0 (exponent s + j) (ξ f e (slotLine (entry (tailEntry s 0))))) (by
      simp only [slotValue, k2, k3.1, k3.2, one_ne_zero, if_true, if_false, tailU, ← er, exponent, W, power, ← Complex.exp_nat_mul, ← Complex.exp_add]
      have : (Numerics.split (slotLine (entry (tailEntry s 0))) : ℂ) ≠ 0 := by exact_mod_cast p.ne'
      congr 4; push_cast; field_simp; ring)
    exact ⟨congrArg₂ (· + ·) (H 0) (H 1), congrArg₂ (· - ·) (H 0) (H 1)⟩
  clear_value even odd
  clear v0 v1 v2 v3 v4 v5 v6 v7 v8 v9 v10 v11 v12 v13 v14 v15 v16 v17 v18 v19 v20 v21 v22 v23 v24 v25 v26 v27 v28
  have gather (c X : ℕ → ℝ) (j) (hj : j < 3) : ∑ m ∈ Finset.range nEntries, (∑ s ∈ Finset.range nTails, if tailEntry s j = m then c s else 0) * X m =
      ∑ s ∈ Finset.range nTails, c s * X (tailEntry s j) := by
    simp only [Finset.sum_mul]; rw [Finset.sum_comm]
    exact Finset.sum_congr rfl fun s hs => by simp [((hT s (Finset.mem_range.1 hs)).2.2.2 j hj).1]
  have eU (f) (hf : f < 3) (d) : U f d = cU d (side ((f + 1) % 3) ^ 2) (side ((f + 2) % 3) ^ 2) (side f ^ 2) ∧
      u f d = cu d (side ((f + 1) % 3) ^ 2) (side ((f + 2) % 3) ^ 2) (side f ^ 2) := by
    have pos (e l) : 0 < ξ f e l := Proper.xi (by interval_cases f; exacts [h.perm.2, h.perm.2.perm.2, h]) _
    have x0 (l) : xi (1 / 2 - offset l) (side ((f + 1) % 3) ^ 2) (side ((f + 2) % 3) ^ 2) (side f ^ 2) = ξ f 0 l := rfl
    have x1 (l) : xi (1 / 2 + offset l) (side ((f + 1) % 3) ^ 2) (side ((f + 2) % 3) ^ 2) (side f ^ 2) = ξ f 1 l := rfl
    have src (l s) (e : line s = l) : ∃ p > 0, ∃ q > 0, ξ f 0 l + height s ^ 2 = p ∧ ξ f 1 l + height s ^ 2 = q ∧
        P f s = (p + q) * R f s ∧ delta f l = (q - p) / 2 ∧ R f s = 0.5 / (p * q) := by
      refine ⟨_, add_pos_of_pos_of_nonneg (pos _ _) (sq_nonneg _), _, add_pos_of_pos_of_nonneg (pos _ _) (sq_nonneg _), rfl, rfl, ?_⟩
      simp only [R, P, total, product, Numerics.twiceHeight2, Numerics.height2, e, ← ξ0, ← ξ1]
      exact ⟨congrArg (· * _) (by ring), by ring, congrArg _ (by ring)⟩
    simp only [U, u, cU, cu, terms, x0, x1, Numerics.entryU, Numerics.entryu, sub_mul (∑ _ ∈ _, _), Finset.sum_sub_distrib,
      gather _ _ 0 (by simp), gather _ _ 1 (by simp), gather _ _ 2 (by simp), Finset.sum_div _ _ (2 * b0 ^ 2)]
    simp only [← Finset.sum_sub_distrib]
    constructor <;> refine congrArg (· / _) ?_ <;> split_ifs with hd
    all_goals
      refine congrArg₂ _ (Finset.sum_congr rfl fun l hl => ?_) (Finset.sum_congr rfl fun s hs => ?_)
      · try rw [Finset.mul_sum]
        refine Finset.sum_congr rfl fun i hi => ?_
        obtain ⟨p, _, q, _, e1, e2, e3, e4, e5⟩ := src l _ (hS l (Finset.mem_range.1 hl) i (Finset.mem_range.1 hi)).2.2.2
        simp only [Q, e1, e2, e3, e4, e5, Numerics.sourceu]; field_simp; ring
      · simp only [eT f s hs 0 (by simp), eT f s hs 1 (by simp), eT f s hs 2 (by simp), Nat.cast_zero, Nat.cast_one, Nat.cast_ofNat, add_zero]; ring
  simp only [ph, ch, fun f => eU (f % 3) (by omega), eU 0 (by simp), eU 1 (by simp), eU 2 (by simp)]
  rfl

end Collapse
end

/-! ## The bounds, from the sums in `numerics.py` -/
noncomputable section
namespace Collapse
open Set Filter Topology Real
open Numerics (nLines sources firstSource nTails nEntries offset line height sourceU slotLine entry tailEntry exponent a0 b0 s0 k0 mass layer input sort)

open Numerics (nPanels pairs node weight panelRule rowRule rowK rowWeight rowError rowStart claim majorant totalError)

def rule (j : ℕ) : Rule := ⟨2 * pairs j, node j, weight j, Numerics.order j⟩

lemma rule_pairs (j) (f : ℝ → ℝ) :
    (rule j).sum f = ∑ i ∈ Finset.range (pairs j), weight j (2 * i) * (f (node j (2 * i)) + f (-node j (2 * i))) := by
  simp only [Rule.sum, rule]
  --> ⊢ ∑ i ∈ Finset.range (2 * pairs j), weight j i * f (node j i) = …
  induction pairs j with
  --> ⊢ ∑ i ∈ Finset.range (2 * 0), weight j i * f (node j i) = ∑ i ∈ Finset.range 0, …
  | zero => simp
  | succ n ih =>
    --> n : ℕ
    --> ih : ∑ i ∈ Finset.range (2 * n), weight j i * f (node j i) = ∑ i ∈ Finset.range n, weight j (2 * i) * (f (node j (2 * i)) + f (-node j (2 * i)))
    --> ⊢ ∑ i ∈ Finset.range (2 * (n + 1)), weight j i * f (node j i) = ∑ i ∈ Finset.range (n + 1), …
    rw [Nat.mul_succ, Finset.sum_range_succ, Finset.sum_range_succ, Finset.sum_range_succ, ← ih]
    --> ⊢ ∑ x ∈ Finset.range (2 * n), weight j x * f (node j x) + weight j (2 * n) * f (node j (2 * n)) + weight j (2 * n + 1) * f (node j (2 * n + 1)) = ∑ i ∈ Finset.range (2 * n), weight j i * f (node j i) + weight j (2 * n) * (f (node j (2 * n)) + f (-node j (2 * n)))
    simp [weight, node, show (2 * n + 1) / 2 = n by omega]; ring

lemma rule_even (j) {f : ℝ → ℝ} (h : ∀ x, f (-x) = f x) :
    (rule j).sum f / 2 = ∑ i ∈ Finset.range (pairs j), weight j (2 * i) * f (node j (2 * i)) := by
  simp only [rule_pairs, h, Finset.sum_div, mul_div_assoc, add_self_div_two]

lemma rule_ok (F : Facts) (j) (hj : j < Numerics.nRules) : (rule j).Ok := fun i hi => let h := F.2.2.2.1 j hj i hi; ⟨h.1, h.2.1⟩

lemma rest_eq (i m) : Numerics.rest i m = Numerics.pair i 1 * Numerics.pair i 0 ^ m - Numerics.hint i m := by
  induction m with
  --> ⊢ Numerics.rest i 0 = Numerics.pair i 1 * Numerics.pair i 0 ^ 0 - Numerics.hint i 0
  | zero => rw [Numerics.rest]; simp [Numerics.pair]; /-> ⊢ Numerics.piece i 2 - Numerics.hint i 0 + Numerics.piece i 3 = Numerics.piece i 2 + Numerics.piece i 3 - Numerics.hint i 0 -/ ring
  --> ih : Numerics.rest i m = Numerics.pair i 1 * Numerics.pair i 0 ^ m - Numerics.hint i m
  --> ⊢ Numerics.rest i (m + 1) = Numerics.pair i 1 * Numerics.pair i 0 ^ (m + 1) - Numerics.hint i (m + 1)
  | succ m ih => rw [Numerics.rest]; simp [ih, Numerics.pair]; /-> ⊢ Numerics.piece i 0 * Numerics.hint i m - Numerics.hint i (m + 1) + Numerics.piece i 1 * Numerics.hint i m + (Numerics.piece i 0 + Numerics.piece i 1) * ((Numerics.piece i 2 + Numerics.piece i 3) * (Numerics.piece i 0 + Numerics.piece i 1) ^ m - Numerics.hint i m) = (Numerics.piece i 2 + Numerics.piece i 3) * (Numerics.piece i 0 + Numerics.piece i 1) ^ (m + 1) - Numerics.hint i (m + 1) -/ ring

lemma rule_err (F : Facts) {j} (hj : j < Numerics.nRules) (q) : (rule j).err q = Numerics.error j q := by
  refine congrArg₂ (· + ·) (Finset.sum_congr rfl fun k hk => congrArg (· * _) ?_) (by simp [Rule.sum, rule])
  --> k : ℕ;  hk : k ∈ Finset.range (Numerics.order j)
  --> ⊢ |(1 + (-1) ^ k) / (↑k + 1) - (rule j).sum fun x => x ^ k| = Numerics.defect j k
  have hk : k < Numerics.order j := Finset.mem_range.1 hk
  obtain ⟨m, rfl | rfl⟩ := k.even_or_odd'
  swap; /-> m : ℕ;  hk✝ : 2 * m + 1 ∈ Finset.range (Numerics.order j);  hk : 2 * m + 1 < Numerics.order j  ⊢ |(1 + (-1) ^ (2 * m + 1)) / (↑(2 * m + 1) + 1) - (rule j).sum fun x => x ^ (2 * m + 1)| = Numerics.defect j (2 * m + 1) -/ · simp [Numerics.defect, rule_pairs, (odd_two_mul_add_one m).neg_pow]
  --> m : ℕ;  hk✝ : 2 * m ∈ Finset.range (Numerics.order j);  hk : 2 * m < Numerics.order j
  --> ⊢ |(1 + (-1) ^ (2 * m)) / (↑(2 * m) + 1) - (rule j).sum fun x => x ^ (2 * m)| = Numerics.defect j (2 * m)
  have e : (rule j).sum (· ^ (2 * m)) = 2 * ∑ i ∈ Finset.range (pairs j),
      Numerics.pair (Numerics.firstPair j + i) 1 * Numerics.pair (Numerics.firstPair j + i) 0 ^ m := by
    rw [rule_pairs, Finset.mul_sum]
    --> ⊢ ∑ i ∈ Finset.range (pairs j), weight j (2 * i) * (node j (2 * i) ^ (2 * m) + (-node j (2 * i)) ^ (2 * m)) = ∑ i ∈ Finset.range (pairs j), 2 * (… * …)
    refine Finset.sum_congr rfl fun i hi => ?_
    --> i : ℕ;  hi : i ∈ Finset.range (pairs j)
    --> ⊢ weight j (2 * i) * (node j (2 * i) ^ (2 * m) + (-node j (2 * i)) ^ (2 * m)) = 2 * (Numerics.pair (Numerics.firstPair j + i) 1 * Numerics.pair (Numerics.firstPair j + i) 0 ^ m)
    have := (F.2.2.2.1 j hj (2 * i) (by simpa using hi)).2.2.le
    --> this : 0 ≤ Numerics.pair (Numerics.firstPair j + 2 * i / 2) 0
    simp at this
    --> this : 0 ≤ Numerics.pair (Numerics.firstPair j + i) 0
    simp [weight, node, pow_mul, sq_sqrt this]; /-> ⊢ … * (… + Numerics.pair (Numerics.firstPair j + i) 0 ^ m) = 2 * (Numerics.pair (Numerics.firstPair j + i) 1 * Numerics.pair (Numerics.firstPair j + i) 0 ^ m) -/ ring
  rw [Numerics.defect, if_pos ⟨hk, by simp⟩, e, Numerics.moment]
  congr 1
  split_ifs <;> simp [rest_eq] <;> field_simp <;> ring

lemma quadrature (F : Facts) {Q} (G : Good k0 majorant Q) (sy : ∀ a b c, Q a b c = Q b a c) :
    |∫ p, onSq Q p ∂square - ∑ p ∈ Finset.range nPanels, ∑ i ∈ Finset.range (2 * pairs (panelRule p)), ∑ j ∈ Finset.range (pairs (rowRule p i)),
      rowWeight p i * (weight (rowRule p i) (2 * j) * onSq Q (rowK p i, node (rowRule p i) (2 * j)))| ≤ totalError := by
  obtain ⟨⟨-, -, -, -, hk, -⟩, -, -, -, last, hP, hR, -⟩ := id F
  --> hk : 6 ≤ k0;  last : k0 ≤ Numerics.edge nPanels
  --> hP : ∀ p < nPanels, 1 ≤ Numerics.edge p ∧ panelRule p < Numerics.nRules ∧ 0 < Numerics.end p p ∧ Numerics.end p p < Numerics.end p (p + 1) ∧ Numerics.skew p < Numerics.reach p ∧ Numerics.reach p < 1 ∧ (Numerics.kind p ≠ 0 ∨ 1 / 2 ≤ Numerics.end p p ∧ (Numerics.end p (p + 1) ≤ 1 ∨ 1 ≤ Numerics.end p p))
  --> hR : ∀ p < nPanels, ∀ i < 2 * pairs (panelRule p), 1 < rowK p i ∧ 0 < rowWeight p i ∧ rowRule p i < Numerics.nRules ∧ Numerics.half (rowK p i) / rowK p i < Numerics.rowReach p i ∧ Numerics.rowReach p i < 1 ∧ ∀ j < pairs (rowRule p i), rowStart p i + j < Numerics.nPoints ∧ Numerics.pointPanel (rowStart p i + j) = p ∧ Numerics.pointRow (rowStart p i + j) = i
  have M0 : 0 ≤ majorant := by unfold majorant; /-> ⊢ 0 ≤ 732 * (mass 0 + 2 * mass 1 + 2 * mass 2) ^ 2 -/ positivity
  have T := G.total M0 hk (n := nPanels) (kind := Numerics.kind) (R := fun p => rule (panelRule p)) (edge := Numerics.edge)
    (a := fun p => Numerics.end p p) (b := fun p => Numerics.end p (p + 1)) (r := Numerics.reach) (by simp [Numerics.edge]) last
    (fun _ => rfl) (fun _ => rfl) fun p hp =>
      let ⟨h1, h2, h3, h4, h5, h6, h7⟩ := hP p hp; ⟨h1, ⟨rule_ok F _ h2, h3, h4, h5, h6⟩, fun e => h7.resolve_left (not_not.2 e)⟩
  rw [totalError, mul_add]
  --> ⊢ … ≤ majorant * (∑ p ∈ Finset.range nPanels, Numerics.panelError p + 512 * k0 ^ 5 * rexp (log (k0 / Numerics.edge nPanels) / 8)) + majorant * ∑ p ∈ Finset.range nPanels, ∑ i ∈ Finset.range (2 * pairs (panelRule p)), rowWeight p i * rowError p i
  refine (abs_sub_le _ _ _).trans (add_le_add (T.trans_eq ?_) ?_)
  --> ⊢ majorant * (∑ p ∈ Finset.range nPanels, panelBound k0 (Numerics.kind p) (Numerics.end p p) (Numerics.end p (p + 1)) (depth (Numerics.end p p) (Numerics.end p (p + 1)) (Numerics.reach p)) * (rule (panelRule p)).errOn (Numerics.end p p) (Numerics.end p (p + 1)) (Numerics.reach p) + …) = majorant * (∑ p ∈ Finset.range nPanels, Numerics.panelError p + 512 * k0 ^ 5 * rexp (log (k0 / Numerics.edge nPanels) / 8))
  · refine congrArg (_ * ·) (congrArg (· + _) (Finset.sum_congr rfl fun p hp => ?_))
    --> p : ℕ;  hp : p ∈ Finset.range nPanels  ⊢ … = Numerics.panelError p
    rw [Rule.errOn, rule_err F (hP p (Finset.mem_range.1 hp)).2.1]; /-> ⊢ … * (2 * mid (Numerics.end p p) (Numerics.end p (p + 1)) / (1 - Numerics.reach p) ^ 2 * Numerics.error (panelRule p) (skew (Numerics.end p p) (Numerics.end p (p + 1)) / Numerics.reach p)) = Numerics.panelError p -/ rfl
  --> ⊢ |(∑ p ∈ Finset.range nPanels, (rule (panelRule p)).on (Numerics.end p p) (Numerics.end p (p + 1)) fun z => toK' k0 (Numerics.kind p) z * row Q (toK k0 (Numerics.kind p) z)) - …| ≤ …
  rw [← Finset.sum_sub_distrib, Finset.mul_sum]
  refine norm_sum_le_of_le (E := ℝ) _ fun p hp => ?_
  --> p : ℕ;  hp : p ∈ Finset.range nPanels
  --> ⊢ ‖((rule (panelRule p)).on (Numerics.end p p) (Numerics.end p (p + 1)) …) - …‖ ≤ majorant * …
  rw [Rule.on, Rule.sum, show (rule (panelRule p)).n = 2 * pairs (panelRule p) from rfl, ← Finset.sum_sub_distrib, Finset.mul_sum]
  refine norm_sum_le_of_le (E := ℝ) _ fun i hi => ?_
  --> i : ℕ;  hi : i ∈ Finset.range (2 * pairs (panelRule p))  ⊢ (long)
  obtain ⟨h1, h2, h3, h4, h5, -⟩ := hR p (Finset.mem_range.1 hp) i (Finset.mem_range.1 hi)
  --> h1 : 1 < rowK p i;  h2 : 0 < rowWeight p i;  h3 : rowRule p i < Numerics.nRules
  --> h4 : Numerics.half (rowK p i) / rowK p i < Numerics.rowReach p i;  h5 : Numerics.rowReach p i < 1
  --> ⊢ (long)
  have E := G.row_error (R := rule (rowRule p i)) M0 hk sy h1 (rule_ok F _ h3) h4 h5
  --> E : |row Q (rowK p i) - ((rule (rowRule p i)).sum fun x => onSq Q (rowK p i, x)) / 2| ≤ majorant * (rowBound k0 (rowK p i) (Numerics.rowReach p i) / 2 * (rule (rowRule p i)).err (half (rowK p i) / rowK p i / Numerics.rowReach p i))
  --> ⊢ (long)
  rw [rule_err F h3, rule_even _ fun x => by simp only [onSq, jac, sa, sb, mul_neg, ← sub_eq_add_neg, sub_neg_eq_add]; rw [sy]; ring] at E
  --> E : |row Q (rowK p i) - ∑ i_1 ∈ Finset.range (pairs (rowRule p i)), weight (rowRule p i) (2 * i_1) * onSq Q (rowK p i, node (rowRule p i) (2 * i_1))| ≤ majorant * (… * Numerics.error (rowRule p i) …)
  --> ⊢ (long)
  rw [← Finset.mul_sum, mul_left_comm majorant]
  refine le_of_eq_of_le ?_ (norm_mul_le_of_le (norm_of_nonneg h2.le).le E)
  rw [mul_sub, ← mul_assoc, ← mul_assoc]; rfl

theorem shape_bounds (F : Facts) (h0 : 0 < Numerics.lower) (h1 : Numerics.lower ≤ 0.902) (h2 : 0 < Numerics.upper) (h3 : Numerics.upper ≤ 1) :
    ShapeIneq Numerics.lower ∧ ¬ShapeIneq Numerics.upper := by
  have P := whole_prof F
  --> P : Prof k0 (mass 0 + 2 * mass 1 + 2 * mass 2) (whole cu) (whole cU)
  have hk := F.1.2.2.2.2.1
  --> hk : 6 ≤ k0
  have T := P.trial hk (whole_swap fun d x y z => by rw [cu, terms_swap, mul_div_assoc]; /-> d : ℕ;  x y z : ℝ  ⊢ (if d = 2 then -1 else 1) * (terms (fun a ξ => 2 * a / (ξ + a ^ 2) ^ 2) (fun s ξ => tailU a0 b0 (s + 2) ξ / (2 * b0 ^ 2)) d x y z / z ^ 2) = (if d = 2 then -1 else 1) * cu d x y z -/ rfl)
    (whole_swap fun d x y z => by rw [cU, terms_swap, mul_div_assoc]; /-> d : ℕ;  x y z : ℝ  ⊢ (if d = 2 then -1 else 1) * (terms (fun a ξ => 1 / (ξ + a ^ 2)) (fun s ξ => tailU a0 b0 s ξ / s - tailU a0 b0 (s + 1) ξ / (s + 1)) d x y z / z) = (if d = 2 then -1 else 1) * cU d x y z -/ rfl)
  --> T : Trial (phi (whole cu)) (chi (whole cU))
  have sy (κ C a b c) : QQ (phi (whole cu)) (chi (whole cU)) κ C a b c = QQ (phi (whole cu)) (chi (whole cU)) κ C b a c := by
    unfold QQ excess; rw [T.sφ b a, T.sφ a c, T.sφ c b, T.sχ b a, T.sχ a c, T.sχ c b, add_comm b a]; generalize a + b + c = S; /-> S : ℝ  ⊢ (long) -/ ring
  have Q0 := (abs_le.1 (quadrature F (P.good hk (κ := Numerics.lower) (C := 15) (by rw [abs_of_pos h0]; linarith) (by simp)) (sy _ _))).2
  --> Q0 : ∫ (p : ℝ × ℝ), onSq (QQ (phi (whole cu)) (chi (whole cU)) Numerics.lower 15) p ∂square - ∑ p ∈ Finset.range nPanels, ∑ i ∈ Finset.range (2 * pairs (panelRule p)), ∑ j ∈ Finset.range (pairs (rowRule p i)), rowWeight p i * (weight (rowRule p i) (2 * j) * onSq (QQ (phi (whole cu)) (chi (whole cU)) Numerics.lower 15) (rowK p i, node (rowRule p i) (2 * j))) ≤ totalError
  have Q1 := (abs_le.1 (quadrature F (P.good hk (κ := Numerics.upper) (C := -1) (by rwa [abs_of_pos h2]) (by simp)) (sy _ _))).1
  --> Q1 : -totalError ≤ ∫ (p : ℝ × ℝ), onSq (QQ (phi (whole cu)) (chi (whole cU)) Numerics.upper (-1)) p ∂square - ∑ p ∈ Finset.range nPanels, ∑ i ∈ Finset.range (2 * pairs (panelRule p)), ∑ j ∈ Finset.range (pairs (rowRule p i)), rowWeight p i * (weight (rowRule p i) (2 * j) * onSq (QQ (phi (whole cu)) (chi (whole cU)) Numerics.upper (-1)) (rowK p i, node (rowRule p i) (2 * j)))
  have M := @miss_eq F
  --> M : ∀ {a b : ℝ}, Proper (a ^ 2) (b ^ 2) (1 ^ 2) → ∀ (w c0 c1 : ℝ), Numerics.miss a b w c0 c1 = max (w * QQ (phi (whole cu)) (chi (whole cU)) Numerics.lower 15 a b 1 - c0) (-w * QQ (phi (whole cu)) (chi (whole cU)) Numerics.upper (-1) a b 1 - c1)
  obtain ⟨-, -, -, ok, -, -, hR, hC, hN, -⟩ := F
  --> ok : ∀ j < Numerics.nRules, ∀ i < 2 * pairs j, |node j i| < 1 ∧ 0 < weight j i ∧ 0 < Numerics.pair (Numerics.firstPair j + i / 2) 0
  --> hR : ∀ p < nPanels, ∀ i < 2 * pairs (panelRule p), 1 < rowK p i ∧ 0 < rowWeight p i ∧ rowRule p i < Numerics.nRules ∧ Numerics.half (rowK p i) / rowK p i < Numerics.rowReach p i ∧ Numerics.rowReach p i < 1 ∧ ∀ j < pairs (rowRule p i), rowStart p i + j < Numerics.nPoints ∧ Numerics.pointPanel (rowStart p i + j) = p ∧ Numerics.pointRow (rowStart p i + j) = i
  --> hC : ∀ e < 2, ∑ p ∈ Finset.range nPanels, ∑ i ∈ Finset.range (2 * pairs (panelRule p)), ∑ j ∈ Finset.range (pairs (rowRule p i)), claim e (rowStart p i + j) + totalError < 0
  --> hN : ∀ n < Numerics.nPoints, Numerics.point (Numerics.pointPanel n) (Numerics.pointRow n) n ≤ 0
  have pt (p) (hp : p ∈ Finset.range nPanels) (i) (hi : i ∈ Finset.range (2 * pairs (panelRule p))) (j) (hj : j ∈ Finset.range (pairs (rowRule p i))) :
      let v (κ C) := rowWeight p i * (weight (rowRule p i) (2 * j) * onSq (QQ (phi (whole cu)) (chi (whole cU)) κ C) (rowK p i, node (rowRule p i) (2 * j)))
      v Numerics.lower 15 ≤ claim 0 (rowStart p i + j) ∧ -v Numerics.upper (-1) ≤ claim 1 (rowStart p i + j) := by
    rw [Finset.mem_range] at hp hi hj
    --> hp : p < nPanels;  hi : i < 2 * pairs (panelRule p);  hj : j < pairs (rowRule p i)
    obtain ⟨k1, -, k2, -, -, k3⟩ := hR p hp i hi
    --> k1 : 1 < rowK p i;  k2 : rowRule p i < Numerics.nRules
    --> k3 : ∀ j < pairs (rowRule p i), rowStart p i + j < Numerics.nPoints ∧ Numerics.pointPanel (rowStart p i + j) = p ∧ Numerics.pointRow (rowStart p i + j) = i
    have := hN _ (k3 j hj).1
    --> this : Numerics.point (Numerics.pointPanel (rowStart p i + j)) (Numerics.pointRow (rowStart p i + j)) (rowStart p i + j) ≤ 0
    simp only [(k3 j hj).2, Numerics.point, Nat.add_sub_cancel_left] at this
    rw [M (by rw [one_pow]; exact proper_sides (by linarith) (half_mul k1 (ok _ k2 _ (by omega)).1)), max_le_iff,
      show Numerics.half = half from rfl] at this
    simp only [onSq, jac, sa, sb]
    exact ⟨by linarith [this.1], by linarith [this.2]⟩
  have S0 := Finset.sum_le_sum fun p hp => Finset.sum_le_sum fun i hi => Finset.sum_le_sum fun j hj => (pt p hp i hi j hj).1
  have S1 := Finset.sum_le_sum fun p hp => Finset.sum_le_sum fun i hi => Finset.sum_le_sum fun j hj => (pt p hp i hi j hj).2
  simp only [Finset.sum_neg_distrib] at S0 S1
  exact ⟨T.lower h0 h1 (by linarith [hC 0 (by simp)]), T.upper h2 (by linarith [hC 1 (by simp)])⟩

theorem three (F : Facts) {a b : ℝ} (ha : Numerics.lower = a) (hb : Numerics.upper = b) (h : 0 < a ∧ a ≤ 0.902 ∧ 0 < b ∧ b ≤ 1) :
    PosIneq 3 a ∧ ClaimN 3 a ∧ ¬ClaimN 3 b := by
  subst ha hb
  --> h : 0 < Numerics.lower ∧ Numerics.lower ≤ 0.902 ∧ 0 < Numerics.upper ∧ Numerics.upper ≤ 1
  --> ⊢ PosIneq 3 Numerics.lower ∧ ClaimN 3 Numerics.lower ∧ ¬ClaimN 3 Numerics.upper
  obtain ⟨S, N⟩ := shape_bounds F h.1 h.2.1 h.2.2.1 h.2.2.2
  --> S : ShapeIneq Numerics.lower;  N : ¬ShapeIneq Numerics.upper
  exact ⟨S.pos, S.pos.claim h.1.le, fun C => N (C.pos h.2.2.1.le S.pos h.1).shape⟩

end Collapse
end

set_option exponentiation.threshold 2000 in
theorem main : Facts → Claim (0.900398350418761042166251041013048833057434844764947765596956341821094202330769345642371317352006275324814401760106447926138097213915838722906553456801675244439844721516067956178911419663678852133926960358377297516382790681087058425131518424619054177601002) ∧ ¬Claim (0.900398350418761042166251041013048833057434844764947765596956341821094202330769345642371317352006275324814401760106447926138097213915838722906553456801675244439844721516067956178911419663678852133926960358377297516382790681087058425131518424619054177601481) := fun F =>
  (Collapse.three F (a := 0.900398350418761042166251041013048833057434844764947765596956341821094202330769345642371317352006275324814401760106447926138097213915838722906553456801675244439844721516067956178911419663678852133926960358377297516382790681087058425131518424619054177601002) (b := 0.900398350418761042166251041013048833057434844764947765596956341821094202330769345642371317352006275324814401760106447926138097213915838722906553456801675244439844721516067956178911419663678852133926960358377297516382790681087058425131518424619054177601481) rfl rfl (by norm_num)).2
```
